# Removing a proton from H₂S: bounds proved in Lean

## Problem

I want rigorous lower and upper bounds on the energy that it takes to remove the proton at (0, -1.818, -1.557) from hydrogen sulfide (H₂S), in hartree. That is the ground-state energy of the SH⁻ that remains minus that of the whole. Both have 18 electrons, and no other nucleus moves. The Hamiltonian is the nonrelativistic Coulomb one, with fixed point nuclei, and each energy includes their repulsion. The Lean file below gives their positions in bohr. Each energy is the infimum over states of every spin, whether or not all the electrons are bound.

## Result

The exact value is between -1.3630 and 3.3107.

## The claim in Lean 4

```lean
import Mathlib

open MeasureTheory

abbrev Space := EuclideanSpace ℝ (Fin 3)

/-- `N` quantum particles: their masses, their potential energy, and a condition on their wave function. -/
structure Particles (N : ℕ) where
  mass : Fin N → ℝ
  potential : (Fin N → Space) → ℝ
  Allowed : ((Fin N → Space) → ℝ) → Prop

def Particles.IsState {N : ℕ} (S : Particles N) (ψ : (Fin N → Space) → ℝ) : Prop :=
  ContDiff ℝ (⊤ : ℕ∞) ψ ∧ HasCompactSupport ψ ∧ S.Allowed ψ ∧ ∫ x, ψ x ^ 2 = 1

noncomputable def kinetic {N : ℕ} (mass : Fin N → ℝ) (ψ : (Fin N → Space) → ℝ)
    (x : Fin N → Space) : ℝ :=
  ∑ i, ∑ k, fderiv ℝ ψ x (Pi.single i (EuclideanSpace.single k 1)) ^ 2 / (2 * mass i)

noncomputable def Particles.energy {N : ℕ} (S : Particles N) (ψ : (Fin N → Space) → ℝ) : ℝ :=
  ∫ x, (kinetic S.mass ψ x + S.potential x * ψ x ^ 2)

noncomputable def Particles.groundEnergy {N : ℕ} (S : Particles N) : ℝ :=
  sInf (S.energy '' {ψ | S.IsState ψ})

/-- The Pauli principle for electrons, of which the first `up` have spin up and the rest spin down. -/
def Pauli {N : ℕ} (up : ℕ) (ψ : (Fin N → Space) → ℝ) : Prop :=
  ∀ i j : Fin N, i ≠ j → (i.val < up ↔ j.val < up) → ∀ x, ψ (x ∘ Equiv.swap i j) = -ψ x

/-- The Coulomb energy of electrons at `x`, among nuclei given as (charge, position). -/
noncomputable def coulomb {N : ℕ} (nuclei : List (ℝ × Space)) (x : Fin N → Space) : ℝ :=
  ∑ i, ((∑ j ∈ Finset.Iio i, 1 / ‖x i - x j‖) - (nuclei.map fun n => n.1 / ‖x i - n.2‖).sum)

/-- The Coulomb repulsion of the nuclei, with each pair counted once. -/
noncomputable def nuclearRepulsion : List (ℝ × Space) → ℝ
  | [] => 0
  | n :: rest => (rest.map fun m => n.1 * m.1 / ‖n.2 - m.2‖).sum + nuclearRepulsion rest

/-- `N` electrons, `up` of them with spin up, among fixed nuclei. -/
noncomputable def molecule (N up : ℕ) (nuclei : List (ℝ × Space)) : Particles N where
  mass _ := 1
  potential x := coulomb nuclei x + nuclearRepulsion nuclei
  Allowed := Pauli up

/-- The same particles, with a further condition on their wave function. -/
def Particles.restrict {N : ℕ} (S : Particles N) (P : ((Fin N → Space) → ℝ) → Prop) : Particles N :=
  { S with Allowed := fun ψ => S.Allowed ψ ∧ P ψ }

/-- The same particles, with `V` added to their potential energy. -/
def Particles.perturb {N : ℕ} (S : Particles N) (V : (Fin N → Space) → ℝ) : Particles N :=
  { S with potential := fun x => S.potential x + V x }

/-- The energy levels, by the min-max principle. They are counted from 0, with multiplicity. -/
noncomputable def Particles.level {N : ℕ} (S : Particles N) (k : ℕ) : ℝ :=
  sInf {E | ∃ ψ : Fin (k + 1) → (Fin N → Space) → ℝ, ∀ c : Fin (k + 1) → ℝ, ∑ a, c a ^ 2 = 1 →
    S.IsState (∑ a, c a • ψ a) ∧ S.energy (∑ a, c a • ψ a) ≤ E}

noncomputable def mean {N : ℕ} (f ψ : (Fin N → Space) → ℝ) : ℝ :=
  ∫ x, f x * ψ x ^ 2

/-- The value of `A` in the ground state, or its least value if there are several: the lower limit of
`A ψ` as the energy of `ψ` tends to the lowest. -/
noncomputable def Particles.groundValue {N : ℕ} (S : Particles N) (A : ((Fin N → Space) → ℝ) → ℝ) : ℝ :=
  sSup {a | ∃ ε > 0, ∀ ψ, S.IsState ψ → S.energy ψ ≤ S.groundEnergy + ε → a ≤ A ψ}

noncomputable def base : List (ℝ × Space) :=
  [(16, !₂[0, 0, 0.195]), (1, !₂[0, 1.818, -1.557])]

noncomputable def quantity : ℝ :=
  (molecule 18 9 base).groundEnergy
    - (molecule 18 9 ((1, !₂[0, -1.818, -1.557]) :: base)).groundEnergy

def Claim (bound : ℝ) : Prop :=
  bound ≤ quantity
```

## Numerical facts

These assertions were checked in ball arithmetic. The proof assumes them, as the proposition `Facts` about exact real numbers, with their definitions in the namespace `Numerics`. A body of `...` stands for an array in the certificate.

```python
# Gaussian moments
def cy(c: Nat) -> Real:
    return 0 if c==0 else 1.818 if c==1 else -1.818
def cz(c: Nat) -> Real:
    return 0 if c==0 else -1.752
def kk(a: Real, c: Nat) -> Real:
    return exp(-a*(cy(c)**2+cz(c)**2))
def kd(i: Nat, j: Nat) -> Real:
    return 1 if i==j else 0
@table(12,12)
def ch(n: Nat, k: Nat) -> Real:
    return choose(n,k)
def hm(n: Nat, j: Nat, u: Real, s: Real, p: Real, q: Real) -> Real:
    return p if n==0 else hm(n-1,j+1,u,s,u*p+j*s*q,p)
def m0(a: Real, b: Real) -> Real:
    return sqrt(pi/a)*exp(b*b/(4*a))
def m3(a: Real, b: Real, c: Real, i: Nat, j: Nat, k: Nat) -> Real:
    s = 1/(2*a)
    return sqrt(pi/a)**3*exp((b*b+c*c)*s/2)*hm(i,0,0,s,1,0)*hm(j,0,b*s,s,1,0)*hm(k,0,c*s,s,1,0)
def ov(a: Real, b: Real, d: Real) -> Real:
    return sqrt(pi/(a+b))**3*exp(-(a*b/(a+b))*d)
def gr(r: Real, h: Real, i: Nat) -> Real:
    return 0 if i==0 else r*exp(h*i)
def lap(a: Real, b: Real, n: Nat, d: Nat) -> Real:
    return n*(real(n)-1) if d==0 else 2*b*n if d==1 else b*b-2*a*(2*real(n)+1) if d==2 else -4*a*b if d==3 else 4*a*a
def pn(i0: Nat) -> Nat: ...
def pco(i0: Nat, i1: Nat) -> Real: ...
def px(i0: Nat, i1: Nat, i2: Nat) -> Nat: ...
def mx(i0: Nat, i1: Nat) -> Nat: ...
def rk(i0: Nat, i1: Nat, i2: Nat) -> Nat: ...
def hl(i0: Nat) -> Nat: ...
@table(24)
def gg(n: Nat) -> Real:
    return hm(n,0,0,1/2,1,0)
def ao(a: Nat, b: Nat) -> Real:
    return sum(pco(a,t)*pco(b,u)*(gg(px(a,t,0)+px(b,u,0))*gg(px(a,t,1)+px(b,u,1))*gg(px(a,t,2)+px(b,u,2)))  for t in range(pn(a))  for u in range(pn(b)) )
@table(36)
def hn(a: Nat) -> Real:
    return 1/sqrt(ao(a,a))
assert all(hl(a)<6 and 0<ao(a,a) and all(px(a,t,0)+px(a,t,1)+px(a,t,2)==hl(a)  for t in range(pn(a)) ) and all(a==b or ao(a,b)==0  for b in range(36) )  for a in range(36) )

# Angular tensors
def cg(n: Nat, k: Nat) -> Real:
    return ch(n,k)*gg(n-k)
@table(36,36,11,11,11)
def Lf(a: Nat, b: Nat, i: Nat, j: Nat, k: Nat) -> Real:
    return sum(pco(a,t)*pco(b,u)*(cg(px(a,t,0)+px(b,u,0),i)*cg(px(a,t,1)+px(b,u,1),j)*cg(px(a,t,2)+px(b,u,2),k))  for t in range(pn(a))  for u in range(pn(b)) )
@table(36,36,11,11,11)
def Rt(a: Nat, b: Nat, i: Nat, j: Nat, k: Nat) -> Real:
    return sum(pco(a,t)*pco(b,u)*(gg(px(a,t,0)+px(b,u,0)+i)*gg(px(a,t,1)+px(b,u,1)+j)*gg(px(a,t,2)+px(b,u,2)+k))  for t in range(pn(a))  for u in range(pn(b)) )
@table(36,36,36,36,11)
def Ang(a: Nat, b: Nat, c: Nat, d: Nat, j: Nat) -> Real:
    return hn(a)*hn(b)*hn(c)*hn(d)*sum(Lf(a,b,i,k,j-i-k)*Rt(c,d,i,k,j-i-k)  for i in range(j+1)  for k in range(j+1-i) )
@table(36,36,36,36)
def ns(a: Nat, b: Nat, c: Nat, d: Nat) -> Nat:
    return sum(0 if Ang(a,b,c,d,j)==0 else 1  for j in range(11) )
def pmt(i0: Nat, i1: Nat) -> Nat: ...
def Chi(i0: Nat, i1: Nat, i2: Nat, i3: Nat) -> Real: ...
def Clo(i0: Nat, i1: Nat, i2: Nat, i3: Nat) -> Real: ...
def nM(i0: Nat) -> Nat: ...
def ok(i0: Nat, i1: Nat, i2: Nat) -> Nat: ...
@table(36,36,21,21)
def Cz(a: Nat, b: Nat, w: Nat, m: Nat) -> Nat:
    return 0 if Chi(w,a,b,m)==0 else 1
def Cc(w: Nat, a: Nat, b: Nat, m: Nat) -> Real:
    return 0 if Cz(a,b,w,m)==0 else Chi(w,a,b,m)+Clo(w,a,b,m)
@table(36,36,36,36,21)
def az(a: Nat, b: Nat, c: Nat, d: Nat, w: Nat) -> Nat:
    return sum(Cz(a,b,w,m)*Cz(c,d,w,m)  for m in range(nM(w)) )
@table(36,36,36,36)
def nz(a: Nat, b: Nat, c: Nat, d: Nat) -> Nat:
    return sum(az(a,b,c,d,w)  for w in range(21) )
@table(36,36,36,36)
def nk(a: Nat, b: Nat, c: Nat, d: Nat) -> Nat:
    return nz(a,b,c,d)+nz(c,a,b,d)+nz(d,a,b,c)+nz(b,a,d,c)+nz(d,b,a,c)+nz(c,b,a,d)+ns(a,c,b,d)
@table(36,36,36,36,21)
def AA(a: Nat, b: Nat, c: Nat, d: Nat, w: Nat) -> Real:
    return 0 if az(a,b,c,d,w)==0 else sum(Cc(w,a,b,m)*Cc(w,c,d,m)  for m in range(nM(w)) )
def onz(t: Nat, a: Nat, b: Nat, c: Nat, d: Nat, w: Nat) -> Nat:
    return (0 if az(a,b,c,d,w)==0 else 1) if t==0 else (0 if Ang(a,b,c,d,w)==0 else 1)
def wN(t: Nat) -> Nat:
    return 21 if t==0 else 11
@table(2,36,36,36,36)
def wc(t: Nat, a: Nat, b: Nat, c: Nat, d: Nat) -> Nat:
    return sum(onz(t,a,b,c,d,w)  for w in range(wN(t)) )
@table(2,36,36,36,36,11)
def wi(t: Nat, a: Nat, b: Nat, c: Nat, d: Nat, i: Nat) -> Nat:
    return sum(w if onz(t,a,b,c,d,w)==1 and sum(onz(t,a,b,c,d,v)  for v in range(w) )==i else 0  for w in range(wN(t)) ) if i<wc(t,a,b,c,d) else 0
assert all(all(wi(t,a,b,c,d,i)<wN(t)  for i in range(wc(t,a,b,c,d)) ) and all(sum(1 if wi(t,a,b,c,d,i)==w else 0  for i in range(wc(t,a,b,c,d)) )==onz(t,a,b,c,d,w)  for w in range(wN(t)) )  for a in range(36)  for b in range(36)  for c in range(36)  for d in range(36)  for t in range(2) )
def sel(p: Nat, i: Nat, a: Nat, b: Nat, c: Nat, d: Nat) -> Nat:
    x = pmt(p,i)
    return a if x==0 else b if x==1 else c if x==2 else d
def ap(p: Nat, a: Nat, b: Nat, c: Nat, d: Nat, w: Nat, v: Nat) -> Real:
    return 0 if az(a,b,c,d,w)==0 else AA(a,b,c,d,w)*(Ang(a,c,b,d,v) if p==6 else AA(sel(p,0,a,b,c,d),sel(p,1,a,b,c,d),sel(p,2,a,b,c,d),sel(p,3,a,b,c,d),v))
@table(6,6,6,6,7,21)
def lz(a: Nat, b: Nat, c: Nat, d: Nat, p: Nat, v: Nat) -> Nat:
    return (1 if v<=a+c and (v+a+c)%2==0 else 0) if p==6 else ok(v,sel(p,0,a,b,c,d),sel(p,1,a,b,c,d))*ok(v,sel(p,2,a,b,c,d),sel(p,3,a,b,c,d))
@table(6,6,6,6,21,7,21)
def Lam(a: Nat, b: Nat, c: Nat, d: Nat, w: Nat, p: Nat, v: Nat) -> Real:
    return 0 if ok(w,a,b)*ok(w,c,d)*lz(a,b,c,d,p,v)==0 else sum(ap(p,a*a+i,b*b+j,c*c+k,d*d+l,w,v)  for i in range(2*a+1)  for j in range(2*b+1)  for k in range(2*c+1)  for l in range(2*d+1) )/nM(w)

# Radial sums of Gaussians
def ln_B(i0: Nat) -> Nat: ...
def la_B(i0: Nat, i1: Nat) -> Real: ...
def lc_B(i0: Nat, i1: Nat) -> Real: ...
assert all(0<=la_B(t,k)  for t in range(17)  for k in range(ln_B(t)) ) and ln_B(16)==0 and ln_B(3)==1 and la_B(3,0)==0 and lc_B(3,0)==1
def lcen_B(t: Nat) -> Nat:
    return t if t<3 else (t-4)%3
def v0_B(t: Nat, s: Real) -> Real:
    return sum(lc_B(t,k)*exp(-la_B(t,k)*s)  for k in range(ln_B(t)) )
def v1_B(t: Nat, s: Real) -> Real:
    return sum(-la_B(t,k)*lc_B(t,k)*exp(-la_B(t,k)*s)  for k in range(ln_B(t)) )
def v2_B(t: Nat, s: Real) -> Real:
    return sum(la_B(t,k)**2*abs(lc_B(t,k))*exp(-la_B(t,k)*s)  for k in range(ln_B(t)) )
def hd_B(t: Nat, g: Real, s: Real) -> Real:
    return sum(min(g*lc_B(t,k),g*lc_B(t,k)*exp(-la_B(t,k)*s))  for k in range(ln_B(t)) )
def tl_B(t: Nat, g: Real, s: Real) -> Real:
    return sum(g*lc_B(t,k) if la_B(t,k)==0 else min(g*lc_B(t,k),0)*exp(-la_B(t,k)*s)  for k in range(ln_B(t)) )
def mid_B(z: Real, e: Real, t: Nat, u: Nat, v: Nat, a: Real, b: Real) -> Real:
    return e/b**2+(z/a+v0_B(t,a**2)-v0_B(u,a**2)+v0_B(v,a**2))-abs(-z/(2*a**3)+v1_B(t,a**2)-v1_B(u,a**2)+v1_B(v,a**2))*(b**2-a**2)-(abs(z)/a**5+v2_B(t,a**2)+v2_B(u,a**2)+v2_B(v,a**2))*(b**2-a**2)**2
def head_B(z: Real, e: Real, t: Nat, u: Nat, v: Nat, b: Real) -> Real:
    return z/b+e/b**2+hd_B(t,1,b**2)+hd_B(u,-1,b**2)+hd_B(v,1,b**2)
def tail_B(z: Real, t: Nat, u: Nat, v: Nat, a: Real) -> Real:
    return min(z,0)/a+tl_B(t,1,a**2)+tl_B(u,-1,a**2)+tl_B(v,1,a**2)
def low_B(z: Real, e: Real, t: Nat, u: Nat, v: Nat, r: Real, h: Real, n: Nat, i: Nat) -> Real:
    return head_B(z,e,t,u,v,gr(r,h,1)) if i==0 else tail_B(z,t,u,v,gr(r,h,i)) if i==n else mid_B(z,e,t,u,v,gr(r,h,i),gr(r,h,i+1))
# One-body integrals
def ng_B() -> Nat: ...
def ne_B() -> Nat: ...
def gx_B(i0: Nat) -> Real: ...
def gc_B(i0: Nat) -> Nat: ...
def eg_B(i0: Nat) -> Nat: ...
def ep_B(i0: Nat) -> Nat: ...
def al_B(i0: Nat) -> Real: ...
def so_B(i0: Nat) -> Nat: ...
def no_B(i0: Nat) -> Nat: ...
def mid1_B(i0: Nat, i1: Nat, i2: Nat, i3: Nat) -> Nat: ...
def eb_B(i0: Nat) -> Nat: ...
def oid_B(i0: Nat, i1: Nat, i2: Nat, i3: Nat) -> Nat: ...
@table(ng_B())
def ga_B(e: Nat) -> Real:
    return gx_B(e) if 0<gx_B(e) else 1
@table(ng_B(),3)
def gb_B(e: Nat, k: Nat) -> Real:
    return 0 if k==0 else 2*ga_B(e)*cy(gc_B(e)) if k==1 else 2*ga_B(e)*cz(gc_B(e))
@table(ng_B())
def gk_B(e: Nat) -> Real:
    return kk(ga_B(e),gc_B(e))
@table(10,50)
def wa_B(t: Nat, k: Nat) -> Real:
    return abs(la_B(t,k))
@table(10,50)
def wy_B(t: Nat, k: Nat) -> Real:
    return 2*wa_B(t,k)*cy(lcen_B(t))
@table(10,50)
def wz_B(t: Nat, k: Nat) -> Real:
    return 2*wa_B(t,k)*cz(lcen_B(t))
@table(10,50)
def wk_B(t: Nat, k: Nat) -> Real:
    return lc_B(t,k)*kk(wa_B(t,k),lcen_B(t))
def mom0_B(s: Nat, t: Nat, e: Nat, f: Nat, i: Nat, j: Nat, k: Nat) -> Real:
    return gk_B(e)*gk_B(f)*sum(wk_B(s,u)*wk_B(t,v)*m3(wa_B(s,u)+wa_B(t,v)+(ga_B(e)+ga_B(f)),wy_B(s,u)+wy_B(t,v)+(gb_B(e,1)+gb_B(f,1)),wz_B(s,u)+wz_B(t,v)+(gb_B(e,2)+gb_B(f,2)),i,j,k)  for u in range(ln_B(s))  for v in range(ln_B(t)) )
def Bmn_B() -> Nat: ...
def Bmb_B(i0: Nat) -> Nat: ...
def Bmo_B(i0: Nat) -> Nat: ...
def Bms_B(i0: Nat, i1: Nat) -> Nat: ...
def Bmt_B(i0: Nat, i1: Nat) -> Nat: ...
def Bml_B(i0: Nat, i1: Nat) -> Nat: ...
def Bmd_B(q: Nat, i: Nat) -> Nat:
    b = Bmb_B(q)
    return Bms_B(b,i)+(q-Bmo_B(b))//Bmt_B(b,i)%Bml_B(b,i)
def qn_B() -> Nat: ...
def qb_B(i0: Nat) -> Nat: ...
def qo_B(i0: Nat) -> Nat: ...
def qh_B(i0: Nat) -> Nat: ...
@table(qn_B(),6)
def KY_B(q: Nat, i: Nat) -> Nat:
    b = qb_B(q)
    return Bms_B(b,i) if i<4 else (q-qo_B(b))//ln_B(Bms_B(b,1)) if i==4 else (q-qo_B(b))%ln_B(Bms_B(b,1))
def ya_B(q: Nat) -> Real:
    return wa_B(KY_B(q,0),KY_B(q,4))+wa_B(KY_B(q,1),KY_B(q,5))+(ga_B(KY_B(q,2))+ga_B(KY_B(q,3)))
def yb_B(q: Nat) -> Real:
    return wy_B(KY_B(q,0),KY_B(q,4))+wy_B(KY_B(q,1),KY_B(q,5))+(gb_B(KY_B(q,2),1)+gb_B(KY_B(q,3),1))
def yc_B(q: Nat) -> Real:
    return wz_B(KY_B(q,0),KY_B(q,4))+wz_B(KY_B(q,1),KY_B(q,5))+(gb_B(KY_B(q,2),2)+gb_B(KY_B(q,3),2))
@table(qn_B())
def ys_B(q: Nat) -> Real:
    return 1/(2*ya_B(q))
@table(qn_B())
def yw_B(q: Nat) -> Real:
    return wk_B(KY_B(q,0),KY_B(q,4))*wk_B(KY_B(q,1),KY_B(q,5))*m3(ya_B(q),yb_B(q),yc_B(q),0,0,0)
@table(6,qn_B())
def HX_B(n: Nat, q: Nat) -> Real:
    return yw_B(q)*hm(2*n,0,0,ys_B(q),1,0) if 2*n<=qh_B(qb_B(q)) else 0
@table(11,qn_B())
def HY_B(n: Nat, q: Nat) -> Real:
    return hm(n,0,yb_B(q)*ys_B(q),ys_B(q),1,0) if n<=qh_B(qb_B(q)) else 0
@table(11,qn_B())
def HZ_B(n: Nat, q: Nat) -> Real:
    return hm(n,0,yc_B(q)*ys_B(q),ys_B(q),1,0) if n<=qh_B(qb_B(q)) else 0
def mt_B(s: Nat, t: Nat, e: Nat, f: Nat, u: Nat, v: Nat, i: Nat, j: Nat, k: Nat, q: Nat) -> Real:
    return HX_B(i//2,q)*HY_B(j,q)*HZ_B(k,q) if KY_B(q,0)==s and KY_B(q,1)==t and KY_B(q,2)==e and KY_B(q,3)==f and KY_B(q,4)==u and KY_B(q,5)==v and 2*(i//2)==i and i<=qh_B(qb_B(q)) and j<=qh_B(qb_B(q)) and k<=qh_B(qb_B(q)) else wk_B(s,u)*wk_B(t,v)*m3(wa_B(s,u)+wa_B(t,v)+(ga_B(e)+ga_B(f)),wy_B(s,u)+wy_B(t,v)+(gb_B(e,1)+gb_B(f,1)),wz_B(s,u)+wz_B(t,v)+(gb_B(e,2)+gb_B(f,2)),i,j,k)
def mom1_B(s: Nat, t: Nat, e: Nat, f: Nat, i: Nat, j: Nat, k: Nat) -> Real:
    b = mid1_B(s,t,e,f)
    return mom0_B(s,t,e,f,i,j,k) if qh_B(b)==0 else gk_B(e)*gk_B(f)*sum(mt_B(s,t,e,f,u,v,i,j,k,qo_B(b)+u*ln_B(t)+v)  for u in range(ln_B(s))  for v in range(ln_B(t)) )
def moD_B(s: Nat, t: Nat, e: Nat, f: Nat, n: Nat) -> Real:
    return mom1_B(s,t,e,f,mx(n,0),mx(n,1),mx(n,2))
@table(Bmn_B())
def moT_B(q: Nat) -> Real:
    return moD_B(Bmd_B(q,0),Bmd_B(q,1),Bmd_B(q,2),Bmd_B(q,3),Bmd_B(q,4))
def mo_B(s: Nat, t: Nat, e: Nat, f: Nat, n: Nat) -> Real:
    bx = mid1_B(s,t,e,f)
    qx = Bmo_B(bx)+(s-Bms_B(bx,0))*Bmt_B(bx,0)+(t-Bms_B(bx,1))*Bmt_B(bx,1)+(e-Bms_B(bx,2))*Bmt_B(bx,2)+(f-Bms_B(bx,3))*Bmt_B(bx,3)+(n-Bms_B(bx,4))*Bmt_B(bx,4)
    return moT_B(qx) if Bmd_B(qx,0)==s and Bmd_B(qx,1)==t and Bmd_B(qx,2)==e and Bmd_B(qx,3)==f and Bmd_B(qx,4)==n else moD_B(s,t,e,f,n)
def mom_B(s: Nat, t: Nat, e: Nat, f: Nat, i: Nat, j: Nat, k: Nat) -> Real:
    n = rk(i,j,k)
    return 0 if i%2==1 else mo_B(min(s,t),max(s,t),min(e,f),max(e,f),n) if mx(n,0)==i and mx(n,1)==j and mx(n,2)==k else mom0_B(s,t,e,f,i,j,k)
def tn_B(u: Nat, j: Nat) -> Nat:
    return pn(ep_B(j)) if u==0 else pn(ep_B(j))*15
@table(2,ne_B(),150)
def tc_B(u: Nat, j: Nat, t: Nat) -> Real:
    return 0 if tn_B(u,j)<=t else pco(ep_B(j),t) if u==0 else -pco(ep_B(j),t//15)/2*lap(ga_B(eg_B(j)),gb_B(eg_B(j),t%15//5),px(ep_B(j),t//15,t%15//5),t%15%5)
@table(2,ne_B(),150,3)
def tp_B(u: Nat, j: Nat, t: Nat, k: Nat) -> Nat:
    return 0 if tn_B(u,j)<=t else px(ep_B(j),t,k) if u==0 else px(ep_B(j),t//15,k)+t%15%5-2 if k==t%15//5 else px(ep_B(j),t//15,k)
@table(2,ne_B(),150)
def tz_B(u: Nat, j: Nat, t: Nat) -> Nat:
    return 0 if tc_B(u,j,t)==0 else 1
def raw0_B(u: Nat, s: Nat, j: Nat, v: Nat, t: Nat, k: Nat) -> Real:
    return sum(0 if tz_B(u,j,a)==0 else tc_B(u,j,a)*sum(0 if tz_B(v,k,b)==0 else tc_B(v,k,b)*mom_B(s,t,eg_B(j),eg_B(k),tp_B(u,j,a,0)+tp_B(v,k,b,0),tp_B(u,j,a,1)+tp_B(v,k,b,1),tp_B(u,j,a,2)+tp_B(v,k,b,2))  for b in range(tn_B(v,k)) )  for a in range(tn_B(u,j)) )
def t0_B() -> Nat: ...
@table(ne_B(),ne_B())
def RT_B(j: Nat, k: Nat) -> Real:
    return raw0_B(1,3,j,1,3,k) if t0_B()<=k and k<=j else 0
@table(ne_B(),ne_B(),4)
def RW_B(j: Nat, k: Nat, s: Nat) -> Real:
    return raw0_B(1,3,j,0,s,k) if t0_B()<=j and t0_B()<=k else 0
def raw1_B(u: Nat, s: Nat, j: Nat, v: Nat, t: Nat, k: Nat) -> Real:
    return raw0_B(u,s,j,v,t,k) if j<t0_B() or k<t0_B() or u!=1 or s!=3 else RT_B(max(j,k),min(j,k)) if v==1 and t==3 else RW_B(j,k,t) if v==0 and t<4 else raw0_B(u,s,j,v,t,k)
def raw_B(u: Nat, s: Nat, j: Nat, v: Nat, t: Nat, k: Nat) -> Real:
    return raw1_B(u,s,j,v,t,k) if u==1 else raw1_B(v,t,k,u,s,j)
def oh_B(u: Nat, s: Nat, j: Nat, p: Nat, k: Nat) -> Real:
    return (0 if al_B(p)==0 else al_B(p)*raw_B(u,s,j,1,3,k))+sum(raw_B(u,s,j,0,so_B(p)+t,k)  for t in range(no_B(p)) )
def ogD_B(o: Nat, j: Nat, p: Nat, k: Nat) -> Real:
    return (0 if al_B(o)==0 else al_B(o)*oh_B(1,3,j,p,k))+sum(oh_B(0,so_B(o)+s,j,p,k)  for s in range(no_B(o)) )
def Bon_B() -> Nat: ...
def Bob_B(i0: Nat) -> Nat: ...
def Boo_B(i0: Nat) -> Nat: ...
def Bos_B(i0: Nat, i1: Nat) -> Nat: ...
def Bot_B(i0: Nat, i1: Nat) -> Nat: ...
def Bol_B(i0: Nat, i1: Nat) -> Nat: ...
def Bod_B(q: Nat, i: Nat) -> Nat:
    b = Bob_B(q)
    return Bos_B(b,i)+(q-Boo_B(b))//Bot_B(b,i)%Bol_B(b,i)
@table(Bon_B())
def ogT_B(q: Nat) -> Real:
    return ogD_B(Bod_B(q,0),Bod_B(q,1),Bod_B(q,2),Bod_B(q,3))
def og_B(o: Nat, j: Nat, p: Nat, k: Nat) -> Real:
    bx = oid_B(o,eb_B(j),p,eb_B(k))
    qx = Boo_B(bx)+(o-Bos_B(bx,0))*Bot_B(bx,0)+(j-Bos_B(bx,1))*Bot_B(bx,1)+(p-Bos_B(bx,2))*Bot_B(bx,2)+(k-Bos_B(bx,3))*Bot_B(bx,3)
    return ogT_B(qx) if Bod_B(qx,0)==o and Bod_B(qx,1)==j and Bod_B(qx,2)==p and Bod_B(qx,3)==k else ogD_B(o,j,p,k)
assert all(so_B(c)==c and no_B(c)==1  for c in range(3) ) and so_B(3)==0 and no_B(3)==3 and so_B(4)==3 and no_B(4)==1 and al_B(4)==0 and so_B(5)==4 and no_B(5)==3 and al_B(5)==0 and so_B(6)==7 and no_B(6)==3
def kap_B(i0: Nat) -> Real: ...
def er_B(i0: Nat) -> Real: ...
def cu_B() -> Real: ...
def zl_B(c: Nat) -> Real:
    return 16 if c==0 else 1 if c==1 else 1
def zh_B(c: Nat) -> Real:
    return 16 if c==0 else 1 if c==1 else 1
assert all(0<=0.0000001 and 0<=0.0000001+min(-zl_B(c),0)*gr(0.000000005,0.0004,1) and all(0<=kap_B(c)+low_B(-zl_B(c),0.0000001,10+c,c,4+c,0.000000005,0.0004,72000,i)  for i in range(72001) )  for c in range(3) )
assert all(0<=er_B(c) and sum(lc_B(4+c,k)/la_B(4+c,k)*exp(-1)  for k in range(ln_B(4+c)) )<=er_B(c) and all(0<la_B(4+c,k)  for k in range(ln_B(4+c)) ) and all(0<=lc_B(4+c,k)  for k in range(ln_B(4+c)) )  for c in range(3) )
assert all(0<=real(0) and 0<=real(0)+min(zh_B(c),0)*gr(0.000000005,0.0004,1) and all(0<=0+low_B(zh_B(c),real(0),7+c,16,16,0.000000005,0.0004,72000,i)  for i in range(72001) )  for c in range(3) )
assert 0<=0.00000002 and 0<=0.00000002+min(-1,0)*gr(0.000000005,0.0004,1) and all(0<=0+low_B(-1,0.00000002,15,16,16,0.000000005,0.0004,72000,i)  for i in range(72001) )
def up_B(i: Nat) -> Real:
    p = low_B(0,0,14,16,16,0.00001,0.00002,1000000,i)
    return min(p,p*(cu_B()+low_B(1,0,16,13,16,0.00001,0.00002,1000000,i))-1)
assert all(0<up_B(i)  for i in range(1000001) )
# Sturm certificates
def sL_B(i0: Nat) -> Nat: ...
def sq_B(i0: Nat, i1: Nat, i2: Nat) -> Real: ...
def sn_B(i0: Nat, i1: Nat) -> Nat: ...
def sd_B(i0: Nat, i1: Nat, i2: Nat) -> Nat: ...
def sj_B(i0: Nat, i1: Nat, i2: Nat) -> Nat: ...
def n0_B(i0: Nat) -> Nat: ...
def sp_B(c: Nat, l: Nat, i: Nat) -> Real:
    return -500 if sj_B(c,l,i)!=sj_B(c,l,i+1) else sq_B(c,l,max(i,1))
@table(15002)
def rr_B(i: Nat) -> Real:
    return gr(0.0002,0.001,i)
@table(3,15001)
def wl_B(c: Nat, i: Nat) -> Real:
    return 2/al_B(c)*low_B(0,0,c,16,16,0.0002,0.001,15000,i)
def wm_B(c: Nat, i: Nat) -> Real:
    return min(rr_B(i)**2*wl_B(c,i),rr_B(i+1)**2*wl_B(c,i))
def ric_B(a: Real, b: Real, p: Real, q: Real) -> Real:
    return min(p-p**2,q-q**2)+min(a*((q-p)/(b-a)),b*((q-p)/(b-a)))
assert all(0<al_B(c) and 0<=wl_B(c,15000) and sum((2*l+1)*sn_B(c,l)  for l in range(sL_B(c)) )<=n0_B(c) and all(0<=sL_B(c)*(real(sL_B(c))+1)+wm_B(c,i)  for i in range(15000) ) and all(sq_B(c,l,0)==0 and sq_B(c,l,15000)<=0 and all(0<=ric_B(rr_B(i),rr_B(i+1),sp_B(c,l,i),sq_B(c,l,i+1))+l*(real(l)+1)+wm_B(c,i) and (sq_B(c,l,i)<=sp_B(c,l,i) or (sj_B(c,l,i)<sn_B(c,l) and sd_B(c,l,sj_B(c,l,i))==i))  for i in range(15000) )  for l in range(sL_B(c)) )  for c in range(3) )
# Mean field
def hk_B(i0: Nat) -> Nat: ...
def nh_B() -> Nat: ...
def wn_B(k: Nat) -> Real:
    return lc_B(13,k)/ov(2*la_B(13,k),2*la_B(13,k),0)
def hb_B(c: Nat, j: Nat) -> Real:
    return 2*la_B(13,hk_B(j))*la_B(10+c,j)/(2*la_B(13,hk_B(j))-la_B(10+c,j))
def hc_B(c: Nat, j: Nat) -> Real:
    return lc_B(10+c,j)/(wn_B(hk_B(j))*ov(2*la_B(13,hk_B(j)),hb_B(c,j),0))
ons_B = show(sum(wn_B(k)*sum(kd(hk_B(j),k)*hc_B(c,j)*ov(hb_B(c,j),hb_B(d,i),(cy(c)-cy(d))**2+(cz(c)-cz(d))**2)*(kd(hk_B(i),k)*hc_B(d,i))  for c in range(3)  for j in range(nh_B())  for d in range(3)  for i in range(nh_B()) )+18*lc_B(13,k)  for k in range(ln_B(13)) ))
assert all(0<la_B(13,k) and 0<lc_B(13,k)  for k in range(ln_B(13)) ) and all(ln_B(10+c)==nh_B() and all(hk_B(j)<ln_B(13) and 0<la_B(10+c,j) and la_B(10+c,j)<2*la_B(13,hk_B(j))  for j in range(nh_B()) )  for c in range(3) )
# Orthonormalisation
def nr_B(i0: Nat) -> Nat: ...
def nb_B(i0: Nat) -> Nat: ...
def RC_B(i0: Nat, i1: Nat, i2: Nat) -> Real: ...
def pg_B(i0: Nat, i1: Nat) -> Nat: ...
def M_B() -> Nat: ...
def an_B(i0: Nat) -> Nat: ...
def ra_B(i0: Nat) -> Nat: ...
def ex_B(l: Nat, e: Nat) -> Real:
    return ga_B(pg_B(l,e))
def S0_B(t: Nat, e: Nat, f: Nat) -> Real:
    return og_B(4,e,4,f) if t==6 else sqrt(pi)**3*(1/sqrt(ex_B(t,e)+ex_B(t,f)))**(t+t+3)
@table(7,12,12)
def GM_B(t: Nat, i: Nat, j: Nat) -> Real:
    return sum(RC_B(t,i,e)*S0_B(t,e,f)*RC_B(t,j,f)  for e in range(nb_B(t))  for f in range(nb_B(t)) )
@table(13,7,12,12)
def GS_B(k: Nat, t: Nat, i: Nat, j: Nat) -> Real:
    return kd(i,j) if k==0 else GS_B(k-1,t,i,j) if i<k else GS_B(k-1,t,i,j)-sum(GS_B(k-1,t,i,a)*GM_B(t,a,b)*GS_B(k-1,t,k-1,b)  for a in range(nr_B(t))  for b in range(nr_B(t)) )/sum(GS_B(k-1,t,k-1,a)*GM_B(t,a,b)*GS_B(k-1,t,k-1,b)  for a in range(nr_B(t))  for b in range(nr_B(t)) )*GS_B(k-1,t,k-1,j)
def gn_B(k: Nat, t: Nat, i: Nat) -> Real:
    return sum(GS_B(k,t,i,a)*GM_B(t,a,b)*GS_B(k,t,i,b)  for a in range(nr_B(t))  for b in range(nr_B(t)) )
@table(7,12,nb_B(6))
def RR_B(t: Nat, i: Nat, e: Nat) -> Real:
    return sum(GS_B(nr_B(t),t,i,j)/sqrt(gn_B(nr_B(t),t,i))*RC_B(t,j,e)  for j in range(nr_B(t)) )
assert all(0<gn_B(i,t,i) and 0<gn_B(nr_B(t),t,i)  for t in range(7)  for i in range(nr_B(t)) )
assert all(an_B(p)<36 and ra_B(p)<nr_B(hl(an_B(p))) and all(p==q or an_B(p)!=an_B(q) or ra_B(p)!=ra_B(q)  for q in range(M_B()) )  for p in range(M_B()) )
# Hartree-Fock upper bound
def hg_B() -> Nat: ...
def hs_B(i0: Nat) -> Nat: ...
def hw_B(i0: Nat) -> Nat: ...
def hq_B(i0: Nat) -> Nat: ...
@table(nb_B(6),nb_B(6))
def DM_B(a: Nat, b: Nat) -> Real:
    return sum(RR_B(6,i,a)*RR_B(6,i,b)  for i in range(9) )
def hp_B(a: Nat, k: Nat) -> Nat:
    return px(ep_B(a),0,k)
def quad_B(e: Nat, f: Nat, g: Nat, h: Nat) -> Real:
    A = ga_B(e)+ga_B(f)
    B = ga_B(g)+ga_B(h)
    K = ln_B(15)
    n1 = hq_B(e)+hq_B(f)+1
    n2 = hq_B(g)+hq_B(h)+1
    @table(K)
    def ta(k: Nat) -> Real:
        return la_B(15,k)/(A+la_B(15,k))
    @table(K,3,n1)
    def U(k: Nat, x: Nat, n: Nat) -> Real:
        return hm(n,0,(gb_B(e,x)+gb_B(f,x))/(2*(A+la_B(15,k))),1/(2*(A+la_B(15,k))),1,0)
    @table(K,3,n1+n2-1)
    def V(k: Nat, x: Nat, n: Nat) -> Real:
        return hm(n,0,(gb_B(g,x)+gb_B(h,x)+(gb_B(e,x)+gb_B(f,x))*ta(k))/(2*(B+A*ta(k))),1/(2*(B+A*ta(k))),1,0)
    @table(K,3,n1,n2)
    def J(k: Nat, x: Nat, n: Nat, m: Nat) -> Real:
        return sum(ch(n,i)*ta(k)**i*U(k,x,n-i)*V(k,x,m+i)  for i in range(n+1) )
    @table(K)
    def W(k: Nat) -> Real:
        return lc_B(15,k)*m3(A+la_B(15,k),gb_B(e,1)+gb_B(f,1),gb_B(e,2)+gb_B(f,2),0,0,0)*m3(B+A*ta(k),gb_B(g,1)+gb_B(h,1)+(gb_B(e,1)+gb_B(f,1))*ta(k),gb_B(g,2)+gb_B(h,2)+(gb_B(e,2)+gb_B(f,2))*ta(k),0,0,0)
    def I(a: Nat, b: Nat, c: Nat, d: Nat) -> Real:
        return (2*DM_B(a,b)*DM_B(c,d)-DM_B(a,d)*DM_B(b,c))*sum(W(k)*(J(k,0,hp_B(a,0)+hp_B(b,0),hp_B(c,0)+hp_B(d,0))*J(k,1,hp_B(a,1)+hp_B(b,1),hp_B(c,1)+hp_B(d,1))*J(k,2,hp_B(a,2)+hp_B(b,2),hp_B(c,2)+hp_B(d,2)))  for k in range(K) )
    return gk_B(e)*gk_B(f)*gk_B(g)*gk_B(h)*sum(I(hs_B(e)+a,hs_B(f)+b,hs_B(g)+c,hs_B(h)+d)  for a in range(hw_B(e))  for b in range(hw_B(f))  for c in range(hw_B(g))  for d in range(hw_B(h)) )
def qs_B(e: Nat, f: Nat) -> Real:
    return sum(quad_B(e,f,g,h)  for g in range(hg_B())  for h in range(hg_B()) )
@table(hg_B(),hg_B())
def qT_B(e: Nat, f: Nat) -> Real:
    return qs_B(e,f) if f<=e else 0
assert nr_B(6)==9 and hs_B(0)==0 and hs_B(hg_B())==nb_B(6) and all(hs_B(e+1)==hs_B(e)+hw_B(e) and all(eg_B(hs_B(e)+a)==e  for a in range(hw_B(e)) )  for e in range(hg_B()) ) and all(pn(ep_B(a))==1 and pco(ep_B(a),0)==1  for a in range(nb_B(6)) ) and 1.0000014<=al_B(6)
assert show(2*sum(DM_B(a,b)*og_B(4,a,6,b)  for a in range(nb_B(6))  for b in range(nb_B(6)) )+sum(qT_B(max(e,f),min(e,f))  for e in range(hg_B())  for f in range(hg_B()) ))<=-411.6467
# Two-body certificate
def dmx_B() -> Nat: ...
def dm_B(i0: Nat) -> Nat: ...
def ix_B(i0: Nat, i1: Nat, i2: Nat) -> Nat: ...
def fr_B(i0: Nat, i1: Nat) -> Nat: ...
def fo_B(i0: Nat, i1: Nat) -> Nat: ...
def fa_B(i0: Nat) -> Nat: ...
def fb_B(i0: Nat) -> Nat: ...
def fe_B(i0: Nat) -> Nat: ...
def fn_B() -> Nat: ...
def fs_B(i0: Nat, i1: Nat, i2: Nat) -> Real: ...
def mm_B(i0: Nat, i1: Nat) -> Real: ...
def ia_B(i0: Nat, i1: Nat) -> Nat: ...
def ib_B(i0: Nat, i1: Nat) -> Nat: ...
dx_B = dmx_B()
@table(fn_B())
def fd_B(i: Nat) -> Real:
    return real(fa_B(i)+256*fb_B(i)+65536*fe_B(i))/2 if fa_B(i)%2==0 else -real(fa_B(i)+256*fb_B(i)+65536*fe_B(i)+1)/2
def ff_B(f: Nat, w: Nat, i: Nat, k: Nat) -> Real:
    return fd_B(fo_B(f,w)+i*fr_B(f,w)+k)
@table(21,dx_B,dx_B,3)
def bG_B(w: Nat, i: Nat, j: Nat, f: Nat) -> Real:
    return fs_B(f,w,i)*fs_B(f,w,j)*sum(fd_B(fo_B(f,w)+i*fr_B(f,w)+k)*fd_B(fo_B(f,w)+j*fr_B(f,w)+k)  for k in range(fr_B(f,w)) ) if j<=i and i<dm_B(w) else 0
def bF_B(f: Nat, w: Nat, i: Nat, j: Nat) -> Real:
    return bG_B(w,max(i,j),min(i,j),f)
def tF_B(f: Nat, p: Nat, q: Nat, r: Nat, s: Nat) -> Real:
    a = an_B(p)
    b = an_B(q)
    c = an_B(r)
    d = an_B(s)
    def tw(w: Nat) -> Real:
        return AA(a,b,c,d,w)*bF_B(f,w,ix_B(p,q,w),ix_B(r,s,w))
    return 0 if nz(a,b,c,d)==0 else sum(tw(wi(0,a,b,c,d,i))  for i in range(wc(0,a,b,c,d)) ) if a<36 and b<36 and c<36 and d<36 else sum(tw(w)  for w in range(21) )
@table(M_B(),M_B())
def mz_B(r: Nat, s: Nat) -> Nat:
    return 0 if mm_B(r,s)==0 else 1
@table(36,36,M_B())
def my_B(a: Nat, b: Nat, r: Nat) -> Nat:
    return sum(mz_B(r,s)*nz(a,b,an_B(r),an_B(s))  for s in range(M_B()) )
@table(M_B(),M_B())
def gm_B(x: Nat, y: Nat) -> Real:
    return sum(0 if my_B(an_B(x),an_B(y),r)==0 else sum(0 if mz_B(r,s)==0 else tF_B(1,x,y,r,s)*mm_B(r,s)  for s in range(M_B()) )  for r in range(M_B()) )
@table(M_B(),M_B())
def OO_B(x: Nat, y: Nat) -> Real:
    return sum(2*tF_B(0,p,x,p,y)+2*tF_B(0,x,p,y,p)-tF_B(0,p,x,y,p)-tF_B(0,x,p,p,y)-tF_B(1,p,x,p,y)-3*tF_B(2,p,x,p,y)  for p in range(M_B()) )+2*gm_B(x,y)
c0_B = show(sum(2*tF_B(0,p,q,q,p)-4*tF_B(0,p,q,p,q)-gm_B(p,q)*mm_B(p,q)  for p in range(M_B())  for q in range(M_B()) ))
# One-body certificate
def nm_B() -> Nat: ...
def vs_B(i0: Nat) -> Nat: ...
def vl_B(i0: Nat) -> Nat: ...
def vd_B(i0: Nat, i1: Nat) -> Real: ...
def op_B(i0: Nat) -> Nat: ...
def bs_B(i0: Nat) -> Nat: ...
def be_B() -> Nat: ...
def bn_B() -> Nat: ...
def La_B(i0: Nat, i1: Nat) -> Real: ...
def de_B() -> Real: ...
def vb_B(i0: Nat) -> Nat: ...
def hid_B(i0: Nat, i1: Nat, i2: Nat, i3: Nat) -> Nat: ...
def vc_B(v: Nat, j: Nat) -> Real:
    return RR_B(hl(an_B(v)),ra_B(v),j)*hn(an_B(v)) if v<M_B() else vd_B(v,j)
def ogs_B(o: Nat, j: Nat, p: Nat, k: Nat) -> Real:
    return og_B(o,j,p,k)
def hfD_B(o: Nat, j: Nat, p: Nat, v: Nat) -> Real:
    return sum(vc_B(v,k)*og_B(o,j,p,vs_B(v)+k)  for k in range(vl_B(v)) )
def Bhn_B() -> Nat: ...
def Bhb_B(i0: Nat) -> Nat: ...
def Bho_B(i0: Nat) -> Nat: ...
def Bhs_B(i0: Nat, i1: Nat) -> Nat: ...
def Bht_B(i0: Nat, i1: Nat) -> Nat: ...
def Bhl_B(i0: Nat, i1: Nat) -> Nat: ...
def Bhd_B(q: Nat, i: Nat) -> Nat:
    b = Bhb_B(q)
    return Bhs_B(b,i)+(q-Bho_B(b))//Bht_B(b,i)%Bhl_B(b,i)
@table(Bhn_B())
def hfT_B(q: Nat) -> Real:
    return hfD_B(Bhd_B(q,0),Bhd_B(q,1),Bhd_B(q,2),Bhd_B(q,3))
def hf_B(o: Nat, j: Nat, p: Nat, v: Nat) -> Real:
    bx = hid_B(o,eb_B(j),p,vb_B(v))
    qx = Bho_B(bx)+(o-Bhs_B(bx,0))*Bht_B(bx,0)+(j-Bhs_B(bx,1))*Bht_B(bx,1)+(p-Bhs_B(bx,2))*Bht_B(bx,2)+(v-Bhs_B(bx,3))*Bht_B(bx,3)
    return hfT_B(qx) if Bhd_B(qx,0)==o and Bhd_B(qx,1)==j and Bhd_B(qx,2)==p and Bhd_B(qx,3)==v else hfD_B(o,j,p,v)
def vv_B(o: Nat, u: Nat, p: Nat, v: Nat) -> Real:
    return sum(vc_B(u,j)*hf_B(o,vs_B(u)+j,p,v)  for j in range(vl_B(u)) )
@table(nm_B(),nm_B())
def XX_B(k: Nat, l: Nat) -> Real:
    return vv_B(op_B(k),k,op_B(l),l)
@table(nm_B(),nm_B())
def XA_B(k: Nat, l: Nat) -> Real:
    return vv_B(3,nm_B()+l,op_B(k),k)
@table(nm_B(),nm_B())
def XB_B(k: Nat, l: Nat) -> Real:
    return kd(l,k)-vv_B(4,nm_B()+l,op_B(k),k)
@table(nm_B(),nm_B())
def XR_B(k: Nat, l: Nat) -> Real:
    return 2*XA_B(k,l)-sum(La_B(l,i)*XX_B(k,i)  for i in range(nm_B()) )
def MM_B(k: Nat, l: Nat) -> Real:
    return 2*La_B(k,l)-vv_B(4,nm_B()+k,3,nm_B()+l)-2*vv_B(4,nm_B()+k,5,nm_B()+l)-sum(XB_B(bs_B(c)+j,k)*XB_B(bs_B(c)+j,l)  for c in range(3)  for j in range(n0_B(c)) )-1/de_B()*(vv_B(3,nm_B()+k,3,nm_B()+l)-sum(La_B(k,i)*XR_B(i,l)  for i in range(nm_B()) ))+(OO_B(k,l) if k<M_B() and l<M_B() else 0)+sum(kd(k,be_B()+j)*kd(l,be_B()+j)  for j in range(bn_B()) )
assert 0<de_B() and M_B()<=nm_B() and be_B()+bn_B()<=nm_B() and al_B(3)<=0.9999975 and sum(al_B(c)+16*er_B(c)  for c in range(3) )<=al_B(3) and all(op_B(p)==4 and vl_B(p)==nb_B(hl(an_B(p))) and all(ep_B(vs_B(p)+e)==an_B(p) and eg_B(vs_B(p)+e)==pg_B(hl(an_B(p)),e) and gc_B(pg_B(hl(an_B(p)),e))==0  for e in range(vl_B(p)) )  for p in range(M_B()) )
assert all(bs_B(c)+n0_B(c)<=nm_B() and all(op_B(bs_B(c)+j)==c  for j in range(n0_B(c)) ) and psd(n0_B(c),lambda i,j: -vv_B(4,bs_B(c)+i,c,bs_B(c)+j)-kd(i,j))  for c in range(3) )
assert psd(nm_B(),lambda k,l: MM_B(k,l))
assert -414.3909<=show(c0_B-18*de_B()-2*sum(XX_B(be_B()+j,be_B()+j)  for j in range(bn_B()) )-18*sum(kap_B(c)  for c in range(3) )-153*cu_B()-ons_B/2)
def rid_B(i0: Nat, i1: Nat, i2: Nat, i3: Nat, i4: Nat) -> Nat: ...
def Brn_B() -> Nat: ...
def Brb_B(i0: Nat) -> Nat: ...
def Bro_B(i0: Nat) -> Nat: ...
def Brs_B(i0: Nat, i1: Nat) -> Nat: ...
def Brt_B(i0: Nat, i1: Nat) -> Nat: ...
def Brl_B(i0: Nat, i1: Nat) -> Nat: ...
def Brd_B(q: Nat, i: Nat) -> Nat:
    b = Brb_B(q)
    return Brs_B(b,i)+(q-Bro_B(b))//Brt_B(b,i)%Brl_B(b,i)
@table(6,6,12,12,ln_B(14))
def r1_B(a: Nat, b: Nat, e: Nat, f: Nat, k: Nat) -> Real:
    return (ex_B(a,e)+ex_B(b,f))*(la_B(14,k)/(ex_B(a,e)+ex_B(b,f)+la_B(14,k)))
@table(11,6,6,12,12,ln_B(14))
def r2_B(j: Nat, a: Nat, b: Nat, e: Nat, f: Nat, k: Nat) -> Real:
    A = ex_B(a,e)+ex_B(b,f)+la_B(14,k)
    return lc_B(14,k)*pi**3*(1/sqrt(A))**(a+b+3)*(la_B(14,k)/A*sqrt(A))**j
def Ra0D_B(j: Nat, a: Nat, b: Nat, c: Nat, d: Nat, e: Nat, f: Nat, g: Nat, h: Nat) -> Real:
    B = ex_B(c,g)+ex_B(d,h)
    return sum(r2_B(j,a,b,e,f,k)/sqrt(B+r1_B(a,b,e,f,k))**(c+d+3+j)  for k in range(ln_B(14)) )
@table(Brn_B())
def Ra0T_B(q: Nat) -> Real:
    return Ra0D_B(Brd_B(q,0),Brd_B(q,1),Brd_B(q,2),Brd_B(q,3),Brd_B(q,4),Brd_B(q,5),Brd_B(q,6),Brd_B(q,7),Brd_B(q,8))
def Ra0_B(j: Nat, a: Nat, b: Nat, c: Nat, d: Nat, e: Nat, f: Nat, g: Nat, h: Nat) -> Real:
    bx = rid_B(j,a,b,c,d)
    qx = Bro_B(bx)+(j-Brs_B(bx,0))*Brt_B(bx,0)+(a-Brs_B(bx,1))*Brt_B(bx,1)+(b-Brs_B(bx,2))*Brt_B(bx,2)+(c-Brs_B(bx,3))*Brt_B(bx,3)+(d-Brs_B(bx,4))*Brt_B(bx,4)+(e-Brs_B(bx,5))*Brt_B(bx,5)+(f-Brs_B(bx,6))*Brt_B(bx,6)+(g-Brs_B(bx,7))*Brt_B(bx,7)+(h-Brs_B(bx,8))*Brt_B(bx,8)
    return Ra0T_B(qx) if Brd_B(qx,0)==j and Brd_B(qx,1)==a and Brd_B(qx,2)==b and Brd_B(qx,3)==c and Brd_B(qx,4)==d and Brd_B(qx,5)==e and Brd_B(qx,6)==f and Brd_B(qx,7)==g and Brd_B(qx,8)==h else Ra0D_B(j,a,b,c,d,e,f,g,h)
def Ra1D_B(j: Nat, a: Nat, b: Nat, c: Nat, d: Nat, e: Nat, f: Nat, g: Nat, h: Nat) -> Real:
    return sum(RR_B(d,h,x)*Ra0_B(j,a,b,c,d,e,f,g,x)  for x in range(nb_B(d)) )
@table(Brn_B())
def Ra1T_B(q: Nat) -> Real:
    return Ra1D_B(Brd_B(q,0),Brd_B(q,1),Brd_B(q,2),Brd_B(q,3),Brd_B(q,4),Brd_B(q,5),Brd_B(q,6),Brd_B(q,7),Brd_B(q,8))
def Ra1_B(j: Nat, a: Nat, b: Nat, c: Nat, d: Nat, e: Nat, f: Nat, g: Nat, h: Nat) -> Real:
    bx = rid_B(j,a,b,c,d)
    qx = Bro_B(bx)+(j-Brs_B(bx,0))*Brt_B(bx,0)+(a-Brs_B(bx,1))*Brt_B(bx,1)+(b-Brs_B(bx,2))*Brt_B(bx,2)+(c-Brs_B(bx,3))*Brt_B(bx,3)+(d-Brs_B(bx,4))*Brt_B(bx,4)+(e-Brs_B(bx,5))*Brt_B(bx,5)+(f-Brs_B(bx,6))*Brt_B(bx,6)+(g-Brs_B(bx,7))*Brt_B(bx,7)+(h-Brs_B(bx,8))*Brt_B(bx,8)
    return Ra1T_B(qx) if Brd_B(qx,0)==j and Brd_B(qx,1)==a and Brd_B(qx,2)==b and Brd_B(qx,3)==c and Brd_B(qx,4)==d and Brd_B(qx,5)==e and Brd_B(qx,6)==f and Brd_B(qx,7)==g and Brd_B(qx,8)==h else Ra1D_B(j,a,b,c,d,e,f,g,h)
def Ra2D_B(j: Nat, a: Nat, b: Nat, c: Nat, d: Nat, e: Nat, f: Nat, g: Nat, h: Nat) -> Real:
    return sum(RR_B(c,g,x)*Ra1_B(j,a,b,c,d,e,f,x,h)  for x in range(nb_B(c)) )
@table(Brn_B())
def Ra2T_B(q: Nat) -> Real:
    return Ra2D_B(Brd_B(q,0),Brd_B(q,1),Brd_B(q,2),Brd_B(q,3),Brd_B(q,4),Brd_B(q,5),Brd_B(q,6),Brd_B(q,7),Brd_B(q,8))
def Ra2_B(j: Nat, a: Nat, b: Nat, c: Nat, d: Nat, e: Nat, f: Nat, g: Nat, h: Nat) -> Real:
    bx = rid_B(j,a,b,c,d)
    qx = Bro_B(bx)+(j-Brs_B(bx,0))*Brt_B(bx,0)+(a-Brs_B(bx,1))*Brt_B(bx,1)+(b-Brs_B(bx,2))*Brt_B(bx,2)+(c-Brs_B(bx,3))*Brt_B(bx,3)+(d-Brs_B(bx,4))*Brt_B(bx,4)+(e-Brs_B(bx,5))*Brt_B(bx,5)+(f-Brs_B(bx,6))*Brt_B(bx,6)+(g-Brs_B(bx,7))*Brt_B(bx,7)+(h-Brs_B(bx,8))*Brt_B(bx,8)
    return Ra2T_B(qx) if Brd_B(qx,0)==j and Brd_B(qx,1)==a and Brd_B(qx,2)==b and Brd_B(qx,3)==c and Brd_B(qx,4)==d and Brd_B(qx,5)==e and Brd_B(qx,6)==f and Brd_B(qx,7)==g and Brd_B(qx,8)==h else Ra2D_B(j,a,b,c,d,e,f,g,h)
def Ra3D_B(j: Nat, a: Nat, b: Nat, c: Nat, d: Nat, e: Nat, f: Nat, g: Nat, h: Nat) -> Real:
    return sum(RR_B(b,f,x)*Ra2_B(j,a,b,c,d,e,x,g,h)  for x in range(nb_B(b)) )
@table(Brn_B())
def Ra3T_B(q: Nat) -> Real:
    return Ra3D_B(Brd_B(q,0),Brd_B(q,1),Brd_B(q,2),Brd_B(q,3),Brd_B(q,4),Brd_B(q,5),Brd_B(q,6),Brd_B(q,7),Brd_B(q,8))
def Ra3_B(j: Nat, a: Nat, b: Nat, c: Nat, d: Nat, e: Nat, f: Nat, g: Nat, h: Nat) -> Real:
    bx = rid_B(j,a,b,c,d)
    qx = Bro_B(bx)+(j-Brs_B(bx,0))*Brt_B(bx,0)+(a-Brs_B(bx,1))*Brt_B(bx,1)+(b-Brs_B(bx,2))*Brt_B(bx,2)+(c-Brs_B(bx,3))*Brt_B(bx,3)+(d-Brs_B(bx,4))*Brt_B(bx,4)+(e-Brs_B(bx,5))*Brt_B(bx,5)+(f-Brs_B(bx,6))*Brt_B(bx,6)+(g-Brs_B(bx,7))*Brt_B(bx,7)+(h-Brs_B(bx,8))*Brt_B(bx,8)
    return Ra3T_B(qx) if Brd_B(qx,0)==j and Brd_B(qx,1)==a and Brd_B(qx,2)==b and Brd_B(qx,3)==c and Brd_B(qx,4)==d and Brd_B(qx,5)==e and Brd_B(qx,6)==f and Brd_B(qx,7)==g and Brd_B(qx,8)==h else Ra3D_B(j,a,b,c,d,e,f,g,h)
def Ra4D_B(j: Nat, a: Nat, b: Nat, c: Nat, d: Nat, e: Nat, f: Nat, g: Nat, h: Nat) -> Real:
    return sum(RR_B(a,e,x)*Ra3_B(j,a,b,c,d,x,f,g,h)  for x in range(nb_B(a)) )
@table(Brn_B())
def Ra4T_B(q: Nat) -> Real:
    return Ra4D_B(Brd_B(q,0),Brd_B(q,1),Brd_B(q,2),Brd_B(q,3),Brd_B(q,4),Brd_B(q,5),Brd_B(q,6),Brd_B(q,7),Brd_B(q,8))
def Ra4_B(j: Nat, a: Nat, b: Nat, c: Nat, d: Nat, e: Nat, f: Nat, g: Nat, h: Nat) -> Real:
    bx = rid_B(j,a,b,c,d)
    qx = Bro_B(bx)+(j-Brs_B(bx,0))*Brt_B(bx,0)+(a-Brs_B(bx,1))*Brt_B(bx,1)+(b-Brs_B(bx,2))*Brt_B(bx,2)+(c-Brs_B(bx,3))*Brt_B(bx,3)+(d-Brs_B(bx,4))*Brt_B(bx,4)+(e-Brs_B(bx,5))*Brt_B(bx,5)+(f-Brs_B(bx,6))*Brt_B(bx,6)+(g-Brs_B(bx,7))*Brt_B(bx,7)+(h-Brs_B(bx,8))*Brt_B(bx,8)
    return Ra4T_B(qx) if Brd_B(qx,0)==j and Brd_B(qx,1)==a and Brd_B(qx,2)==b and Brd_B(qx,3)==c and Brd_B(qx,4)==d and Brd_B(qx,5)==e and Brd_B(qx,6)==f and Brd_B(qx,7)==g and Brd_B(qx,8)==h else Ra4D_B(j,a,b,c,d,e,f,g,h)
def Rd_B(j: Nat, p: Nat, q: Nat, r: Nat, s: Nat) -> Real:
    return Ra4_B(j,hl(an_B(p)),hl(an_B(q)),hl(an_B(r)),hl(an_B(s)),ra_B(p),ra_B(q),ra_B(r),ra_B(s))
def SS_B(p: Nat, q: Nat, r: Nat, s: Nat) -> Real:
    a = an_B(p)
    b = an_B(r)
    c = an_B(q)
    d = an_B(s)
    return sum(Ang(a,b,c,d,wi(1,a,b,c,d,i))*Rd_B(wi(1,a,b,c,d,i),p,r,q,s)  for i in range(wc(1,a,b,c,d)) )
def kc_B(u: Nat, v: Nat, i: Nat, j: Nat) -> Real:
    return bF_B(0,v,i,j) if u%3==0 else bF_B(1,v,i,j)-bF_B(2,v,i,j) if u%3==1 else -2*bF_B(2,v,i,j)
def rc_B(u: Nat, w: Nat, p: Nat, q: Nat, r: Nat, s: Nat) -> Real:
    a = hl(an_B(p))
    b = hl(an_B(q))
    c = hl(an_B(r))
    d = hl(an_B(s))
    return sum(0 if lz(a,b,c,d,u,v)==0 else Lam(a,b,c,d,w,u,v)*(Rd_B(v,p,r,q,s) if u==6 else kc_B(u,v,ix_B(sel(u,0,p,q,r,s),sel(u,1,p,q,r,s),v),ix_B(sel(u,2,p,q,r,s),sel(u,3,p,q,r,s),v)))  for v in range(21) )
@table(21,dx_B,dx_B)
def bK_B(w: Nat, i: Nat, j: Nat) -> Real:
    return sum(rc_B(u,w,ia_B(w,i),ib_B(w,i),ia_B(w,j),ib_B(w,j))  for u in range(6) ) if i<dm_B(w) and j<dm_B(w) else 0
@table(21,dx_B,dx_B)
def bZ_B(w: Nat, i: Nat, j: Nat) -> Real:
    return 1 if w==20 else rc_B(6,w,ia_B(w,i),ib_B(w,i),ia_B(w,j),ib_B(w,j)) if i<dm_B(w) and j<dm_B(w) else 0
def tK_B(p: Nat, q: Nat, r: Nat, s: Nat) -> Real:
    a = an_B(p)
    b = an_B(q)
    c = an_B(r)
    d = an_B(s)
    def tw(w: Nat) -> Real:
        return AA(a,b,c,d,w)*bK_B(w,ix_B(p,q,w),ix_B(r,s,w))
    return 0 if nz(a,b,c,d)==0 else sum(tw(wi(0,a,b,c,d,i))  for i in range(wc(0,a,b,c,d)) ) if a<36 and b<36 and c<36 and d<36 else sum(tw(w)  for w in range(21) )
def tZ_B(p: Nat, q: Nat, r: Nat, s: Nat) -> Real:
    a = an_B(p)
    b = an_B(q)
    c = an_B(r)
    d = an_B(s)
    def tw(w: Nat) -> Real:
        return AA(a,b,c,d,w)*bZ_B(w,ix_B(p,q,w),ix_B(r,s,w))
    return 0 if nz(a,b,c,d)==0 else sum(tw(wi(0,a,b,c,d,i))  for i in range(wc(0,a,b,c,d)) ) if a<36 and b<36 and c<36 and d<36 else sum(tw(w)  for w in range(21) )
def tI_B(p: Nat, q: Nat, r: Nat, s: Nat) -> Real:
    a = an_B(p)
    b = an_B(q)
    c = an_B(r)
    d = an_B(s)
    def tw(w: Nat) -> Real:
        return AA(a,b,c,d,w)*kd(ix_B(p,q,w),ix_B(r,s,w))
    return 0 if nz(a,b,c,d)==0 else sum(tw(wi(0,a,b,c,d,i))  for i in range(wc(0,a,b,c,d)) ) if a<36 and b<36 and c<36 and d<36 else sum(tw(w)  for w in range(21) )
def K0_B(p: Nat, q: Nat, r: Nat, s: Nat) -> Real:
    return tF_B(0,p,q,r,s)+tF_B(1,r,p,q,s)-tF_B(2,r,p,q,s)-2*tF_B(2,s,p,q,r)
def dK_B(p: Nat, q: Nat, r: Nat, s: Nat) -> Real:
    x = K0_B(p,q,r,s)+K0_B(q,p,s,r)
    return max(abs(x-tK_B(p,q,r,s)),abs(x-tK_B(q,p,s,r)))
def Kp_B(w: Nat, i: Nat, j: Nat) -> Real:
    return bK_B(w,i,j)+0.00000005 if i==j else bK_B(w,i,j)
def Zp_B(w: Nat, i: Nat, j: Nat) -> Real:
    return bZ_B(w,i,j)+0.00000005 if i==j else bZ_B(w,i,j)
@table(21,dx_B,dx_B)
def ZT_B(w: Nat, i: Nat, j: Nat) -> Real:
    return Zp_B(w,j,i)
@table(21,dx_B,dx_B)
def KZ_B(w: Nat, j: Nat, i: Nat) -> Real:
    return sum(bK_B(w,i,k)*ZT_B(w,j,k)  for k in range(dm_B(w)) )+0.00000005*ZT_B(w,j,i) if i<dm_B(w) and j<dm_B(w) else 0
assert M_B()<=240 and sum(nM(w)*dm_B(w)  for w in range(21) )<=M_B()*M_B() and all(ix_B(p,q,w)<dm_B(w)  for p in range(M_B())  for q in range(M_B())  for w in range(21) ) and all(nz(an_B(p),an_B(q),an_B(p),an_B(q))!=0  for p in range(M_B())  for q in range(M_B()) )
assert all(psd(dm_B(w),lambda i,j: bZ_B(w,i,j)) and psd(dm_B(w),lambda i,j: Zp_B(w,i,j)-sum(ZT_B(w,i,k)*KZ_B(w,j,k)  for k in range(dm_B(w)) ))  for w in range(21) )
assert all(nk(an_B(p),an_B(q),an_B(r),an_B(s))==0 or ((p<q or dK_B(p,q,r,s)<=0.0000000000001) and abs(SS_B(p,q,r,s)-tZ_B(p,q,r,s))<=0.0000000000001 and abs(kd(p,r)*kd(q,s)-tI_B(p,q,r,s))<=0.0000000000001)  for p in range(M_B())  for q in range(M_B())  for r in range(M_B())  for s in range(M_B()) )

# Radial sums of Gaussians
def ln_A(i0: Nat) -> Nat: ...
def la_A(i0: Nat, i1: Nat) -> Real: ...
def lc_A(i0: Nat, i1: Nat) -> Real: ...
assert all(0<=la_A(t,k)  for t in range(17)  for k in range(ln_A(t)) ) and ln_A(16)==0 and ln_A(3)==1 and la_A(3,0)==0 and lc_A(3,0)==1
def lcen_A(t: Nat) -> Nat:
    return t if t<3 else (t-4)%3
def v0_A(t: Nat, s: Real) -> Real:
    return sum(lc_A(t,k)*exp(-la_A(t,k)*s)  for k in range(ln_A(t)) )
def v1_A(t: Nat, s: Real) -> Real:
    return sum(-la_A(t,k)*lc_A(t,k)*exp(-la_A(t,k)*s)  for k in range(ln_A(t)) )
def v2_A(t: Nat, s: Real) -> Real:
    return sum(la_A(t,k)**2*abs(lc_A(t,k))*exp(-la_A(t,k)*s)  for k in range(ln_A(t)) )
def hd_A(t: Nat, g: Real, s: Real) -> Real:
    return sum(min(g*lc_A(t,k),g*lc_A(t,k)*exp(-la_A(t,k)*s))  for k in range(ln_A(t)) )
def tl_A(t: Nat, g: Real, s: Real) -> Real:
    return sum(g*lc_A(t,k) if la_A(t,k)==0 else min(g*lc_A(t,k),0)*exp(-la_A(t,k)*s)  for k in range(ln_A(t)) )
def mid_A(z: Real, e: Real, t: Nat, u: Nat, v: Nat, a: Real, b: Real) -> Real:
    return e/b**2+(z/a+v0_A(t,a**2)-v0_A(u,a**2)+v0_A(v,a**2))-abs(-z/(2*a**3)+v1_A(t,a**2)-v1_A(u,a**2)+v1_A(v,a**2))*(b**2-a**2)-(abs(z)/a**5+v2_A(t,a**2)+v2_A(u,a**2)+v2_A(v,a**2))*(b**2-a**2)**2
def head_A(z: Real, e: Real, t: Nat, u: Nat, v: Nat, b: Real) -> Real:
    return z/b+e/b**2+hd_A(t,1,b**2)+hd_A(u,-1,b**2)+hd_A(v,1,b**2)
def tail_A(z: Real, t: Nat, u: Nat, v: Nat, a: Real) -> Real:
    return min(z,0)/a+tl_A(t,1,a**2)+tl_A(u,-1,a**2)+tl_A(v,1,a**2)
def low_A(z: Real, e: Real, t: Nat, u: Nat, v: Nat, r: Real, h: Real, n: Nat, i: Nat) -> Real:
    return head_A(z,e,t,u,v,gr(r,h,1)) if i==0 else tail_A(z,t,u,v,gr(r,h,i)) if i==n else mid_A(z,e,t,u,v,gr(r,h,i),gr(r,h,i+1))
# One-body integrals
def ng_A() -> Nat: ...
def ne_A() -> Nat: ...
def gx_A(i0: Nat) -> Real: ...
def gc_A(i0: Nat) -> Nat: ...
def eg_A(i0: Nat) -> Nat: ...
def ep_A(i0: Nat) -> Nat: ...
def al_A(i0: Nat) -> Real: ...
def so_A(i0: Nat) -> Nat: ...
def no_A(i0: Nat) -> Nat: ...
def mid1_A(i0: Nat, i1: Nat, i2: Nat, i3: Nat) -> Nat: ...
def eb_A(i0: Nat) -> Nat: ...
def oid_A(i0: Nat, i1: Nat, i2: Nat, i3: Nat) -> Nat: ...
@table(ng_A())
def ga_A(e: Nat) -> Real:
    return gx_A(e) if 0<gx_A(e) else 1
@table(ng_A(),3)
def gb_A(e: Nat, k: Nat) -> Real:
    return 0 if k==0 else 2*ga_A(e)*cy(gc_A(e)) if k==1 else 2*ga_A(e)*cz(gc_A(e))
@table(ng_A())
def gk_A(e: Nat) -> Real:
    return kk(ga_A(e),gc_A(e))
@table(10,50)
def wa_A(t: Nat, k: Nat) -> Real:
    return abs(la_A(t,k))
@table(10,50)
def wy_A(t: Nat, k: Nat) -> Real:
    return 2*wa_A(t,k)*cy(lcen_A(t))
@table(10,50)
def wz_A(t: Nat, k: Nat) -> Real:
    return 2*wa_A(t,k)*cz(lcen_A(t))
@table(10,50)
def wk_A(t: Nat, k: Nat) -> Real:
    return lc_A(t,k)*kk(wa_A(t,k),lcen_A(t))
def mom0_A(s: Nat, t: Nat, e: Nat, f: Nat, i: Nat, j: Nat, k: Nat) -> Real:
    return gk_A(e)*gk_A(f)*sum(wk_A(s,u)*wk_A(t,v)*m3(wa_A(s,u)+wa_A(t,v)+(ga_A(e)+ga_A(f)),wy_A(s,u)+wy_A(t,v)+(gb_A(e,1)+gb_A(f,1)),wz_A(s,u)+wz_A(t,v)+(gb_A(e,2)+gb_A(f,2)),i,j,k)  for u in range(ln_A(s))  for v in range(ln_A(t)) )
def Bmn_A() -> Nat: ...
def Bmb_A(i0: Nat) -> Nat: ...
def Bmo_A(i0: Nat) -> Nat: ...
def Bms_A(i0: Nat, i1: Nat) -> Nat: ...
def Bmt_A(i0: Nat, i1: Nat) -> Nat: ...
def Bml_A(i0: Nat, i1: Nat) -> Nat: ...
def Bmd_A(q: Nat, i: Nat) -> Nat:
    b = Bmb_A(q)
    return Bms_A(b,i)+(q-Bmo_A(b))//Bmt_A(b,i)%Bml_A(b,i)
def qn_A() -> Nat: ...
def qb_A(i0: Nat) -> Nat: ...
def qo_A(i0: Nat) -> Nat: ...
def qh_A(i0: Nat) -> Nat: ...
@table(qn_A(),6)
def KY_A(q: Nat, i: Nat) -> Nat:
    b = qb_A(q)
    return Bms_A(b,i) if i<4 else (q-qo_A(b))//ln_A(Bms_A(b,1)) if i==4 else (q-qo_A(b))%ln_A(Bms_A(b,1))
def ya_A(q: Nat) -> Real:
    return wa_A(KY_A(q,0),KY_A(q,4))+wa_A(KY_A(q,1),KY_A(q,5))+(ga_A(KY_A(q,2))+ga_A(KY_A(q,3)))
def yb_A(q: Nat) -> Real:
    return wy_A(KY_A(q,0),KY_A(q,4))+wy_A(KY_A(q,1),KY_A(q,5))+(gb_A(KY_A(q,2),1)+gb_A(KY_A(q,3),1))
def yc_A(q: Nat) -> Real:
    return wz_A(KY_A(q,0),KY_A(q,4))+wz_A(KY_A(q,1),KY_A(q,5))+(gb_A(KY_A(q,2),2)+gb_A(KY_A(q,3),2))
@table(qn_A())
def ys_A(q: Nat) -> Real:
    return 1/(2*ya_A(q))
@table(qn_A())
def yw_A(q: Nat) -> Real:
    return wk_A(KY_A(q,0),KY_A(q,4))*wk_A(KY_A(q,1),KY_A(q,5))*m3(ya_A(q),yb_A(q),yc_A(q),0,0,0)
@table(6,qn_A())
def HX_A(n: Nat, q: Nat) -> Real:
    return yw_A(q)*hm(2*n,0,0,ys_A(q),1,0) if 2*n<=qh_A(qb_A(q)) else 0
@table(11,qn_A())
def HY_A(n: Nat, q: Nat) -> Real:
    return hm(n,0,yb_A(q)*ys_A(q),ys_A(q),1,0) if n<=qh_A(qb_A(q)) else 0
@table(11,qn_A())
def HZ_A(n: Nat, q: Nat) -> Real:
    return hm(n,0,yc_A(q)*ys_A(q),ys_A(q),1,0) if n<=qh_A(qb_A(q)) else 0
def mt_A(s: Nat, t: Nat, e: Nat, f: Nat, u: Nat, v: Nat, i: Nat, j: Nat, k: Nat, q: Nat) -> Real:
    return HX_A(i//2,q)*HY_A(j,q)*HZ_A(k,q) if KY_A(q,0)==s and KY_A(q,1)==t and KY_A(q,2)==e and KY_A(q,3)==f and KY_A(q,4)==u and KY_A(q,5)==v and 2*(i//2)==i and i<=qh_A(qb_A(q)) and j<=qh_A(qb_A(q)) and k<=qh_A(qb_A(q)) else wk_A(s,u)*wk_A(t,v)*m3(wa_A(s,u)+wa_A(t,v)+(ga_A(e)+ga_A(f)),wy_A(s,u)+wy_A(t,v)+(gb_A(e,1)+gb_A(f,1)),wz_A(s,u)+wz_A(t,v)+(gb_A(e,2)+gb_A(f,2)),i,j,k)
def mom1_A(s: Nat, t: Nat, e: Nat, f: Nat, i: Nat, j: Nat, k: Nat) -> Real:
    b = mid1_A(s,t,e,f)
    return mom0_A(s,t,e,f,i,j,k) if qh_A(b)==0 else gk_A(e)*gk_A(f)*sum(mt_A(s,t,e,f,u,v,i,j,k,qo_A(b)+u*ln_A(t)+v)  for u in range(ln_A(s))  for v in range(ln_A(t)) )
def moD_A(s: Nat, t: Nat, e: Nat, f: Nat, n: Nat) -> Real:
    return mom1_A(s,t,e,f,mx(n,0),mx(n,1),mx(n,2))
@table(Bmn_A())
def moT_A(q: Nat) -> Real:
    return moD_A(Bmd_A(q,0),Bmd_A(q,1),Bmd_A(q,2),Bmd_A(q,3),Bmd_A(q,4))
def mo_A(s: Nat, t: Nat, e: Nat, f: Nat, n: Nat) -> Real:
    bx = mid1_A(s,t,e,f)
    qx = Bmo_A(bx)+(s-Bms_A(bx,0))*Bmt_A(bx,0)+(t-Bms_A(bx,1))*Bmt_A(bx,1)+(e-Bms_A(bx,2))*Bmt_A(bx,2)+(f-Bms_A(bx,3))*Bmt_A(bx,3)+(n-Bms_A(bx,4))*Bmt_A(bx,4)
    return moT_A(qx) if Bmd_A(qx,0)==s and Bmd_A(qx,1)==t and Bmd_A(qx,2)==e and Bmd_A(qx,3)==f and Bmd_A(qx,4)==n else moD_A(s,t,e,f,n)
def mom_A(s: Nat, t: Nat, e: Nat, f: Nat, i: Nat, j: Nat, k: Nat) -> Real:
    n = rk(i,j,k)
    return 0 if i%2==1 else mo_A(min(s,t),max(s,t),min(e,f),max(e,f),n) if mx(n,0)==i and mx(n,1)==j and mx(n,2)==k else mom0_A(s,t,e,f,i,j,k)
def tn_A(u: Nat, j: Nat) -> Nat:
    return pn(ep_A(j)) if u==0 else pn(ep_A(j))*15
@table(2,ne_A(),150)
def tc_A(u: Nat, j: Nat, t: Nat) -> Real:
    return 0 if tn_A(u,j)<=t else pco(ep_A(j),t) if u==0 else -pco(ep_A(j),t//15)/2*lap(ga_A(eg_A(j)),gb_A(eg_A(j),t%15//5),px(ep_A(j),t//15,t%15//5),t%15%5)
@table(2,ne_A(),150,3)
def tp_A(u: Nat, j: Nat, t: Nat, k: Nat) -> Nat:
    return 0 if tn_A(u,j)<=t else px(ep_A(j),t,k) if u==0 else px(ep_A(j),t//15,k)+t%15%5-2 if k==t%15//5 else px(ep_A(j),t//15,k)
@table(2,ne_A(),150)
def tz_A(u: Nat, j: Nat, t: Nat) -> Nat:
    return 0 if tc_A(u,j,t)==0 else 1
def raw0_A(u: Nat, s: Nat, j: Nat, v: Nat, t: Nat, k: Nat) -> Real:
    return sum(0 if tz_A(u,j,a)==0 else tc_A(u,j,a)*sum(0 if tz_A(v,k,b)==0 else tc_A(v,k,b)*mom_A(s,t,eg_A(j),eg_A(k),tp_A(u,j,a,0)+tp_A(v,k,b,0),tp_A(u,j,a,1)+tp_A(v,k,b,1),tp_A(u,j,a,2)+tp_A(v,k,b,2))  for b in range(tn_A(v,k)) )  for a in range(tn_A(u,j)) )
def t0_A() -> Nat: ...
@table(ne_A(),ne_A())
def RT_A(j: Nat, k: Nat) -> Real:
    return raw0_A(1,3,j,1,3,k) if t0_A()<=k and k<=j else 0
@table(ne_A(),ne_A(),4)
def RW_A(j: Nat, k: Nat, s: Nat) -> Real:
    return raw0_A(1,3,j,0,s,k) if t0_A()<=j and t0_A()<=k else 0
def raw1_A(u: Nat, s: Nat, j: Nat, v: Nat, t: Nat, k: Nat) -> Real:
    return raw0_A(u,s,j,v,t,k) if j<t0_A() or k<t0_A() or u!=1 or s!=3 else RT_A(max(j,k),min(j,k)) if v==1 and t==3 else RW_A(j,k,t) if v==0 and t<4 else raw0_A(u,s,j,v,t,k)
def raw_A(u: Nat, s: Nat, j: Nat, v: Nat, t: Nat, k: Nat) -> Real:
    return raw1_A(u,s,j,v,t,k) if u==1 else raw1_A(v,t,k,u,s,j)
def oh_A(u: Nat, s: Nat, j: Nat, p: Nat, k: Nat) -> Real:
    return (0 if al_A(p)==0 else al_A(p)*raw_A(u,s,j,1,3,k))+sum(raw_A(u,s,j,0,so_A(p)+t,k)  for t in range(no_A(p)) )
def ogD_A(o: Nat, j: Nat, p: Nat, k: Nat) -> Real:
    return (0 if al_A(o)==0 else al_A(o)*oh_A(1,3,j,p,k))+sum(oh_A(0,so_A(o)+s,j,p,k)  for s in range(no_A(o)) )
def Bon_A() -> Nat: ...
def Bob_A(i0: Nat) -> Nat: ...
def Boo_A(i0: Nat) -> Nat: ...
def Bos_A(i0: Nat, i1: Nat) -> Nat: ...
def Bot_A(i0: Nat, i1: Nat) -> Nat: ...
def Bol_A(i0: Nat, i1: Nat) -> Nat: ...
def Bod_A(q: Nat, i: Nat) -> Nat:
    b = Bob_A(q)
    return Bos_A(b,i)+(q-Boo_A(b))//Bot_A(b,i)%Bol_A(b,i)
@table(Bon_A())
def ogT_A(q: Nat) -> Real:
    return ogD_A(Bod_A(q,0),Bod_A(q,1),Bod_A(q,2),Bod_A(q,3))
def og_A(o: Nat, j: Nat, p: Nat, k: Nat) -> Real:
    bx = oid_A(o,eb_A(j),p,eb_A(k))
    qx = Boo_A(bx)+(o-Bos_A(bx,0))*Bot_A(bx,0)+(j-Bos_A(bx,1))*Bot_A(bx,1)+(p-Bos_A(bx,2))*Bot_A(bx,2)+(k-Bos_A(bx,3))*Bot_A(bx,3)
    return ogT_A(qx) if Bod_A(qx,0)==o and Bod_A(qx,1)==j and Bod_A(qx,2)==p and Bod_A(qx,3)==k else ogD_A(o,j,p,k)
assert all(so_A(c)==c and no_A(c)==1  for c in range(3) ) and so_A(3)==0 and no_A(3)==3 and so_A(4)==3 and no_A(4)==1 and al_A(4)==0 and so_A(5)==4 and no_A(5)==3 and al_A(5)==0 and so_A(6)==7 and no_A(6)==3
def kap_A(i0: Nat) -> Real: ...
def er_A(i0: Nat) -> Real: ...
def cu_A() -> Real: ...
def zl_A(c: Nat) -> Real:
    return 16 if c==0 else 1 if c==1 else -3.5
def zh_A(c: Nat) -> Real:
    return 16 if c==0 else 1 if c==1 else 0
assert all(0<=0.0000001 and 0<=0.0000001+min(-zl_A(c),0)*gr(0.000000005,0.0004,1) and all(0<=kap_A(c)+low_A(-zl_A(c),0.0000001,10+c,c,4+c,0.000000005,0.0004,72000,i)  for i in range(72001) )  for c in range(3) )
assert all(0<=er_A(c) and sum(lc_A(4+c,k)/la_A(4+c,k)*exp(-1)  for k in range(ln_A(4+c)) )<=er_A(c) and all(0<la_A(4+c,k)  for k in range(ln_A(4+c)) ) and all(0<=lc_A(4+c,k)  for k in range(ln_A(4+c)) )  for c in range(3) )
assert all(0<=real(0) and 0<=real(0)+min(zh_A(c),0)*gr(0.000000005,0.0004,1) and all(0<=0+low_A(zh_A(c),real(0),7+c,16,16,0.000000005,0.0004,72000,i)  for i in range(72001) )  for c in range(3) )
assert 0<=0.00000002 and 0<=0.00000002+min(-1,0)*gr(0.000000005,0.0004,1) and all(0<=0+low_A(-1,0.00000002,15,16,16,0.000000005,0.0004,72000,i)  for i in range(72001) )
def up_A(i: Nat) -> Real:
    p = low_A(0,0,14,16,16,0.00001,0.00002,1000000,i)
    return min(p,p*(cu_A()+low_A(1,0,16,13,16,0.00001,0.00002,1000000,i))-1)
assert all(0<up_A(i)  for i in range(1000001) )
# Sturm certificates
def sL_A(i0: Nat) -> Nat: ...
def sq_A(i0: Nat, i1: Nat, i2: Nat) -> Real: ...
def sn_A(i0: Nat, i1: Nat) -> Nat: ...
def sd_A(i0: Nat, i1: Nat, i2: Nat) -> Nat: ...
def sj_A(i0: Nat, i1: Nat, i2: Nat) -> Nat: ...
def n0_A(i0: Nat) -> Nat: ...
def sp_A(c: Nat, l: Nat, i: Nat) -> Real:
    return -500 if sj_A(c,l,i)!=sj_A(c,l,i+1) else sq_A(c,l,max(i,1))
@table(15002)
def rr_A(i: Nat) -> Real:
    return gr(0.0002,0.001,i)
@table(3,15001)
def wl_A(c: Nat, i: Nat) -> Real:
    return 2/al_A(c)*low_A(0,0,c,16,16,0.0002,0.001,15000,i)
def wm_A(c: Nat, i: Nat) -> Real:
    return min(rr_A(i)**2*wl_A(c,i),rr_A(i+1)**2*wl_A(c,i))
def ric_A(a: Real, b: Real, p: Real, q: Real) -> Real:
    return min(p-p**2,q-q**2)+min(a*((q-p)/(b-a)),b*((q-p)/(b-a)))
assert all(0<al_A(c) and 0<=wl_A(c,15000) and sum((2*l+1)*sn_A(c,l)  for l in range(sL_A(c)) )<=n0_A(c) and all(0<=sL_A(c)*(real(sL_A(c))+1)+wm_A(c,i)  for i in range(15000) ) and all(sq_A(c,l,0)==0 and sq_A(c,l,15000)<=0 and all(0<=ric_A(rr_A(i),rr_A(i+1),sp_A(c,l,i),sq_A(c,l,i+1))+l*(real(l)+1)+wm_A(c,i) and (sq_A(c,l,i)<=sp_A(c,l,i) or (sj_A(c,l,i)<sn_A(c,l) and sd_A(c,l,sj_A(c,l,i))==i))  for i in range(15000) )  for l in range(sL_A(c)) )  for c in range(3) )
# Mean field
def hk_A(i0: Nat) -> Nat: ...
def nh_A() -> Nat: ...
def wn_A(k: Nat) -> Real:
    return lc_A(13,k)/ov(2*la_A(13,k),2*la_A(13,k),0)
def hb_A(c: Nat, j: Nat) -> Real:
    return 2*la_A(13,hk_A(j))*la_A(10+c,j)/(2*la_A(13,hk_A(j))-la_A(10+c,j))
def hc_A(c: Nat, j: Nat) -> Real:
    return lc_A(10+c,j)/(wn_A(hk_A(j))*ov(2*la_A(13,hk_A(j)),hb_A(c,j),0))
ons_A = show(sum(wn_A(k)*sum(kd(hk_A(j),k)*hc_A(c,j)*ov(hb_A(c,j),hb_A(d,i),(cy(c)-cy(d))**2+(cz(c)-cz(d))**2)*(kd(hk_A(i),k)*hc_A(d,i))  for c in range(3)  for j in range(nh_A())  for d in range(3)  for i in range(nh_A()) )+18*lc_A(13,k)  for k in range(ln_A(13)) ))
assert all(0<la_A(13,k) and 0<lc_A(13,k)  for k in range(ln_A(13)) ) and all(ln_A(10+c)==nh_A() and all(hk_A(j)<ln_A(13) and 0<la_A(10+c,j) and la_A(10+c,j)<2*la_A(13,hk_A(j))  for j in range(nh_A()) )  for c in range(3) )
# Orthonormalisation
def nr_A(i0: Nat) -> Nat: ...
def nb_A(i0: Nat) -> Nat: ...
def RC_A(i0: Nat, i1: Nat, i2: Nat) -> Real: ...
def pg_A(i0: Nat, i1: Nat) -> Nat: ...
def M_A() -> Nat: ...
def an_A(i0: Nat) -> Nat: ...
def ra_A(i0: Nat) -> Nat: ...
def ex_A(l: Nat, e: Nat) -> Real:
    return ga_A(pg_A(l,e))
def S0_A(t: Nat, e: Nat, f: Nat) -> Real:
    return og_A(4,e,4,f) if t==6 else sqrt(pi)**3*(1/sqrt(ex_A(t,e)+ex_A(t,f)))**(t+t+3)
@table(7,12,12)
def GM_A(t: Nat, i: Nat, j: Nat) -> Real:
    return sum(RC_A(t,i,e)*S0_A(t,e,f)*RC_A(t,j,f)  for e in range(nb_A(t))  for f in range(nb_A(t)) )
@table(13,7,12,12)
def GS_A(k: Nat, t: Nat, i: Nat, j: Nat) -> Real:
    return kd(i,j) if k==0 else GS_A(k-1,t,i,j) if i<k else GS_A(k-1,t,i,j)-sum(GS_A(k-1,t,i,a)*GM_A(t,a,b)*GS_A(k-1,t,k-1,b)  for a in range(nr_A(t))  for b in range(nr_A(t)) )/sum(GS_A(k-1,t,k-1,a)*GM_A(t,a,b)*GS_A(k-1,t,k-1,b)  for a in range(nr_A(t))  for b in range(nr_A(t)) )*GS_A(k-1,t,k-1,j)
def gn_A(k: Nat, t: Nat, i: Nat) -> Real:
    return sum(GS_A(k,t,i,a)*GM_A(t,a,b)*GS_A(k,t,i,b)  for a in range(nr_A(t))  for b in range(nr_A(t)) )
@table(7,12,nb_A(6))
def RR_A(t: Nat, i: Nat, e: Nat) -> Real:
    return sum(GS_A(nr_A(t),t,i,j)/sqrt(gn_A(nr_A(t),t,i))*RC_A(t,j,e)  for j in range(nr_A(t)) )
assert all(0<gn_A(i,t,i) and 0<gn_A(nr_A(t),t,i)  for t in range(7)  for i in range(nr_A(t)) )
assert all(an_A(p)<36 and ra_A(p)<nr_A(hl(an_A(p))) and all(p==q or an_A(p)!=an_A(q) or ra_A(p)!=ra_A(q)  for q in range(M_A()) )  for p in range(M_A()) )
# Hartree-Fock upper bound
def hg_A() -> Nat: ...
def hs_A(i0: Nat) -> Nat: ...
def hw_A(i0: Nat) -> Nat: ...
def hq_A(i0: Nat) -> Nat: ...
@table(nb_A(6),nb_A(6))
def DM_A(a: Nat, b: Nat) -> Real:
    return sum(RR_A(6,i,a)*RR_A(6,i,b)  for i in range(9) )
def hp_A(a: Nat, k: Nat) -> Nat:
    return px(ep_A(a),0,k)
def quad_A(e: Nat, f: Nat, g: Nat, h: Nat) -> Real:
    A = ga_A(e)+ga_A(f)
    B = ga_A(g)+ga_A(h)
    K = ln_A(15)
    n1 = hq_A(e)+hq_A(f)+1
    n2 = hq_A(g)+hq_A(h)+1
    @table(K)
    def ta(k: Nat) -> Real:
        return la_A(15,k)/(A+la_A(15,k))
    @table(K,3,n1)
    def U(k: Nat, x: Nat, n: Nat) -> Real:
        return hm(n,0,(gb_A(e,x)+gb_A(f,x))/(2*(A+la_A(15,k))),1/(2*(A+la_A(15,k))),1,0)
    @table(K,3,n1+n2-1)
    def V(k: Nat, x: Nat, n: Nat) -> Real:
        return hm(n,0,(gb_A(g,x)+gb_A(h,x)+(gb_A(e,x)+gb_A(f,x))*ta(k))/(2*(B+A*ta(k))),1/(2*(B+A*ta(k))),1,0)
    @table(K,3,n1,n2)
    def J(k: Nat, x: Nat, n: Nat, m: Nat) -> Real:
        return sum(ch(n,i)*ta(k)**i*U(k,x,n-i)*V(k,x,m+i)  for i in range(n+1) )
    @table(K)
    def W(k: Nat) -> Real:
        return lc_A(15,k)*m3(A+la_A(15,k),gb_A(e,1)+gb_A(f,1),gb_A(e,2)+gb_A(f,2),0,0,0)*m3(B+A*ta(k),gb_A(g,1)+gb_A(h,1)+(gb_A(e,1)+gb_A(f,1))*ta(k),gb_A(g,2)+gb_A(h,2)+(gb_A(e,2)+gb_A(f,2))*ta(k),0,0,0)
    def I(a: Nat, b: Nat, c: Nat, d: Nat) -> Real:
        return (2*DM_A(a,b)*DM_A(c,d)-DM_A(a,d)*DM_A(b,c))*sum(W(k)*(J(k,0,hp_A(a,0)+hp_A(b,0),hp_A(c,0)+hp_A(d,0))*J(k,1,hp_A(a,1)+hp_A(b,1),hp_A(c,1)+hp_A(d,1))*J(k,2,hp_A(a,2)+hp_A(b,2),hp_A(c,2)+hp_A(d,2)))  for k in range(K) )
    return gk_A(e)*gk_A(f)*gk_A(g)*gk_A(h)*sum(I(hs_A(e)+a,hs_A(f)+b,hs_A(g)+c,hs_A(h)+d)  for a in range(hw_A(e))  for b in range(hw_A(f))  for c in range(hw_A(g))  for d in range(hw_A(h)) )
def qs_A(e: Nat, f: Nat) -> Real:
    return sum(quad_A(e,f,g,h)  for g in range(hg_A())  for h in range(hg_A()) )
@table(hg_A(),hg_A())
def qT_A(e: Nat, f: Nat) -> Real:
    return qs_A(e,f) if f<=e else 0
assert nr_A(6)==9 and hs_A(0)==0 and hs_A(hg_A())==nb_A(6) and all(hs_A(e+1)==hs_A(e)+hw_A(e) and all(eg_A(hs_A(e)+a)==e  for a in range(hw_A(e)) )  for e in range(hg_A()) ) and all(pn(ep_A(a))==1 and pco(ep_A(a),0)==1  for a in range(nb_A(6)) ) and 1.0000014<=al_A(6)
assert show(2*sum(DM_A(a,b)*og_A(4,a,6,b)  for a in range(nb_A(6))  for b in range(nb_A(6)) )+sum(qT_A(max(e,f),min(e,f))  for e in range(hg_A())  for f in range(hg_A()) ))<=-404.4681
# Two-body certificate
def dmx_A() -> Nat: ...
def dm_A(i0: Nat) -> Nat: ...
def ix_A(i0: Nat, i1: Nat, i2: Nat) -> Nat: ...
def fr_A(i0: Nat, i1: Nat) -> Nat: ...
def fo_A(i0: Nat, i1: Nat) -> Nat: ...
def fa_A(i0: Nat) -> Nat: ...
def fb_A(i0: Nat) -> Nat: ...
def fe_A(i0: Nat) -> Nat: ...
def fn_A() -> Nat: ...
def fs_A(i0: Nat, i1: Nat, i2: Nat) -> Real: ...
def mm_A(i0: Nat, i1: Nat) -> Real: ...
def ia_A(i0: Nat, i1: Nat) -> Nat: ...
def ib_A(i0: Nat, i1: Nat) -> Nat: ...
dx_A = dmx_A()
@table(fn_A())
def fd_A(i: Nat) -> Real:
    return real(fa_A(i)+256*fb_A(i)+65536*fe_A(i))/2 if fa_A(i)%2==0 else -real(fa_A(i)+256*fb_A(i)+65536*fe_A(i)+1)/2
def ff_A(f: Nat, w: Nat, i: Nat, k: Nat) -> Real:
    return fd_A(fo_A(f,w)+i*fr_A(f,w)+k)
@table(21,dx_A,dx_A,3)
def bG_A(w: Nat, i: Nat, j: Nat, f: Nat) -> Real:
    return fs_A(f,w,i)*fs_A(f,w,j)*sum(fd_A(fo_A(f,w)+i*fr_A(f,w)+k)*fd_A(fo_A(f,w)+j*fr_A(f,w)+k)  for k in range(fr_A(f,w)) ) if j<=i and i<dm_A(w) else 0
def bF_A(f: Nat, w: Nat, i: Nat, j: Nat) -> Real:
    return bG_A(w,max(i,j),min(i,j),f)
def tF_A(f: Nat, p: Nat, q: Nat, r: Nat, s: Nat) -> Real:
    a = an_A(p)
    b = an_A(q)
    c = an_A(r)
    d = an_A(s)
    def tw(w: Nat) -> Real:
        return AA(a,b,c,d,w)*bF_A(f,w,ix_A(p,q,w),ix_A(r,s,w))
    return 0 if nz(a,b,c,d)==0 else sum(tw(wi(0,a,b,c,d,i))  for i in range(wc(0,a,b,c,d)) ) if a<36 and b<36 and c<36 and d<36 else sum(tw(w)  for w in range(21) )
@table(M_A(),M_A())
def mz_A(r: Nat, s: Nat) -> Nat:
    return 0 if mm_A(r,s)==0 else 1
@table(36,36,M_A())
def my_A(a: Nat, b: Nat, r: Nat) -> Nat:
    return sum(mz_A(r,s)*nz(a,b,an_A(r),an_A(s))  for s in range(M_A()) )
@table(M_A(),M_A())
def gm_A(x: Nat, y: Nat) -> Real:
    return sum(0 if my_A(an_A(x),an_A(y),r)==0 else sum(0 if mz_A(r,s)==0 else tF_A(1,x,y,r,s)*mm_A(r,s)  for s in range(M_A()) )  for r in range(M_A()) )
@table(M_A(),M_A())
def OO_A(x: Nat, y: Nat) -> Real:
    return sum(2*tF_A(0,p,x,p,y)+2*tF_A(0,x,p,y,p)-tF_A(0,p,x,y,p)-tF_A(0,x,p,p,y)-tF_A(1,p,x,p,y)-3*tF_A(2,p,x,p,y)  for p in range(M_A()) )+2*gm_A(x,y)
c0_A = show(sum(2*tF_A(0,p,q,q,p)-4*tF_A(0,p,q,p,q)-gm_A(p,q)*mm_A(p,q)  for p in range(M_A())  for q in range(M_A()) ))
# One-body certificate
def nm_A() -> Nat: ...
def vs_A(i0: Nat) -> Nat: ...
def vl_A(i0: Nat) -> Nat: ...
def vd_A(i0: Nat, i1: Nat) -> Real: ...
def op_A(i0: Nat) -> Nat: ...
def bs_A(i0: Nat) -> Nat: ...
def be_A() -> Nat: ...
def bn_A() -> Nat: ...
def La_A(i0: Nat, i1: Nat) -> Real: ...
def de_A() -> Real: ...
def vb_A(i0: Nat) -> Nat: ...
def hid_A(i0: Nat, i1: Nat, i2: Nat, i3: Nat) -> Nat: ...
def vc_A(v: Nat, j: Nat) -> Real:
    return RR_A(hl(an_A(v)),ra_A(v),j)*hn(an_A(v)) if v<M_A() else vd_A(v,j)
def ogs_A(o: Nat, j: Nat, p: Nat, k: Nat) -> Real:
    return og_A(o,j,p,k)
def hfD_A(o: Nat, j: Nat, p: Nat, v: Nat) -> Real:
    return sum(vc_A(v,k)*og_A(o,j,p,vs_A(v)+k)  for k in range(vl_A(v)) )
def Bhn_A() -> Nat: ...
def Bhb_A(i0: Nat) -> Nat: ...
def Bho_A(i0: Nat) -> Nat: ...
def Bhs_A(i0: Nat, i1: Nat) -> Nat: ...
def Bht_A(i0: Nat, i1: Nat) -> Nat: ...
def Bhl_A(i0: Nat, i1: Nat) -> Nat: ...
def Bhd_A(q: Nat, i: Nat) -> Nat:
    b = Bhb_A(q)
    return Bhs_A(b,i)+(q-Bho_A(b))//Bht_A(b,i)%Bhl_A(b,i)
@table(Bhn_A())
def hfT_A(q: Nat) -> Real:
    return hfD_A(Bhd_A(q,0),Bhd_A(q,1),Bhd_A(q,2),Bhd_A(q,3))
def hf_A(o: Nat, j: Nat, p: Nat, v: Nat) -> Real:
    bx = hid_A(o,eb_A(j),p,vb_A(v))
    qx = Bho_A(bx)+(o-Bhs_A(bx,0))*Bht_A(bx,0)+(j-Bhs_A(bx,1))*Bht_A(bx,1)+(p-Bhs_A(bx,2))*Bht_A(bx,2)+(v-Bhs_A(bx,3))*Bht_A(bx,3)
    return hfT_A(qx) if Bhd_A(qx,0)==o and Bhd_A(qx,1)==j and Bhd_A(qx,2)==p and Bhd_A(qx,3)==v else hfD_A(o,j,p,v)
def vv_A(o: Nat, u: Nat, p: Nat, v: Nat) -> Real:
    return sum(vc_A(u,j)*hf_A(o,vs_A(u)+j,p,v)  for j in range(vl_A(u)) )
@table(nm_A(),nm_A())
def XX_A(k: Nat, l: Nat) -> Real:
    return vv_A(op_A(k),k,op_A(l),l)
@table(nm_A(),nm_A())
def XA_A(k: Nat, l: Nat) -> Real:
    return vv_A(3,nm_A()+l,op_A(k),k)
@table(nm_A(),nm_A())
def XB_A(k: Nat, l: Nat) -> Real:
    return kd(l,k)-vv_A(4,nm_A()+l,op_A(k),k)
@table(nm_A(),nm_A())
def XR_A(k: Nat, l: Nat) -> Real:
    return 2*XA_A(k,l)-sum(La_A(l,i)*XX_A(k,i)  for i in range(nm_A()) )
def MM_A(k: Nat, l: Nat) -> Real:
    return 2*La_A(k,l)-vv_A(4,nm_A()+k,3,nm_A()+l)-2*vv_A(4,nm_A()+k,5,nm_A()+l)-sum(XB_A(bs_A(c)+j,k)*XB_A(bs_A(c)+j,l)  for c in range(3)  for j in range(n0_A(c)) )-1/de_A()*(vv_A(3,nm_A()+k,3,nm_A()+l)-sum(La_A(k,i)*XR_A(i,l)  for i in range(nm_A()) ))+(OO_A(k,l) if k<M_A() and l<M_A() else 0)+sum(kd(k,be_A()+j)*kd(l,be_A()+j)  for j in range(bn_A()) )
assert 0<de_A() and M_A()<=nm_A() and be_A()+bn_A()<=nm_A() and al_A(3)<=0.9999975 and sum(al_A(c)+16*er_A(c)  for c in range(3) )<=al_A(3) and all(op_A(p)==4 and vl_A(p)==nb_A(hl(an_A(p))) and all(ep_A(vs_A(p)+e)==an_A(p) and eg_A(vs_A(p)+e)==pg_A(hl(an_A(p)),e) and gc_A(pg_A(hl(an_A(p)),e))==0  for e in range(vl_A(p)) )  for p in range(M_A()) )
assert all(bs_A(c)+n0_A(c)<=nm_A() and all(op_A(bs_A(c)+j)==c  for j in range(n0_A(c)) ) and psd(n0_A(c),lambda i,j: -vv_A(4,bs_A(c)+i,c,bs_A(c)+j)-kd(i,j))  for c in range(3) )
assert psd(nm_A(),lambda k,l: MM_A(k,l))
assert -388.0250<=show(c0_A-18*de_A()-2*sum(XX_A(be_A()+j,be_A()+j)  for j in range(bn_A()) )-18*sum(kap_A(c)  for c in range(3) )-153*cu_A()-ons_A/2)
def rid_A(i0: Nat, i1: Nat, i2: Nat, i3: Nat, i4: Nat) -> Nat: ...
def Brn_A() -> Nat: ...
def Brb_A(i0: Nat) -> Nat: ...
def Bro_A(i0: Nat) -> Nat: ...
def Brs_A(i0: Nat, i1: Nat) -> Nat: ...
def Brt_A(i0: Nat, i1: Nat) -> Nat: ...
def Brl_A(i0: Nat, i1: Nat) -> Nat: ...
def Brd_A(q: Nat, i: Nat) -> Nat:
    b = Brb_A(q)
    return Brs_A(b,i)+(q-Bro_A(b))//Brt_A(b,i)%Brl_A(b,i)
@table(6,6,12,12,ln_A(14))
def r1_A(a: Nat, b: Nat, e: Nat, f: Nat, k: Nat) -> Real:
    return (ex_A(a,e)+ex_A(b,f))*(la_A(14,k)/(ex_A(a,e)+ex_A(b,f)+la_A(14,k)))
@table(11,6,6,12,12,ln_A(14))
def r2_A(j: Nat, a: Nat, b: Nat, e: Nat, f: Nat, k: Nat) -> Real:
    A = ex_A(a,e)+ex_A(b,f)+la_A(14,k)
    return lc_A(14,k)*pi**3*(1/sqrt(A))**(a+b+3)*(la_A(14,k)/A*sqrt(A))**j
def Ra0D_A(j: Nat, a: Nat, b: Nat, c: Nat, d: Nat, e: Nat, f: Nat, g: Nat, h: Nat) -> Real:
    B = ex_A(c,g)+ex_A(d,h)
    return sum(r2_A(j,a,b,e,f,k)/sqrt(B+r1_A(a,b,e,f,k))**(c+d+3+j)  for k in range(ln_A(14)) )
@table(Brn_A())
def Ra0T_A(q: Nat) -> Real:
    return Ra0D_A(Brd_A(q,0),Brd_A(q,1),Brd_A(q,2),Brd_A(q,3),Brd_A(q,4),Brd_A(q,5),Brd_A(q,6),Brd_A(q,7),Brd_A(q,8))
def Ra0_A(j: Nat, a: Nat, b: Nat, c: Nat, d: Nat, e: Nat, f: Nat, g: Nat, h: Nat) -> Real:
    bx = rid_A(j,a,b,c,d)
    qx = Bro_A(bx)+(j-Brs_A(bx,0))*Brt_A(bx,0)+(a-Brs_A(bx,1))*Brt_A(bx,1)+(b-Brs_A(bx,2))*Brt_A(bx,2)+(c-Brs_A(bx,3))*Brt_A(bx,3)+(d-Brs_A(bx,4))*Brt_A(bx,4)+(e-Brs_A(bx,5))*Brt_A(bx,5)+(f-Brs_A(bx,6))*Brt_A(bx,6)+(g-Brs_A(bx,7))*Brt_A(bx,7)+(h-Brs_A(bx,8))*Brt_A(bx,8)
    return Ra0T_A(qx) if Brd_A(qx,0)==j and Brd_A(qx,1)==a and Brd_A(qx,2)==b and Brd_A(qx,3)==c and Brd_A(qx,4)==d and Brd_A(qx,5)==e and Brd_A(qx,6)==f and Brd_A(qx,7)==g and Brd_A(qx,8)==h else Ra0D_A(j,a,b,c,d,e,f,g,h)
def Ra1D_A(j: Nat, a: Nat, b: Nat, c: Nat, d: Nat, e: Nat, f: Nat, g: Nat, h: Nat) -> Real:
    return sum(RR_A(d,h,x)*Ra0_A(j,a,b,c,d,e,f,g,x)  for x in range(nb_A(d)) )
@table(Brn_A())
def Ra1T_A(q: Nat) -> Real:
    return Ra1D_A(Brd_A(q,0),Brd_A(q,1),Brd_A(q,2),Brd_A(q,3),Brd_A(q,4),Brd_A(q,5),Brd_A(q,6),Brd_A(q,7),Brd_A(q,8))
def Ra1_A(j: Nat, a: Nat, b: Nat, c: Nat, d: Nat, e: Nat, f: Nat, g: Nat, h: Nat) -> Real:
    bx = rid_A(j,a,b,c,d)
    qx = Bro_A(bx)+(j-Brs_A(bx,0))*Brt_A(bx,0)+(a-Brs_A(bx,1))*Brt_A(bx,1)+(b-Brs_A(bx,2))*Brt_A(bx,2)+(c-Brs_A(bx,3))*Brt_A(bx,3)+(d-Brs_A(bx,4))*Brt_A(bx,4)+(e-Brs_A(bx,5))*Brt_A(bx,5)+(f-Brs_A(bx,6))*Brt_A(bx,6)+(g-Brs_A(bx,7))*Brt_A(bx,7)+(h-Brs_A(bx,8))*Brt_A(bx,8)
    return Ra1T_A(qx) if Brd_A(qx,0)==j and Brd_A(qx,1)==a and Brd_A(qx,2)==b and Brd_A(qx,3)==c and Brd_A(qx,4)==d and Brd_A(qx,5)==e and Brd_A(qx,6)==f and Brd_A(qx,7)==g and Brd_A(qx,8)==h else Ra1D_A(j,a,b,c,d,e,f,g,h)
def Ra2D_A(j: Nat, a: Nat, b: Nat, c: Nat, d: Nat, e: Nat, f: Nat, g: Nat, h: Nat) -> Real:
    return sum(RR_A(c,g,x)*Ra1_A(j,a,b,c,d,e,f,x,h)  for x in range(nb_A(c)) )
@table(Brn_A())
def Ra2T_A(q: Nat) -> Real:
    return Ra2D_A(Brd_A(q,0),Brd_A(q,1),Brd_A(q,2),Brd_A(q,3),Brd_A(q,4),Brd_A(q,5),Brd_A(q,6),Brd_A(q,7),Brd_A(q,8))
def Ra2_A(j: Nat, a: Nat, b: Nat, c: Nat, d: Nat, e: Nat, f: Nat, g: Nat, h: Nat) -> Real:
    bx = rid_A(j,a,b,c,d)
    qx = Bro_A(bx)+(j-Brs_A(bx,0))*Brt_A(bx,0)+(a-Brs_A(bx,1))*Brt_A(bx,1)+(b-Brs_A(bx,2))*Brt_A(bx,2)+(c-Brs_A(bx,3))*Brt_A(bx,3)+(d-Brs_A(bx,4))*Brt_A(bx,4)+(e-Brs_A(bx,5))*Brt_A(bx,5)+(f-Brs_A(bx,6))*Brt_A(bx,6)+(g-Brs_A(bx,7))*Brt_A(bx,7)+(h-Brs_A(bx,8))*Brt_A(bx,8)
    return Ra2T_A(qx) if Brd_A(qx,0)==j and Brd_A(qx,1)==a and Brd_A(qx,2)==b and Brd_A(qx,3)==c and Brd_A(qx,4)==d and Brd_A(qx,5)==e and Brd_A(qx,6)==f and Brd_A(qx,7)==g and Brd_A(qx,8)==h else Ra2D_A(j,a,b,c,d,e,f,g,h)
def Ra3D_A(j: Nat, a: Nat, b: Nat, c: Nat, d: Nat, e: Nat, f: Nat, g: Nat, h: Nat) -> Real:
    return sum(RR_A(b,f,x)*Ra2_A(j,a,b,c,d,e,x,g,h)  for x in range(nb_A(b)) )
@table(Brn_A())
def Ra3T_A(q: Nat) -> Real:
    return Ra3D_A(Brd_A(q,0),Brd_A(q,1),Brd_A(q,2),Brd_A(q,3),Brd_A(q,4),Brd_A(q,5),Brd_A(q,6),Brd_A(q,7),Brd_A(q,8))
def Ra3_A(j: Nat, a: Nat, b: Nat, c: Nat, d: Nat, e: Nat, f: Nat, g: Nat, h: Nat) -> Real:
    bx = rid_A(j,a,b,c,d)
    qx = Bro_A(bx)+(j-Brs_A(bx,0))*Brt_A(bx,0)+(a-Brs_A(bx,1))*Brt_A(bx,1)+(b-Brs_A(bx,2))*Brt_A(bx,2)+(c-Brs_A(bx,3))*Brt_A(bx,3)+(d-Brs_A(bx,4))*Brt_A(bx,4)+(e-Brs_A(bx,5))*Brt_A(bx,5)+(f-Brs_A(bx,6))*Brt_A(bx,6)+(g-Brs_A(bx,7))*Brt_A(bx,7)+(h-Brs_A(bx,8))*Brt_A(bx,8)
    return Ra3T_A(qx) if Brd_A(qx,0)==j and Brd_A(qx,1)==a and Brd_A(qx,2)==b and Brd_A(qx,3)==c and Brd_A(qx,4)==d and Brd_A(qx,5)==e and Brd_A(qx,6)==f and Brd_A(qx,7)==g and Brd_A(qx,8)==h else Ra3D_A(j,a,b,c,d,e,f,g,h)
def Ra4D_A(j: Nat, a: Nat, b: Nat, c: Nat, d: Nat, e: Nat, f: Nat, g: Nat, h: Nat) -> Real:
    return sum(RR_A(a,e,x)*Ra3_A(j,a,b,c,d,x,f,g,h)  for x in range(nb_A(a)) )
@table(Brn_A())
def Ra4T_A(q: Nat) -> Real:
    return Ra4D_A(Brd_A(q,0),Brd_A(q,1),Brd_A(q,2),Brd_A(q,3),Brd_A(q,4),Brd_A(q,5),Brd_A(q,6),Brd_A(q,7),Brd_A(q,8))
def Ra4_A(j: Nat, a: Nat, b: Nat, c: Nat, d: Nat, e: Nat, f: Nat, g: Nat, h: Nat) -> Real:
    bx = rid_A(j,a,b,c,d)
    qx = Bro_A(bx)+(j-Brs_A(bx,0))*Brt_A(bx,0)+(a-Brs_A(bx,1))*Brt_A(bx,1)+(b-Brs_A(bx,2))*Brt_A(bx,2)+(c-Brs_A(bx,3))*Brt_A(bx,3)+(d-Brs_A(bx,4))*Brt_A(bx,4)+(e-Brs_A(bx,5))*Brt_A(bx,5)+(f-Brs_A(bx,6))*Brt_A(bx,6)+(g-Brs_A(bx,7))*Brt_A(bx,7)+(h-Brs_A(bx,8))*Brt_A(bx,8)
    return Ra4T_A(qx) if Brd_A(qx,0)==j and Brd_A(qx,1)==a and Brd_A(qx,2)==b and Brd_A(qx,3)==c and Brd_A(qx,4)==d and Brd_A(qx,5)==e and Brd_A(qx,6)==f and Brd_A(qx,7)==g and Brd_A(qx,8)==h else Ra4D_A(j,a,b,c,d,e,f,g,h)
def Rd_A(j: Nat, p: Nat, q: Nat, r: Nat, s: Nat) -> Real:
    return Ra4_A(j,hl(an_A(p)),hl(an_A(q)),hl(an_A(r)),hl(an_A(s)),ra_A(p),ra_A(q),ra_A(r),ra_A(s))
def SS_A(p: Nat, q: Nat, r: Nat, s: Nat) -> Real:
    a = an_A(p)
    b = an_A(r)
    c = an_A(q)
    d = an_A(s)
    return sum(Ang(a,b,c,d,wi(1,a,b,c,d,i))*Rd_A(wi(1,a,b,c,d,i),p,r,q,s)  for i in range(wc(1,a,b,c,d)) )
def kc_A(u: Nat, v: Nat, i: Nat, j: Nat) -> Real:
    return bF_A(0,v,i,j) if u%3==0 else bF_A(1,v,i,j)-bF_A(2,v,i,j) if u%3==1 else -2*bF_A(2,v,i,j)
def rc_A(u: Nat, w: Nat, p: Nat, q: Nat, r: Nat, s: Nat) -> Real:
    a = hl(an_A(p))
    b = hl(an_A(q))
    c = hl(an_A(r))
    d = hl(an_A(s))
    return sum(0 if lz(a,b,c,d,u,v)==0 else Lam(a,b,c,d,w,u,v)*(Rd_A(v,p,r,q,s) if u==6 else kc_A(u,v,ix_A(sel(u,0,p,q,r,s),sel(u,1,p,q,r,s),v),ix_A(sel(u,2,p,q,r,s),sel(u,3,p,q,r,s),v)))  for v in range(21) )
@table(21,dx_A,dx_A)
def bK_A(w: Nat, i: Nat, j: Nat) -> Real:
    return sum(rc_A(u,w,ia_A(w,i),ib_A(w,i),ia_A(w,j),ib_A(w,j))  for u in range(6) ) if i<dm_A(w) and j<dm_A(w) else 0
@table(21,dx_A,dx_A)
def bZ_A(w: Nat, i: Nat, j: Nat) -> Real:
    return 1 if w==20 else rc_A(6,w,ia_A(w,i),ib_A(w,i),ia_A(w,j),ib_A(w,j)) if i<dm_A(w) and j<dm_A(w) else 0
def tK_A(p: Nat, q: Nat, r: Nat, s: Nat) -> Real:
    a = an_A(p)
    b = an_A(q)
    c = an_A(r)
    d = an_A(s)
    def tw(w: Nat) -> Real:
        return AA(a,b,c,d,w)*bK_A(w,ix_A(p,q,w),ix_A(r,s,w))
    return 0 if nz(a,b,c,d)==0 else sum(tw(wi(0,a,b,c,d,i))  for i in range(wc(0,a,b,c,d)) ) if a<36 and b<36 and c<36 and d<36 else sum(tw(w)  for w in range(21) )
def tZ_A(p: Nat, q: Nat, r: Nat, s: Nat) -> Real:
    a = an_A(p)
    b = an_A(q)
    c = an_A(r)
    d = an_A(s)
    def tw(w: Nat) -> Real:
        return AA(a,b,c,d,w)*bZ_A(w,ix_A(p,q,w),ix_A(r,s,w))
    return 0 if nz(a,b,c,d)==0 else sum(tw(wi(0,a,b,c,d,i))  for i in range(wc(0,a,b,c,d)) ) if a<36 and b<36 and c<36 and d<36 else sum(tw(w)  for w in range(21) )
def tI_A(p: Nat, q: Nat, r: Nat, s: Nat) -> Real:
    a = an_A(p)
    b = an_A(q)
    c = an_A(r)
    d = an_A(s)
    def tw(w: Nat) -> Real:
        return AA(a,b,c,d,w)*kd(ix_A(p,q,w),ix_A(r,s,w))
    return 0 if nz(a,b,c,d)==0 else sum(tw(wi(0,a,b,c,d,i))  for i in range(wc(0,a,b,c,d)) ) if a<36 and b<36 and c<36 and d<36 else sum(tw(w)  for w in range(21) )
def K0_A(p: Nat, q: Nat, r: Nat, s: Nat) -> Real:
    return tF_A(0,p,q,r,s)+tF_A(1,r,p,q,s)-tF_A(2,r,p,q,s)-2*tF_A(2,s,p,q,r)
def dK_A(p: Nat, q: Nat, r: Nat, s: Nat) -> Real:
    x = K0_A(p,q,r,s)+K0_A(q,p,s,r)
    return max(abs(x-tK_A(p,q,r,s)),abs(x-tK_A(q,p,s,r)))
def Kp_A(w: Nat, i: Nat, j: Nat) -> Real:
    return bK_A(w,i,j)+0.00000005 if i==j else bK_A(w,i,j)
def Zp_A(w: Nat, i: Nat, j: Nat) -> Real:
    return bZ_A(w,i,j)+0.00000005 if i==j else bZ_A(w,i,j)
@table(21,dx_A,dx_A)
def ZT_A(w: Nat, i: Nat, j: Nat) -> Real:
    return Zp_A(w,j,i)
@table(21,dx_A,dx_A)
def KZ_A(w: Nat, j: Nat, i: Nat) -> Real:
    return sum(bK_A(w,i,k)*ZT_A(w,j,k)  for k in range(dm_A(w)) )+0.00000005*ZT_A(w,j,i) if i<dm_A(w) and j<dm_A(w) else 0
assert M_A()<=240 and sum(nM(w)*dm_A(w)  for w in range(21) )<=M_A()*M_A() and all(ix_A(p,q,w)<dm_A(w)  for p in range(M_A())  for q in range(M_A())  for w in range(21) ) and all(nz(an_A(p),an_A(q),an_A(p),an_A(q))!=0  for p in range(M_A())  for q in range(M_A()) )
assert all(psd(dm_A(w),lambda i,j: bZ_A(w,i,j)) and psd(dm_A(w),lambda i,j: Zp_A(w,i,j)-sum(ZT_A(w,i,k)*KZ_A(w,j,k)  for k in range(dm_A(w)) ))  for w in range(21) )
assert all(nk(an_A(p),an_A(q),an_A(r),an_A(s))==0 or ((p<q or dK_A(p,q,r,s)<=0.0000000000001) and abs(SS_A(p,q,r,s)-tZ_A(p,q,r,s))<=0.0000000000001 and abs(kd(p,r)*kd(q,s)-tI_A(p,q,r,s))<=0.0000000000001)  for p in range(M_A())  for q in range(M_A())  for r in range(M_A())  for s in range(M_A()) )
```

The certificate's arrays, by value or by size: pn: 88; pco: 88 × 20; px: 88 × 20 × 3; mx: 372 × 3; rk: 15 × 15 × 15; hl = [0, 1, 1, 1, 2, 2, 2, 2, 2, 3, 3, 3, 3, 3, 3, 3, 4, 4, 4, 4, 4, 4, 4, 4, 4, 5, 5, 5, 5, 5, 5, 5, 5, 5, 5, 5]; pmt = [[0, 1, 2, 3], [2, 0, 1, 3], [3, 0, 1, 2], [1, 0, 3, 2], [3, 1, 0, 2], [2, 1, 0, 3]]; Chi: 21 × 36 × 36 × 21; Clo: 21 × 36 × 36 × 21; nM = [1, 3, 3, 5, 5, 7, 7, 9, 9, 11, 11, 13, 13, 15, 15, 17, 17, 19, 19, 21, 0]; ok: 21 × 6 × 6; ln_B = [31, 15, 15, 1, 9, 12, 12, 45, 45, 45, 28, 28, 28, 7, 30, 30, 0]; la_B: 17 × 50; lc_B: 17 × 50; ng_B = 151; ne_B = 1369; gx_B: 151; gc_B: 151; eg_B: 1369; ep_B: 1369; al_B = [0.7446707401407474, 0.1, 0.1, 0.999997, 0.0, 0.0, 1.000002]; so_B = [0, 1, 2, 0, 3, 4, 7]; no_B = [1, 1, 1, 3, 1, 3, 3]; mid1_B: 10 × 10 × 151 × 151; eb_B: 1369; oid_B: 7 × 5 × 7 × 5; Bmn_B = 2721790; Bmb_B: 2721790; Bmo_B: 58624; Bms_B: 58624 × 5; Bmt_B: 58624 × 5; Bml_B: 58624 × 5; qn_B = 5783764; qb_B: 5783764; qo_B: 58624; qh_B: 58624; t0_B = 309; Bon_B = 11418606; Bob_B: 11418606; Boo_B: 99; Bos_B: 99 × 4; Bot_B: 99 × 4; Bol_B: 99 × 4; kap_B = [0.08, 0.015, 0.015]; er_B = [0.0011669337080898018, 0.001142447516556727, 0.00114244751655676]; cu_B = 0.002; sL_B = [5, 4, 4]; sq_B: 3 × 5 × 15001; sn_B = [[6, 5, 4, 2, 1], [3, 2, 1, 0, 0], [3, 2, 1, 0, 0]]; sd_B: 3 × 5 × 20; sj_B: 3 × 5 × 15001; n0_B = [64, 14, 14]; hk_B = [0, 0, 0, 0, 1, 1, 1, 1, 2, 2, 2, 2, 3, 3, 3, 3, 4, 4, 4, 4, 5, 5, 5, 5, 6, 6, 6, 6]; nh_B = 28; nr_B = [12, 10, 9, 7, 6, 4, 9]; nb_B = [12, 10, 9, 7, 6, 4, 75]; RC_B: 7 × 12 × 75; pg_B: 6 × 12; M_B = 234; an_B: 234; ra_B: 234; hg_B = 24; hs_B = [0, 4, 14, 24, 28, 32, 36, 40, 44, 48, 52, 56, 57, 58, 59, 60, 61, 62, 66, 67, 68, 69, 73, 74, 75]; hw_B = [4, 10, 10, 4, 4, 4, 4, 4, 4, 4, 4, 1, 1, 1, 1, 1, 1, 4, 1, 1, 1, 4, 1, 1]; hq_B = [1, 2, 2, 1, 1, 1, 1, 1, 1, 1, 1, 0, 0, 0, 0, 0, 0, 1, 0, 0, 0, 1, 0, 0]; dmx_B = 802; dm_B = [426, 282, 678, 802, 438, 486, 798, 710, 450, 345, 546, 345, 204, 108, 204, 108, 48, 16, 48, 16, 1]; ix_B: 234 × 234 × 21; fr_B: 3 × 21; fo_B: 3 × 21; fa_B: 3979031; fb_B: 3979031; fe_B: 3979031; fn_B = 3979031; fs_B: 3 × 21 × 802; mm_B: 234 × 234; ia_B: 21 × 802; ib_B: 21 × 802; nm_B = 337; vs_B: 674; ….

The calls to `show` printed:

```text
[119.8724721640360448105744 +/- 2.49e-24]
[-411.6467742329351948358353 +/- 3.44e-23]
[-348.9945570673974402533017 +/- 7.63e-24]
[-414.3908080793950356014272 +/- 3.30e-23]
[65.74757286358616574517263 +/- 1.25e-24]
[-404.4681890490476804123854 +/- 2.21e-23]
[-349.6157944498799831106935 +/- 2.55e-23]
[-388.0249087894139163419734 +/- 1.83e-23]
```

## Proof

Comments that start with `-->` or `/->` are Lean's own output: what is new in the first goal and its hypotheses before the next tactic, apart from very long entries. In them, … is a subterm that hasn't changed since that goal or hypothesis was last shown.

```lean
section
open MeasureTheory Finset
noncomputable section
section IP
variable {α ι κ : Type*} [MeasureSpace α] {f g h : α → ℝ}
abbrev Sq (f : α → ℝ) := MemLp f 2 volume
def ip (f g : α → ℝ) : ℝ := ∫ x, f x * g x
lemma sqi (hf : Sq f) (hg : Sq g) : Integrable fun x => f x * g x := hf.integrable_mul hg
lemma ip_comm (f g : α → ℝ) : ip f g = ip g f := by simp [ip, mul_comm]
lemma ip_nn (f : α → ℝ) : 0 ≤ ip f f := integral_nonneg fun _ => mul_self_nonneg _
lemma ip_add (hf : Sq f) (hg : Sq g) (hh : Sq h) : ip (f+g) h = ip f h + ip g h := by
  simp only [ip, Pi.add_apply, add_mul]; /-> ⊢ ∫ (x : α), f x * h x + g x * h x = (∫ (x : α), f x * h x) + ∫ (x : α), g x * h x -/ exact integral_add (sqi hf hh) (sqi hg hh)
lemma ip_sub (hf : Sq f) (hg : Sq g) (hh : Sq h) : ip (f-g) h = ip f h - ip g h := by
  simp only [ip, Pi.sub_apply, sub_mul]; /-> ⊢ ∫ (x : α), f x * h x - g x * h x = (∫ (x : α), f x * h x) - ∫ (x : α), g x * h x -/ exact integral_sub (sqi hf hh) (sqi hg hh)
lemma ip_smul (c : ℝ) : ip (c • f) h = c * ip f h := by simp [ip, mul_assoc, integral_const_mul]
lemma ip_add' (hf : Sq f) (hg : Sq g) (hh : Sq h) : ip h (f+g) = ip h f + ip h g := by
  simp only [ip_comm h, ip_add hf hg hh]
lemma ip_sub' (hf : Sq f) (hg : Sq g) (hh : Sq h) : ip h (f-g) = ip h f - ip h g := by
  simp only [ip_comm h, ip_sub hf hg hh]
lemma ip_smul' (c : ℝ) : ip h (c • f) = c * ip h f := by simp only [ip_comm h, ip_smul]
lemma ip_sub2 {k : α → ℝ} (hf : Sq f) (hg : Sq g) (hh : Sq h) (hk : Sq k) :
    ip (f-g) (h-k) = ip f h - ip f k - ip g h + ip g k := by
  rw [ip_sub hf hg (hh.sub hk), ip_sub' hh hk hf, ip_sub' hh hk hg]; /-> ⊢ ip f h - ip f k - (ip g h - ip g k) = ip f h - ip f k - ip g h + ip g k -/ ring
variable {s : Finset ι} {F : ι → α → ℝ} {c : ι → ℝ}
lemma sq_lc (hF : ∀ i, Sq (F i)) : Sq (∑ i ∈ s, c i • F i) :=
  memLp_finsetSum' _ fun i _ => (hF i).const_smul _
lemma int_lc (hF : ∀ i, Integrable (F i)) : ∫ x, ∑ i ∈ s, c i * F i x = ∑ i ∈ s, c i * ∫ x, F i x := by
  rw [integral_finsetSum _ fun i _ => (hF i).const_mul _]; /-> ⊢ ∑ i ∈ s, ∫ (a : α), c i * F i a = ∑ i ∈ s, c i * ∫ (x : α), F i x -/ simp only [integral_const_mul]
lemma isum (hF : ∀ i, Integrable (F i)) : Integrable fun x => ∑ i ∈ s, F i x := integrable_finsetSum _ fun i _ => hF i
lemma int_sum (hF : ∀ i, Integrable (F i)) : ∫ x, ∑ i ∈ s, F i x = ∑ i ∈ s, ∫ x, F i x := integral_finsetSum _ fun i _ => hF i
lemma ip_lc (hF : ∀ i, Sq (F i)) (hh : Sq h) : ip (∑ i ∈ s, c i • F i) h = ∑ i ∈ s, c i * ip (F i) h := by
  simp only [ip, Finset.sum_apply, Pi.smul_apply, smul_eq_mul, sum_mul, mul_assoc]
  --> ⊢ ∫ (x : α), ∑ x_1 ∈ s, c x_1 * (F x_1 x * h x) = ∑ i ∈ s, c i * ∫ (x : α), F i x * h x
  exact int_lc fun i => sqi (hF i) hh
lemma ip_lc' (hF : ∀ i, Sq (F i)) (hh : Sq h) : ip h (∑ i ∈ s, c i • F i) = ∑ i ∈ s, c i * ip h (F i) := by
  simp only [ip_comm h, ip_lc hF hh]
def QF (s : Finset ι) (G : ι → ι → ℝ) (t : ι → ℝ) := ∑ i ∈ s, ∑ j ∈ s, t i * G i j * t j
def PS (s : Finset ι) (G : ι → ι → ℝ) := ∀ t, 0 ≤ QF s G t
macro "sc" : tactic => `(tactic| repeat' refine Finset.sum_congr rfl fun _ _ => ?_)
lemma ip_qf {G : ι → α → ℝ} (hF : ∀ i, Sq (F i)) (hG : ∀ i, Sq (G i)) :
    ip (∑ i ∈ s, c i • F i) (∑ i ∈ s, c i • G i) = QF s (fun i j => ip (F i) (G j)) c := by
  rw [ip_lc hF (sq_lc hG)]; simp only [ip_lc' hG (hF _), QF, mul_sum]; sc; /-> x✝³ : ι;  x✝² : x✝³ ∈ s;  x✝¹ : ι;  x✝ : x✝¹ ∈ s  ⊢ c x✝³ * (c x✝¹ * ip (F x✝³) (G x✝¹)) = c x✝³ * ip (F x✝³) (G x✝¹) * c x✝¹ -/ ring
lemma ps_ip (hF : ∀ i, Sq (F i)) : PS s fun i j => ip (F i) (F j) := fun t => by
  --> ⊢ 0 ≤ QF s (fun i j => ip (F i) (F j)) t
  rw [← ip_qf hF hF]; /-> ⊢ 0 ≤ ip (∑ i ∈ s, t i • F i) (∑ i ∈ s, t i • F i) -/ exact ip_nn _
variable {A B : ι → ι → ℝ}
lemma QF_add : QF s (fun i j => A i j + B i j) c = QF s A c + QF s B c := by simp [QF, mul_add, add_mul, sum_add_distrib]
lemma QF_sub : QF s (fun i j => A i j - B i j) c = QF s A c - QF s B c := by simp [QF, mul_sub, sub_mul]
lemma QF_mul (a : ℝ) : QF s (fun i j => a * A i j) c = a * QF s A c := by simp only [QF, mul_sum]; sc; /-> x✝³ : ι;  x✝² : x✝³ ∈ s;  x✝¹ : ι;  x✝ : x✝¹ ∈ s  ⊢ c x✝³ * (a * A x✝³ x✝¹) * c x✝¹ = a * (c x✝³ * A x✝³ x✝¹ * c x✝¹) -/ ring
lemma QF_congr (h : ∀ i ∈ s, ∀ j ∈ s, A i j = B i j) : QF s A c = QF s B c :=
  sum_congr rfl fun i hi => sum_congr rfl fun j hj => by rw [h i hi j hj]
lemma QF_sum (t : Finset κ) (A : κ → ι → ι → ℝ) : QF s (fun i j => ∑ k ∈ t, A k i j) c = ∑ k ∈ t, QF s (A k) c := by
  simp only [QF, mul_sum, sum_mul]; rw [sum_comm (s := t)]; exact sum_congr rfl fun _ _ => sum_comm
lemma QF_one (u v : ι → ℝ) : QF s (fun i j => u i * v j) c = (∑ i ∈ s, c i * u i) * ∑ i ∈ s, c i * v i := by
  rw [sum_mul_sum]; unfold QF; sc; ring
def dl [DecidableEq ι] (i j : ι) : ℝ := if i = j then 1 else 0
lemma dl_comm [DecidableEq ι] (i j : ι) : dl i j = dl j i := by simp [dl, eq_comm]
lemma QF_dl [DecidableEq ι] : QF s dl c = ∑ i ∈ s, c i ^ 2 := sum_congr rfl fun i hi => by simp [dl, hi, sq]
lemma PS.add (a : PS s A) (b : PS s B) : PS s fun i j => A i j + B i j := fun t => by rw [QF_add]; /-> ⊢ 0 ≤ QF s A t + QF s B t -/ exact add_nonneg (a t) (b t)
lemma PS.mul (a : PS s A) {k : ℝ} (b : 0 ≤ k) : PS s fun i j => k * A i j := fun t => by rw [QF_mul]; /-> ⊢ 0 ≤ k * QF s A t -/ exact mul_nonneg b (a t)
lemma PS.congr (a : PS s A) (h : ∀ i ∈ s, ∀ j ∈ s, A i j = B i j) : PS s B := fun t => QF_congr h ▸ a t
/-- the integral of `f` exists and is `v` -/
def HI (f : α → ℝ) (v : ℝ) := Integrable f ∧ ∫ x, f x = v
lemma hi (h : Integrable f) : HI f (∫ x, f x) := ⟨h, rfl⟩
lemma hip (hf : Sq f) (hg : Sq g) : HI (fun x => f x * g x) (ip f g) := hi (sqi hf hg)
variable {u v : ℝ}
lemma HI.add (a : HI f u) (b : HI g v) : HI (fun x => f x + g x) (u+v) := ⟨a.1.add b.1, by rw [integral_add a.1 b.1, a.2, b.2]⟩
lemma HI.sub (a : HI f u) (b : HI g v) : HI (fun x => f x - g x) (u-v) := ⟨a.1.sub b.1, by rw [integral_sub a.1 b.1, a.2, b.2]⟩
lemma HI.mul (a : HI f u) (k : ℝ) : HI (fun x => k * f x) (k*u) := ⟨a.1.const_mul _, by rw [integral_const_mul, a.2]⟩
lemma HI.sum' (s : Finset ι) (a : ∀ i ∈ s, HI (F i) (c i)) : HI (fun x => ∑ i ∈ s, F i x) (∑ i ∈ s, c i) :=
  ⟨integrable_finsetSum _ fun i h => (a i h).1, by rw [integral_finsetSum _ fun i h => (a i h).1]; /-> ⊢ ∑ i ∈ s, ∫ (a : α), F i a = ∑ i ∈ s, c i -/ exact sum_congr rfl fun i h => (a i h).2⟩
lemma HI.sum (s : Finset ι) (a : ∀ i, HI (F i) (c i)) : HI (fun x => ∑ i ∈ s, F i x) (∑ i ∈ s, c i) := HI.sum' s fun i _ => a i
lemma HI.ale (a : HI f u) (b : HI g v) (h : ∀ᵐ x, f x ≤ g x) : u ≤ v := a.2 ▸ b.2 ▸ integral_mono_ae a.1 b.1 h
lemma HI.le (a : HI f u) (b : HI g v) (h : ∀ x, f x ≤ g x) : u ≤ v := a.ale b (.of_forall h)
lemma HI.nn (a : HI f u) (h : ∀ x, 0 ≤ f x) : 0 ≤ u := a.2 ▸ integral_nonneg h
lemma HI.cg (a : HI f u) (h : ∀ x, g x = f x) (e : v = u) : HI g v := by rwa [funext h, e]
lemma HI.eq (a : HI f u) (h : ∀ x, g x = f x) : ∫ x, g x = u := (a.cg h rfl).2
def BC [TopologicalSpace α] (V : α → ℝ) := Continuous V ∧ ∃ C, ∀ x, |V x| ≤ C
variable [TopologicalSpace α] {V W : α → ℝ}
lemma BC.const (c : ℝ) : BC fun _ : α => c := ⟨continuous_const, |c|, fun _ => le_rfl⟩
lemma BC.add (a : BC V) (b : BC W) : BC fun x => V x + W x := …  -- left out, as it's much like another proof
lemma BC.mul (a : BC V) (b : BC W) : BC fun x => V x * W x := …  -- left out, as it's much like another proof
lemma BC.sum (a : ∀ i, BC (F i)) : BC fun x => ∑ i ∈ s, F i x := by
  classical
  induction s using Finset.induction with
  --> ⊢ BC fun x => ∑ i ∈ ∅, F i x
  | empty => simpa using BC.const 0
  --> i : ι;  h : i ∉ s;  ih : BC fun x => ∑ i ∈ s, F i x  ⊢ BC fun x => ∑ i ∈ insert i s, F i x
  | insert i s h ih => simpa only [sum_insert h] using (a i).add ih
lemma BC.comp {β} [TopologicalSpace β] (a : BC V) {f : β → α} (h : Continuous f) : BC fun x => V (f x) :=
  ⟨a.1.comp h, a.2.imp fun _ h _ => h _⟩
variable [OpensMeasurableSpace α]
lemma BC.sq (a : BC V) (hf : Sq f) : Sq fun x => V x * f x := by
  obtain ⟨a,C,h⟩ := a
  --> a : Continuous V;  C : ℝ;  h : ∀ (x : α), |V x| ≤ C
  exact hf.of_le_mul (c := C) (a.aestronglyMeasurable.mul hf.1) (.of_forall fun x => by rw [norm_mul]; gcongr; /-> x : α  ⊢ ‖V x‖ ≤ C -/ exact h x)
lemma BC.int (a : BC V) (hf : Integrable f) : Integrable fun x => V x * f x := by
  obtain ⟨a,C,h⟩ := a
  --> a : Continuous V;  C : ℝ;  h : ∀ (x : α), |V x| ≤ C
  exact hf.bdd_mul a.aestronglyMeasurable (.of_forall h)
def pot (V f : α → ℝ) := ∫ x, V x * f x ^ 2
lemma hpot (a : BC V) (hf : Sq f) : HI (fun x => V x * f x ^ 2) (pot V f) := hi (a.int hf.integrable_sq)
end IP

def ee (k : Fin 3) : Space := EuclideanSpace.single k 1
lemma ee_ap (k j) : ee k j = if j = k then 1 else 0 := by simp [ee]
lemma nsq (x : Space) : ‖x‖^2 = x 0^2 + x 1^2 + x 2^2 := by simp [EuclideanSpace.norm_sq_eq, Fin.sum_univ_three]
section Der
variable {E : Type*} [NormedAddCommGroup E] [NormedSpace ℝ E] {f g : E → ℝ}
abbrev Sm (f : E → ℝ) := ContDiff ℝ (⊤ : ℕ∞) f
def D (v : E) (f : E → ℝ) (x : E) := fderiv ℝ f x v
lemma smd (h : Sm f) : Differentiable ℝ f := h.differentiable (by simp)
lemma smc (h : Sm f) (v) : Continuous (D v f) := (h.continuous_fderiv (by simp)).clm_apply continuous_const
lemma hD (h : Sm f) (v x) : HasDerivAt (fun t : ℝ => f (x + t • v)) (D v f x) 0 := (smd h x).hasFDerivAt.hasLineDerivAt v
lemma D_eq (h : Sm f) {v x d} (e : HasDerivAt (fun t : ℝ => f (x + t • v)) d 0) : D v f x = d := (hD h v x).unique e
lemma D_add (a : Sm f) (b : Sm g) (v) : D v (f+g) = D v f + D v g := funext fun x => D_eq (a.add b) ((hD a v x).add (hD b v x))
lemma D_sub (a : Sm f) (b : Sm g) (v) : D v (f-g) = D v f - D v g := funext fun x => D_eq (a.sub b) ((hD a v x).sub (hD b v x))
lemma D_smul (a : Sm f) (c : ℝ) (v) : D v (c • f) = c • D v f := funext fun x => D_eq (a.const_smul c) ((hD a v x).const_mul c)
lemma D_mul (a : Sm f) (b : Sm g) (v x) : D v (fun x => f x * g x) x = D v f x * g x + f x * D v g x :=
  D_eq (a.mul b) (by simpa using (hD a v x).fun_mul (hD b v x))
lemma D_zero (v : E) : D v 0 = 0 := by ext; /-> ⊢ D v 0 x✝ = 0 x✝ -/ simp [D]
lemma sm_lc {ι} {s : Finset ι} {F : ι → E → ℝ} {c : ι → ℝ} (h : ∀ i, Sm (F i)) : Sm (∑ i ∈ s, c i • F i) := by
  rw [Finset.sum_fn]; /-> ⊢ Sm fun a => ∑ c_1 ∈ s, (c c_1 • F c_1) a -/ exact ContDiff.sum fun i _ => (h i).const_smul (c i)
lemma D_lc {ι} {s : Finset ι} {F : ι → E → ℝ} {c : ι → ℝ} (h : ∀ i, Sm (F i)) (v) : D v (∑ i ∈ s, c i • F i) = ∑ i ∈ s, c i • D v (F i) :=
  funext fun x => D_eq (sm_lc h) (by simpa using HasDerivAt.fun_sum (u := s) fun i _ => (hD (h i) v x).const_mul (c i))
variable [MeasureSpace E] [BorelSpace E] [FiniteDimensional ℝ E] [(volume : Measure E).IsAddHaarMeasure]
lemma ibp (a : Sm f) (b : Sm g) {v} (h1 : Sq f) (h2 : Sq g) (h3 : Sq (D v f)) (h4 : Sq (D v g)) : ip f (D v g) = - ip (D v f) g :=
  integral_mul_fderiv_eq_neg_fderiv_mul_of_integrable (sqi h3 h2) (sqi h1 h4) (sqi h1 h2) (fun x _ => smd a x) (fun x _ => smd b x)
lemma ricc (a : Sm f) (b : Sm g) {v} (h1 : Sq f) (h3 : Sq (D v f)) (c : BC g) (d : BC (D v g)) :
    pot (D v g) f - pot (fun x => g x * g x) f ≤ ip (D v f) (D v f) := by
  have e : Sq (D v fun x => g x * f x) := by rw [funext (D_mul b a v)]; /-> ⊢ Sq fun x => D v g x * f x + g x * D v f x -/ exact (d.sq h1).add (c.sq h3)
  have := ibp a (b.mul a) h1 (c.sq h1) h3 e
  --> this : ip f (D v fun x => g x * f x) = -ip (D v f) fun x => g x * f x
  have := ((hpot d h1).sub (hpot (c.mul c) h1)).le (((hip h3 h3).add (hip h1 e)).add (hip h3 (c.sq h1))) fun x => by
    --> x : E
    --> ⊢ D v g x * f x ^ 2 - g x * g x * f x ^ 2 ≤ D v f x * D v f x + f x * D v (fun x => g x * f x) x + D v f x * (g x * f x)
    rw [D_mul b a]; /-> ⊢ … ≤ D v f x * D v f x + f x * (D v g x * f x + g x * D v f x) + D v f x * (g x * f x) -/ nlinarith [sq_nonneg (D v f x + g x * f x)]
  --> this : pot (D v g) f - pot (fun x => g x * g x) f ≤ ip (D v f) (D v f) + ip f (D v fun x => g x * f x) + ip (D v f) fun x => g x * f x
  linarith
variable (L : E →L[ℝ] Space) (c : Space) (v : Fin 3 → E) (hv : ∀ k, L (v k) = ee k)
include hv
lemma aene : ∀ᵐ x, 0 < ‖L x - c‖ := by
  have := Measure.addHaar_affineSubspace volume ((affineSpan ℝ {c}).comap L.toLinearMap.toAffineMap) (by
    --> ⊢ AffineSubspace.comap (↑L).toAffineMap (affineSpan ℝ {c}) ≠ ⊤
    intro h
    --> h : AffineSubspace.comap (↑L).toAffineMap (affineSpan ℝ {c}) = ⊤  ⊢ False
    have a (x) : L x = c := by
      have : x ∈ (affineSpan ℝ {c}).comap L.toLinearMap.toAffineMap := by rw [h]; /-> ⊢ x ∈ ⊤ -/ trivial
      simpa using this
    have := congrArg (· 0) ((a (v 0)).trans (a 0).symm)
    --> this : (L (v 0)).ofLp 0 = (L 0).ofLp 0
    simp [hv, ee_ap] at this)
  --> this : volume ↑(AffineSubspace.comap (↑L).toAffineMap (affineSpan ℝ {c})) = 0
  rw [ae_iff]; refine measure_mono_null (fun x hx => ?_) this
  --> x : E;  hx : x ∈ {a | ¬0 < ‖L a - c‖}
  --> ⊢ x ∈ ↑(AffineSubspace.comap (↑L).toAffineMap (affineSpan ℝ {c}))
  simpa [sub_eq_zero] using hx
lemma hardy0 (a : Sm f) (h1 : Sq f) (h3 : ∀ k, Sq (D (v k) f)) {e : ℝ} (he : 0 < e) :
    Integrable (fun x => 1/(‖L x - c‖^2+e) * f x^2) ∧ pot (fun x => 1/(‖L x - c‖^2+e)) f ≤ 4 * ∑ k, ip (D (v k) f) (D (v k) f) := by
  let w := fun x => 1/(‖L x - c‖^2+e)
  let g := fun (k : Fin 3) x => (L x - c) k * w x / 2
  have sw : Sm w := contDiff_const.div (((L.contDiff.sub contDiff_const).norm_sq ℝ).add contDiff_const) fun x => by positivity
  have sg (k) : Sm (g k) := (((EuclideanSpace.proj k : Space →L[ℝ] ℝ).contDiff.comp (L.contDiff.sub contDiff_const)).mul sw).div_const 2
  have w0 (x) : 0 < w x := by positivity
  have w1 (x) : w x * (‖L x - c‖^2+e) = 1 := one_div_mul_cancel (by positivity)
  have w2 (x) : w x ≤ 1/e := one_div_le_one_div_of_le he (by simp)
  have bw : BC w := ⟨sw.continuous, 1/e, fun x => by rw [abs_of_pos (w0 x)]; /-> x : E  ⊢ w x ≤ 1 / e -/ exact w2 x⟩
  have bg (k) : BC (g k) := ⟨(sg k).continuous, 1+1/e, fun x => by
    --> k : Fin 3;  x : E  ⊢ |g k x| ≤ 1 + 1 / e
    have h : |(L x - c) k| ≤ ‖L x - c‖ := PiLp.norm_apply_le (L x - c) k
    simp only [g, abs_div, abs_mul, abs_of_pos (w0 x), abs_two]
    --> ⊢ |(L x - c).ofLp k| * w x / 2 ≤ 1 + 1 / e
    nlinarith [w0 x, w1 x, w2 x, mul_nonneg (w0 x).le (sq_nonneg (‖L x - c‖-1/4)), mul_pos (w0 x) he]⟩
  have dg (k) : D (v k) (g k) = fun x => 1/2 * w x + (-4) * (g k x * g k x) := by
    ext x; apply D_eq (sg k)
    --> x : E  ⊢ HasDerivAt (fun t => g k (x + t • v k)) (1 / 2 * w x + -4 * (g k x * g k x)) 0
    have h := hasDerivAt_id' (0:ℝ)
    --> h : HasDerivAt (fun x => x) 1 0
    have := ((h.const_add ((L x - c) k)).fun_div ((h.fun_mul (h.const_add (2*(L x - c) k))).const_add (‖L x - c‖^2+e)) (by simp; positivity)).div_const 2
    --> this : HasDerivAt (fun x_1 => ((L x - c).ofLp k + x_1) / (‖L x - c‖ ^ 2 + e + x_1 * (2 * (L x - c).ofLp k + x_1)) / 2) ((1 * (‖L x - c‖ ^ 2 + e + 0 * (2 * (L x - c).ofLp k + 0)) - ((L x - c).ofLp k + 0) * (1 * (2 * (L x - c).ofLp k + 0) + 0 * 1)) / (‖L x - c‖ ^ 2 + e + 0 * (2 * (L x - c).ofLp k + 0)) ^ 2 / 2) 0
    refine (this.congr_deriv ?_).congr_of_eventuallyEq (.of_forall fun t => ?_)
    --> ⊢ (1 * (‖L x - c‖ ^ 2 + e + 0 * (2 * (L x - c).ofLp k + 0)) - ((L x - c).ofLp k + 0) * (1 * (2 * (L x - c).ofLp k + 0) + 0 * 1)) / (‖L x - c‖ ^ 2 + e + 0 * (2 * (L x - c).ofLp k + 0)) ^ 2 / 2 = 1 / 2 * w x + -4 * (g k x * g k x)
    · simp only [g,w,add_zero,zero_mul]; field_simp; /-> ⊢ 2 * (‖L x - c‖ ^ 2 + e - (L x - c).ofLp k ^ 2 * 2) = (‖L x - c‖ ^ 2 + e) * 2 + -((L x - c).ofLp k ^ 2 * 4) -/ ring
    --> t : ℝ
    --> ⊢ (fun t => g k (x + t • v k)) t = (fun x_1 => ((L x - c).ofLp k + x_1) / (‖L x - c‖ ^ 2 + e + x_1 * (2 * (L x - c).ofLp k + x_1)) / 2) t
    · simp only [g,w,nsq,map_add,map_smul,hv]; /-> ⊢ (L x + t • ee k - c).ofLp k * (1 / ((L x + t • ee k - c).ofLp 0 ^ 2 + (L x + t • ee k - c).ofLp 1 ^ 2 + (L x + t • ee k - c).ofLp 2 ^ 2 + e)) / 2 = ((L x - c).ofLp k + t) / ((L x - c).ofLp 0 ^ 2 + (L x - c).ofLp 1 ^ 2 + (L x - c).ofLp 2 ^ 2 + e + t * (2 * (L x - c).ofLp k + t)) / 2 -/ fin_cases k <;> simp [ee_ap] <;> ring
  have bd (k) : BC (D (v k) (g k)) := by rw [dg]; /-> ⊢ BC fun x => 1 / 2 * w x + -4 * (g k x * g k x) -/ exact ((BC.const _).mul bw).add ((BC.const _).mul ((bg k).mul (bg k)))
  refine ⟨(hpot bw h1).1, ((hpot bw h1).le ((HI.sum univ fun k => (hpot (bd k) h1).sub (hpot ((bg k).mul (bg k)) h1)).mul 4) fun x => ?_).trans ?_⟩
  --> x : E  ⊢ w x * f x ^ 2 ≤ 4 * ∑ i, (D (v i) (g i) x * f x ^ 2 - g i x * g i x * f x ^ 2)
  · have := w1 x
    --> this : w x * (‖L x - c‖ ^ 2 + e) = 1
    rw [nsq] at this
    --> this : w x * ((L x - c).ofLp 0 ^ 2 + (L x - c).ofLp 1 ^ 2 + (L x - c).ofLp 2 ^ 2 + e) = 1
    simp only [dg, Fin.sum_univ_three]; simp only [g]
    have p : 0 ≤ e * w x^2 * f x^2 := by positivity
    linear_combination 5 * w x * f x^2 * this + 5 * p
  --> ⊢ 4 * ∑ i, (pot (D (v i) (g i)) f - pot (fun x => g i x * g i x) f) ≤ 4 * ∑ k, ip (D (v k) f) (D (v k) f)
  · gcongr with k; /-> k : Fin 3;  a✝ : k ∈ univ  ⊢ pot (D (v k) (g k)) f - pot (fun x => g k x * g k x) f ≤ ip (D (v k) f) (D (v k) f) -/ exact ricc a (sg k) h1 (h3 k) (bg k) (bd k)
lemma hardy (a : Sm f) (h1 : Sq f) (h3 : ∀ k, Sq (D (v k) f)) :
    ∃ u, HI (fun x => 1/‖L x - c‖^2 * f x^2) u ∧ u ≤ 4 * ∑ k, ip (D (v k) f) (D (v k) f) := by
  have H (n : ℕ) := hardy0 L c v hv a h1 h3 (e := 1/(n+1)) (by positivity)
  --> H : ∀ (n : ℕ), Integrable (fun x => 1 / (‖L x - c‖ ^ 2 + 1 / (↑n + 1)) * f x ^ 2) volume ∧ pot (fun x => 1 / (‖L x - c‖ ^ 2 + 1 / (↑n + 1))) f ≤ 4 * ∑ k, ip (D (v k) f) (D (v k) f)
  have hc := a.continuous
  --> hc : Continuous f
  have m : Measurable fun x => 1/‖L x - c‖^2 * f x^2 := by fun_prop
  have p : 0 ≤ᵐ[volume] fun x => 1/‖L x - c‖^2 * f x^2 := .of_forall fun x => by positivity
  have K : ∫⁻ x, ENNReal.ofReal (1/‖L x - c‖^2 * f x^2) ≤ ENNReal.ofReal (4 * ∑ k, ip (D (v k) f) (D (v k) f)) := by
    refine le_of_tendsto' (lintegral_tendsto_of_tendsto_of_monotone (fun n => (H n).1.1.aemeasurable.ennreal_ofReal) (.of_forall fun x i j h => ?_) ?_) fun n => ?_
    --> x : E;  i j : ℕ;  h : i ≤ j
    --> ⊢ (fun n => ENNReal.ofReal (1 / (‖L x - c‖ ^ 2 + 1 / (↑n + 1)) * f x ^ 2)) i ≤ (fun n => ENNReal.ofReal (1 / (‖L x - c‖ ^ 2 + 1 / (↑n + 1)) * f x ^ 2)) j
    · dsimp only; /-> ⊢ ENNReal.ofReal (1 / (‖L x - c‖ ^ 2 + 1 / (↑i + 1)) * f x ^ 2) ≤ ENNReal.ofReal (1 / (‖L x - c‖ ^ 2 + 1 / (↑j + 1)) * f x ^ 2) -/ gcongr
    --> ⊢ ∀ᵐ (x : E), Filter.Tendsto (fun n => ENNReal.ofReal (1 / (‖L x - c‖ ^ 2 + 1 / (↑n + 1)) * f x ^ 2)) Filter.atTop (nhds (ENNReal.ofReal (1 / ‖L x - c‖ ^ 2 * f x ^ 2)))
    · filter_upwards [aene L c v hv] with x hx
      --> x : E;  hx : 0 < ‖L x - c‖
      refine ENNReal.tendsto_ofReal ((tendsto_const_nhds.div ?_ (by positivity)).mul_const _)
      --> ⊢ Filter.Tendsto (fun n => ‖L x - c‖ ^ 2 + 1 / (↑n + 1)) Filter.atTop (nhds (‖L x - c‖ ^ 2))
      simpa using (tendsto_one_div_add_atTop_nhds_zero_nat (𝕜 := ℝ)).const_add (‖L x - c‖^2)
    --> n : ℕ  ⊢ ∫⁻ (x : E), ENNReal.ofReal (1 / (‖L x - c‖ ^ 2 + 1 / (↑n + 1)) * f x ^ 2) ≤ …
    · rw [← ofReal_integral_eq_lintegral_ofReal (H n).1 (.of_forall fun x => by positivity)]
      --> ⊢ ENNReal.ofReal (∫ (x : E), 1 / (‖L x - c‖ ^ 2 + 1 / (↑n + 1)) * f x ^ 2) ≤ …
      exact ENNReal.ofReal_le_ofReal (H n).2
  refine ⟨_, hi ⟨m.aestronglyMeasurable, (hasFiniteIntegral_iff_ofReal p).2 (K.trans_lt ENNReal.ofReal_lt_top)⟩, ?_⟩
  --> ⊢ ∫ (x : E), 1 / ‖L x - c‖ ^ 2 * f x ^ 2 ≤ 4 * ∑ k, ip (D (v k) f) (D (v k) f)
  rw [integral_eq_lintegral_of_nonneg_ae p m.aestronglyMeasurable]
  --> ⊢ (∫⁻ (a : E), ENNReal.ofReal (1 / ‖L a - c‖ ^ 2 * f a ^ 2)).toReal ≤ 4 * ∑ k, ip (D (v k) f) (D (v k) f)
  exact ENNReal.toReal_le_of_le_ofReal (mul_nonneg (by norm_num) (sum_nonneg fun _ _ => ip_nn _)) K
lemma coul_int (a : Sm f) (h1 : Sq f) (h3 : ∀ k, Sq (D (v k) f)) : Integrable fun x => 1/‖L x - c‖ * f x^2 := by
  obtain ⟨u,h,-⟩ := hardy L c v hv a h1 h3
  --> u : ℝ;  h : HI (fun x => 1 / ‖L x - c‖ ^ 2 * f x ^ 2) u
  have hc := a.continuous
  --> hc : Continuous f
  refine (h.1.add h1.integrable_sq).mono' (Measurable.aestronglyMeasurable (by fun_prop)) (.of_forall fun x => ?_)
  --> x : E  ⊢ ‖1 / ‖L x - c‖ * f x ^ 2‖ ≤ ((fun x => 1 / ‖L x - c‖ ^ 2 * f x ^ 2) + fun x => f x ^ 2) x
  rw [Real.norm_of_nonneg (by positivity)]; simp only [Pi.add_apply, ← one_div_pow]
  --> ⊢ 1 / ‖L x - c‖ * f x ^ 2 ≤ (1 / ‖L x - c‖) ^ 2 * f x ^ 2 + f x ^ 2
  nlinarith [sq_nonneg ((1/‖L x - c‖-1/2)*f x), sq_nonneg (f x)]
end Der

def Good : Submodule ℝ (Space → ℝ) where
  carrier := {f | Sm f ∧ Sq f ∧ ∀ k, Sq (D (ee k) f)}
  add_mem' a b := ⟨a.1.add b.1, a.2.1.add b.2.1, fun k => by rw [D_add a.1 b.1]; /-> ⊢ Sq (D (ee k) a✝ + D (ee k) b✝) -/ exact (a.2.2 k).add (b.2.2 k)⟩
  zero_mem' := ⟨contDiff_const, MemLp.zero, fun k => by rw [D_zero]; /-> ⊢ Sq 0 -/ exact MemLp.zero⟩
  smul_mem' c f a := ⟨a.1.const_smul c, a.2.1.const_smul c, fun k => by rw [D_smul a.1]; /-> ⊢ Sq (c • D (ee k) f) -/ exact (a.2.2 k).const_smul c⟩
def kin (f : Space → ℝ) := ∑ k, ip (D (ee k) f) (D (ee k) f)
lemma kin_nn (f) : 0 ≤ kin f := sum_nonneg fun _ _ => ip_nn _
lemma mem_lc {ι} {s : Finset ι} {F : ι → Space → ℝ} {c : ι → ℝ} {S : Submodule ℝ (Space → ℝ)} (h : ∀ i, F i ∈ S) : ∑ i ∈ s, c i • F i ∈ S :=
  S.sum_mem fun i _ => S.smul_mem _ (h i)

section Cons
variable {Y : Type*} [MeasureSpace Y] [SigmaFinite (volume : Measure Y)] {n : ℕ}
def sl (F : (Fin (n+1) → Y) → ℝ) (y : Y) (x : Fin n → Y) : ℝ := F (Fin.cons y x)
lemma cons_mp : MeasurePreserving (fun p : Y × (Fin n → Y) => (Fin.cons p.1 p.2 : Fin (n+1) → Y)) ∧
    MeasurableEmbedding (fun p : Y × (Fin n → Y) => (Fin.cons p.1 p.2 : Fin (n+1) → Y)) := by
  have : (fun p : Y × (Fin n → Y) => (Fin.cons p.1 p.2 : Fin (n+1) → Y)) = (MeasurableEquiv.piFinSuccAbove (fun _ => Y) 0).symm := by
    ext1 p; /-> p : Y × (Fin n → Y)  ⊢ Fin.cons p.1 p.2 = (MeasurableEquiv.piFinSuccAbove (fun x => Y) 0).symm p -/ simp [Fin.consEquiv]
  --> this : (fun p => Fin.cons p.1 p.2) = ⇑(MeasurableEquiv.piFinSuccAbove (fun x => Y) 0).symm
  rw [this]; /-> ⊢ MeasurePreserving (⇑(MeasurableEquiv.piFinSuccAbove (fun x => Y) 0).symm) volume volume ∧ MeasurableEmbedding ⇑(MeasurableEquiv.piFinSuccAbove (fun x => Y) 0).symm -/ exact ⟨(volume_preserving_piFinSuccAbove _ 0).symm, MeasurableEquiv.measurableEmbedding _⟩
lemma HI.cons {F : (Fin (n+1) → Y) → ℝ} {u} (h : HI F u) : HI (fun x => ∫ y, sl F y x) u ∧ HI (fun y => ∫ x, sl F y x) u := by
  have i := cons_mp.1.integrable_comp_of_integrable h.1
  --> i : Integrable (F ∘ fun p => Fin.cons p.1 p.2) volume
  have e := (cons_mp.1.integral_comp cons_mp.2 F).trans h.2
  --> e : ∫ (x : Y × (Fin n → Y)), F (Fin.cons x.1 x.2) ∂volume = u
  exact ⟨⟨i.integral_prod_right, (integral_prod_symm _ i).symm.trans e⟩, i.integral_prod_left, (integral_prod _ i).symm.trans e⟩
lemma int_perm (F : (Fin n → Y) → ℝ) (σ : Equiv.Perm (Fin n)) : ∫ x : Fin n → Y, F (x ∘ σ) = ∫ x, F x :=
  (volume_measurePreserving_piCongrLeft (fun _ => Y) σ).symm.integral_comp' F
lemma HI.pi {f : Fin n → Y → ℝ} {c : Fin n → ℝ} (h : ∀ i, HI (f i) (c i)) : HI (fun x : Fin n → Y => ∏ i, f i (x i)) (∏ i, c i) :=
  ⟨Integrable.fintype_prod fun i => (h i).1, by rw [integral_fintype_prod_volume_eq_prod]; exact prod_congr rfl fun i _ => (h i).2⟩
lemma sq_pi {f : Fin n → Y → ℝ} (m : ∀ i, Measurable (f i)) (h : ∀ i, Sq (f i)) : Sq fun x : Fin n → Y => ∏ i, f i (x i) := by
  refine (memLp_two_iff_integrable_sq (Measurable.aestronglyMeasurable (by fun_prop))).2 ?_
  --> ⊢ Integrable (fun x => (∏ i, f i (x i)) ^ 2) volume
  simp only [← prod_pow]; /-> ⊢ Integrable (fun x => ∏ x_1, f x_1 (x x_1) ^ 2) volume -/ exact (HI.pi fun i => hi (h i).integrable_sq).1
end Cons
lemma perm2 {n} {i j : Fin (n+2)} (h : i ≠ j) : ∃ σ : Equiv.Perm (Fin (n+2)), σ 0 = i ∧ σ 1 = j := by
  refine ⟨Equiv.swap (Equiv.swap 0 i 1) j * Equiv.swap 0 i, ?_, by simp⟩
  simp only [Equiv.Perm.mul_apply, Equiv.swap_apply_left]
  refine Equiv.swap_apply_of_ne_of_ne (fun e => ?_) h
  have := (Equiv.swap 0 i).injective ((Equiv.swap_apply_left 0 i).trans e)
  simp at this
end
end
section
open MeasureTheory Finset
noncomputable section
section
variable {Y : Type} {n : ℕ}
notation:max "Fn " Y:max n:max => (Fin n → Y) → ℝ
def cr (f : Y → ℝ) : {n : ℕ} → Fn Y n → Fn Y (n+1)
  | 0, F => fun x => f (x 0) * F (Fin.tail x)
  | _+1, F => fun x => f (x 0) * F (Fin.tail x) - cr f (sl F (x 0)) (Fin.tail x)
def Anti : {n : ℕ} → Fn Y n → Prop
  | 0, _ => True
  | 1, _ => True
  | _+2, F => (∀ y, Anti (sl F y)) ∧ ∀ y z x, sl (sl F y) z x = - sl (sl F z) y x
variable {f g : Y → ℝ}
lemma sl_cr0 (F : Fn Y 0) (y) : sl (cr f F) y = f y • F := by ext; /-> x✝ : Fin 0 → Y  ⊢ sl (cr f F) y x✝ = (f y • F) x✝ -/ simp [sl,cr]
lemma sl_cr (F : Fn Y (n+1)) (y) : sl (cr f F) y = f y • F - cr f (sl F y) := by ext; /-> x✝ : Fin (n + 1) → Y  ⊢ sl (cr f F) y x✝ = (f y • F - cr f (sl F y)) x✝ -/ simp [sl,cr]
lemma sl_lin (F G : Fn Y (n+1)) (a : ℝ) (y) : sl (a • F - G) y = a • sl F y - sl G y := rfl
lemma Anti.sl {F : Fn Y (n+1)} (h : Anti F) (y) : Anti (sl F y) := by cases n; trivial; /-> F : (Fin (n✝ + 1 + 1) → Y) → ℝ -/ exact h.1 y
lemma Anti.lin (a : ℝ) : ∀ {n} {F G : Fn Y n}, Anti F → Anti G → Anti (a • F - G)
  | 0,_,_,_,_ => trivial
  | 1,_,_,_,_ => trivial
  | _+2,F,G,h,k => ⟨fun y => Anti.lin a (h.1 y) (k.1 y), fun y z x => by simp [sl_lin, h.2 y z, k.2 y z]; /-> ⊢ -(a * _root_.sl (_root_.sl F z) y x) + _root_.sl (_root_.sl G z) y x = _root_.sl (_root_.sl G z) y x - a * _root_.sl (_root_.sl F z) y x -/ ring⟩
lemma cr_sum {n} (F : Fn Y n) (x) : cr f F x = ∑ i : Fin (n+1), (-1)^i.val * f (x i) * F (fun k => x (i.succAbove k)) := by
  induction n with
  --> F : (Fin 0 → Y) → ℝ;  x : Fin (0 + 1) → Y
  | zero => simp [cr]; left; /-> ⊢ F (Fin.tail x) = F fun k => x k.succ -/ rfl
  | succ n ih =>
    --> ih : ∀ (F : (Fin n → Y) → ℝ) (x : Fin (n + 1) → Y), cr f F x = ∑ i, (-1) ^ ↑i * f (x i) * F fun k => x (i.succAbove k)
    --> F : (Fin (n + 1) → Y) → ℝ;  x : Fin (n + 1 + 1) → Y
    rw [Fin.sum_univ_succ]; simp only [cr, ih, sub_eq_add_neg, ← sum_neg_distrib]
    --> ⊢ f (x 0) * F (Fin.tail x) + ∑ x_1, -((-1) ^ ↑x_1 * f (Fin.tail x x_1) * sl F (x 0) fun k => Fin.tail x (x_1.succAbove k)) = ((-1) ^ ↑0 * f (x 0) * F fun k => x (Fin.succAbove 0 k)) + ∑ i, (-1) ^ ↑i.succ * f (x i.succ) * F fun k => x (i.succ.succAbove k)
    congr 1
    --> ⊢ f (x 0) * F (Fin.tail x) = (-1) ^ ↑0 * f (x 0) * F fun k => x (Fin.succAbove 0 k)
    · simp; left; rfl
    --> ⊢ ∑ x_1, -((-1) ^ ↑x_1 * f (Fin.tail x x_1) * sl F (x 0) fun k => Fin.tail x (x_1.succAbove k)) = ∑ i, (-1) ^ ↑i.succ * f (x i.succ) * F fun k => x (i.succ.succAbove k)
    refine sum_congr rfl fun i _ => ?_
    --> i : Fin (n + 1);  x✝ : i ∈ univ
    --> ⊢ -((-1) ^ ↑i * f (Fin.tail x i) * sl F (x 0) fun k => Fin.tail x (i.succAbove k)) = …
    have : (fun k => x (i.succ.succAbove k)) = Fin.cons (x 0) fun k => x (i.succAbove k).succ := by
      ext k; /-> k : Fin (n + 1)  ⊢ x (i.succ.succAbove k) = Fin.cons (x 0) (fun k => x (i.succAbove k).succ) k -/ cases k using Fin.cases <;> simp
    simp [this, sl, Fin.tail, pow_succ]
lemma Anti.cr (f : Y → ℝ) : ∀ {n} {F : Fn Y n}, Anti F → Anti (cr f F)
  | 0,_,_ => trivial
  | n+1,F,h => ⟨fun y => by rw [sl_cr]; exact h.lin _ (Anti.cr f (h.sl y)), fun y z x => by
    --> ⊢ _root_.sl (_root_.sl (_root_.cr f F) y) z x = -_root_.sl (_root_.sl (_root_.cr f F) z) y x
    cases n with
    --> F : (Fin (0 + 1) → Y) → ℝ;  x : Fin 0 → Y
    | zero => simp [sl_cr, sl_lin, sl_cr0]
    --> F : (Fin (n + 1 + 1) → Y) → ℝ;  x : Fin (n + 1) → Y
    | succ n => simp [sl_cr, sl_lin, cr_sum, h.2 y z]; /-> ⊢ f y * _root_.sl F z x - (f z * _root_.sl F y x + ∑ x_1, (-1) ^ ↑x_1 * f (x x_1) * _root_.sl (_root_.sl F z) y fun k => x (x_1.succAbove k)) = (f y * _root_.sl F z x - ∑ i, (-1) ^ ↑i * f (x i) * _root_.sl (_root_.sl F z) y fun k => x (i.succAbove k)) - f z * _root_.sl F y x -/ ring⟩
lemma anti_of : ∀ {n} {F : Fn Y n}, (∀ i j, i ≠ j → ∀ x, F (x ∘ Equiv.swap i j) = - F x) → Anti F
  | 0,_,_ => trivial
  | 1,_,_ => trivial
  | n+2,F,h => ⟨fun y => anti_of fun i j e x => by
      --> ⊢ sl F y (x ∘ ⇑(Equiv.swap i j)) = -sl F y x
      unfold sl; rw [← h i.succ j.succ (by simpa)]; congr 1; exact Matrix.cons_swap y x i j, fun y z x => by
      --> ⊢ sl (sl F y) z x = -sl (sl F z) y x
      unfold sl; rw [← h 0 1 (by simp)]; congr 1; /-> ⊢ Fin.cons y (Fin.cons z x) = Fin.cons z (Fin.cons y x) ∘ ⇑(Equiv.swap 0 1) -/ exact (Matrix.cons_cons_comp_swap_zero_one z y x).symm⟩
variable [MeasureSpace Y] [SigmaFinite (volume : Measure Y)]
def an (f : Y → ℝ) (F : Fn Y (n+1)) : Fn Y n := fun x => ∫ y, f y * sl F y x
lemma sl_an {F : Fn Y (n+2)} (h : Anti F) (y) : sl (an f F) y = - an f (sl F y) := by
  ext x; simp only [Pi.neg_apply, an, h.2 y, mul_neg, integral_neg, neg_neg]; /-> x : Fin n → Y  ⊢ sl (an f F) y x = ∫ (a : Y), f a * sl (sl F a) y x -/ rfl
lemma anti_int : ∀ {n} {F : Y → Fn Y n}, (∀ y, Anti (F y)) → Anti fun x => ∫ y, f y * F y x
  | 0,_,_ => trivial
  | 1,_,_ => trivial
  | n+2,F,h => ⟨fun y => anti_int fun w => (h w).1 y, fun y z x => by
    --> ⊢ sl (sl (fun x => ∫ (y : Y), f y * F y x) y) z x = -sl (sl (fun x => ∫ (y : Y), f y * F y x) z) y x
    change ∫ w, f w * sl (sl (F w) y) z x = - ∫ w, f w * sl (sl (F w) z) y x
    simp only [(h _).2 y z, mul_neg, integral_neg]⟩
def Orb (f : Y → ℝ) := Measurable f ∧ Sq f
def Nice (F : Fn Y n) := Measurable F ∧ ∃ (w : Y → ℝ) (C : ℝ), Orb w ∧ (∀ y, 0 ≤ w y) ∧ 0 ≤ C ∧ ∀ x, |F x| ≤ C * ∏ i, w (x i)
lemma Nice.sq {F : Fn Y n} (h : Nice F) : Sq F := by
  obtain ⟨m,w,C,o,p,c,h⟩ := h
  --> m : Measurable F;  w : Y → ℝ;  C : ℝ;  o : Orb w;  p : ∀ (y : Y), 0 ≤ w y;  c : 0 ≤ C
  --> h : ∀ (x : Fin n → Y), |F x| ≤ C * ∏ i, w (x i)
  exact ((sq_pi (fun _ => o.1) fun _ => o.2).const_mul C).mono' m.aestronglyMeasurable (.of_forall h)
lemma Nice.m {F : Fn Y (n+1)} (h : Nice F) : Measurable fun p : Y × (Fin n → Y) => sl F p.1 p.2 := h.1.comp cons_mp.1.measurable
lemma Nice.s {F : Fn Y (n+1)} (H : Nice F) (y) : Nice (sl F y) := by
  have ⟨m,w,C,o,p,c,h⟩ := H
  --> m : Measurable F;  w : Y → ℝ;  C : ℝ;  o : Orb w;  p : ∀ (y : Y), 0 ≤ w y;  c : 0 ≤ C
  --> h : ∀ (x : Fin (n + 1) → Y), |F x| ≤ C * ∏ i, w (x i)
  exact ⟨H.m.comp measurable_prodMk_left, w, C*w y, o, p, mul_nonneg c (p y), fun x => by simpa [Fin.prod_univ_succ, mul_assoc, sl] using h (Fin.cons y x)⟩
lemma Nice.s' {F : Fn Y (n+1)} (H : Nice F) (x) : Sq fun y => sl F y x := by
  have ⟨m,w,C,o,p,c,h⟩ := H
  --> m : Measurable F;  w : Y → ℝ;  C : ℝ;  o : Orb w;  p : ∀ (y : Y), 0 ≤ w y;  c : 0 ≤ C
  --> h : ∀ (x : Fin (n + 1) → Y), |F x| ≤ C * ∏ i, w (x i)
  exact ((o.2.mul_const (∏ i, w (x i))).const_mul C).mono' (H.m.comp measurable_prodMk_right).aestronglyMeasurable (.of_forall fun y => by simpa [Fin.prod_univ_succ, sl] using h (Fin.cons y x))
lemma Nice.a {F : Fn Y (n+1)} (H : Nice F) (hf : Orb f) : Nice (an f F) := by
  have ⟨m,w,C,o,p,c,h⟩ := H
  --> m : Measurable F;  w : Y → ℝ;  C : ℝ;  o : Orb w;  p : ∀ (y : Y), 0 ≤ w y;  c : 0 ≤ C
  --> h : ∀ (x : Fin (n + 1) → Y), |F x| ≤ C * ∏ i, w (x i)
  refine ⟨((hf.1.comp measurable_fst).mul H.m).stronglyMeasurable.integral_prod_left'.measurable, w, C*∫ y, ‖f y‖ * w y, o, p, mul_nonneg c (integral_nonneg fun y => mul_nonneg (norm_nonneg _) (p y)), fun x => ?_⟩
  --> x : Fin n → Y  ⊢ |an f F x| ≤ (C * ∫ (y : Y), ‖f y‖ * w y) * ∏ i, w (x i)
  refine (norm_integral_le_of_norm_le (f := fun y => f y * sl F y x) (((sqi hf.2.norm o.2).const_mul C).mul_const (∏ i, w (x i))) (.of_forall fun y => ?_)).trans (by rw [integral_mul_const, integral_const_mul])
  --> y : Y  ⊢ ‖f y * sl F y x‖ ≤ C * (‖f y‖ * w y) * ∏ i, w (x i)
  have := mul_le_mul_of_nonneg_left (h (Fin.cons y x)) (abs_nonneg (f y))
  --> this : |f y| * |F (Fin.cons y x)| ≤ |f y| * (C * ∏ i, w (Fin.cons y x i))
  simp [Fin.prod_univ_succ, sl] at this ⊢; /-> this : |f y| * |F (Fin.cons y x)| ≤ |f y| * (C * (w y * ∏ x_1, w (x x_1)))  ⊢ |f y| * |F (Fin.cons y x)| ≤ C * (|f y| * w y) * ∏ i, w (x i) -/ linarith
lemma Nice.c {F : Fn Y n} (H : Nice F) (hf : Orb f) : Nice (cr f F) := by
  have ⟨m,w,C,o,p,c,h⟩ := H
  --> m : Measurable F;  w : Y → ℝ;  C : ℝ;  o : Orb w;  p : ∀ (y : Y), 0 ≤ w y;  c : 0 ≤ C
  --> h : ∀ (x : Fin n → Y), |F x| ≤ C * ∏ i, w (x i)
  have := hf.1
  --> this : Measurable f
  rw [funext (cr_sum F)]
  --> ⊢ Nice fun x => ∑ i, (-1) ^ ↑i * f (x i) * F fun k => x (i.succAbove k)
  refine ⟨by fun_prop, fun y => ‖f y‖ + w y, (n+1)*C, ⟨hf.1.norm.add o.1, hf.2.norm.add o.2⟩, fun y => add_nonneg (norm_nonneg _) (p y), by positivity, fun x => ?_⟩
  --> x : Fin (n + 1) → Y  ⊢ |(fun x => …) x| ≤ (↑n + 1) * C * ∏ i, (fun y => ‖f y‖ + w y) (x i)
  refine (abs_sum_le_sum_abs _ _).trans ((sum_le_card_nsmul _ _ (C*∏ i, (‖f (x i)‖+w (x i))) fun i _ => ?_).trans (by simp [mul_assoc]))
  --> i : Fin (n + 1);  x✝ : i ∈ univ
  --> ⊢ |(-1) ^ ↑i * f (x i) * F fun k => x (i.succAbove k)| ≤ C * ∏ i, (‖f (x i)‖ + w (x i))
  rw [Fin.prod_univ_succAbove _ i, mul_left_comm]; simp only [abs_mul, abs_pow, abs_neg, abs_one, one_pow, one_mul]
  --> ⊢ |f (x i)| * |F fun k => x (i.succAbove k)| ≤ (‖f (x i)‖ + w (x i)) * (C * ∏ i_1, (‖f (x (i.succAbove i_1))‖ + w (x (i.succAbove i_1))))
  refine mul_le_mul (by simp [p]) ((h _).trans ?_) (abs_nonneg _) (add_nonneg (norm_nonneg _) (p _))
  --> ⊢ C * ∏ i_1, w (x (i.succAbove i_1)) ≤ C * ∏ i_1, (‖f (x (i.succAbove i_1))‖ + w (x (i.succAbove i_1)))
  exact mul_le_mul_of_nonneg_left (prod_le_prod (fun _ _ => p _) fun _ _ => by simp) c
lemma car {F : Fn Y (n+1)} (H : Nice F) (hf : Orb f) (hg : Orb g) : an g (cr f F) = ip g f • F - cr f (an g F) := by
  ext x
  --> x : Fin (n + 1) → Y  ⊢ an g (cr f F) x = (ip g f • F - cr f (an g F)) x
  refine (((hip hg.2 hf.2).mul (F x)).sub (HI.sum univ fun i : Fin (n+1) => (hip hg.2 (H.s' fun k => x (i.succAbove k))).mul ((-1)^i.val * f (x i))) |>.cg (fun y => ?_) ?_).2
  --> y : Y
  --> ⊢ g y * sl (cr f F) y x = F x * (g y * f y) - ∑ i, (-1) ^ ↑i * f (x i) * (g y * sl F y fun k => x (i.succAbove k))
  · simp only [sl_cr, Pi.sub_apply, Pi.smul_apply, smul_eq_mul, cr_sum, mul_sub, mul_sum]; congr 1; ring; sc; /-> x✝¹ : Fin (n + 1);  x✝ : x✝¹ ∈ univ  ⊢ g y * ((-1) ^ ↑x✝¹ * f (x x✝¹) * sl F y fun k => x (x✝¹.succAbove k)) = (-1) ^ ↑x✝¹ * f (x x✝¹) * (g y * sl F y fun k => x (x✝¹.succAbove k)) -/ ring
  --> ⊢ (ip g f • F - cr f (an g F)) x = F x * ip g f - ∑ i, (-1) ^ ↑i * f (x i) * ip g fun y => sl F y fun k => x (i.succAbove k)
  · simp [cr_sum, an, ip, mul_comm (F x)]
lemma hi_sl {F G : Fn Y (n+1)} (a : Nice F) (b : Nice G) : HI (fun y => ip (sl F y) (sl G y)) (ip F G) := (hip a.sq b.sq).cons.2
lemma adj0 {F : Fn Y n} {G : Fn Y (n+1)} (a : Nice F) (b : Nice G) (hf : Orb f) : HI (fun y => f y * ip F (sl G y)) (ip F (an f G)) := by
  have s : Sq fun p : Y × (Fin n → Y) => f p.1 * F p.2 := (memLp_two_iff_integrable_sq ((hf.1.comp measurable_fst).mul (a.1.comp measurable_snd)).aestronglyMeasurable).2 (by
    --> ⊢ Integrable (fun x => (f ∘ Prod.fst * F ∘ Prod.snd) x ^ 2) volume
    have := hf.2.integrable_sq.mul_prod a.sq.integrable_sq
    --> this : Integrable (fun z => f z.1 ^ 2 * F z.2 ^ 2) (volume.prod volume)
    simp only [← mul_pow] at this; /-> this : Integrable (fun z => (f z.1 * F z.2) ^ 2) (volume.prod volume) -/ exact this)
  have i : Integrable (fun p : Y × (Fin n → Y) => f p.1 * F p.2 * sl G p.1 p.2) (volume.prod volume) := sqi s (b.sq.comp_measurePreserving cons_mp.1)
  refine (hi i.integral_prod_left).cg (fun y => by simp [ip, mul_assoc, integral_const_mul]) ?_
  --> ⊢ ip F (an f G) = ∫ (x : Y) (y : Fin n → Y), f (x, y).1 * F (x, y).2 * sl G (x, y).1 (x, y).2
  rw [← integral_prod _ i, integral_prod_symm _ i]; simp only [ip, an, ← integral_const_mul]; congr! 4; /-> x✝¹ : Fin n → Y;  x✝ : Y  ⊢ F x✝¹ * (f x✝ * sl G x✝ x✝¹) = f x✝ * F x✝¹ * sl G x✝ x✝¹ -/ ring
lemma adj {F : Fn Y n} {G : Fn Y (n+1)} (a : Nice F) (b : Nice G) (c : Anti G) (hf : Orb f) : ip (cr f F) G = (n+1) * ip F (an f G) := by
  induction n with
  --> F : (Fin 0 → Y) → ℝ;  G : (Fin (0 + 1) → Y) → ℝ  ⊢ ip (cr f F) G = (↑0 + 1) * ip F (an f G)
  | zero => rw [← (hi_sl (a.c hf) b).2]; /-> ⊢ ∫ (x : Y), (fun y => ip (sl (cr f F) y) (sl G y)) x = (↑0 + 1) * ip F (an f G) -/ simp [sl_cr0, ip_smul, (adj0 a b hf).2]
  | succ n ih =>
    --> ih : ∀ {F : (Fin n → Y) → ℝ} {G : (Fin (n + 1) → Y) → ℝ}, Nice F → Nice G → Anti G → ip (cr f F) G = (↑n + 1) * ip F (an f G)
    --> F : (Fin (n + 1) → Y) → ℝ;  G : (Fin (n + 1 + 1) → Y) → ℝ
    --> ⊢ ip (cr f F) G = (↑(n + 1) + 1) * ip F (an f G)
    rw [← (hi_sl (a.c hf) b).2]
    --> ⊢ ∫ (x : Y), (fun y => ip (sl (cr f F) y) (sl G y)) x = (↑(n + 1) + 1) * ip F (an f G)
    refine (((adj0 a b hf).add ((hi_sl a (b.a hf)).mul (n+1))).cg (fun y => ?_) (by push_cast; ring)).2
    --> y : Y  ⊢ ip (sl (cr f F) y) (sl G y) = f y * ip F (sl G y) + (↑n + 1) * ip (sl F y) (sl (an f G) y)
    rw [sl_cr, ip_sub (a.sq.const_smul _) ((a.s y).c hf).sq (b.s y).sq, ih (a.s y) (b.s y) (c.sl y), sl_an c, ip_smul]
    --> ⊢ f y * ip F (sl G y) - (↑n + 1) * ip (sl F y) (an f (sl G y)) = f y * ip F (sl G y) + (↑n + 1) * ip (sl F y) (-an f (sl G y))
    simp [ip, integral_neg]; /-> ⊢ (f y * ∫ (x : Fin (n + 1) → Y), F x * sl G y x) - (↑n + 1) * ∫ (x : Fin n → Y), sl F y x * an f (sl G y) x = (f y * ∫ (x : Fin (n + 1) → Y), F x * sl G y x) + -((↑n + 1) * ∫ (a : Fin n → Y), sl F y a * an f (sl G y) a) -/ ring
def NA (F : Fn Y n) := Nice F ∧ Anti F
lemma NA.a {F : Fn Y (n+1)} (H : NA F) (hf : Orb f) : NA (an f F) := ⟨H.1.a hf, anti_int H.2.sl⟩
lemma NA.c {F : Fn Y n} (H : NA F) (hf : Orb f) : NA (cr f F) := ⟨H.1.c hf, H.2.cr f⟩
lemma NA.sq {F : Fn Y n} (H : NA F) : Sq F := H.1.sq
lemma an_an {F : Fn Y (n+2)} (H : NA F) (hf : Orb f) (hg : Orb g) : an f (an g F) = - an g (an f F) := by
  ext x
  --> x : Fin n → Y  ⊢ an f (an g F) x = (-an g (an f F)) x
  have ⟨m,w,C,o,p,c,h⟩ := H.1
  --> m : Measurable F;  w : Y → ℝ;  C : ℝ;  o : Orb w;  p : ∀ (y : Y), 0 ≤ w y;  c : 0 ≤ C
  --> h : ∀ (x : Fin (n + 2) → Y), |F x| ≤ C * ∏ i, w (x i)
  simp only [Pi.neg_apply]
  --> ⊢ an f (an g F) x = -an g (an f F) x
  change ∫ y, f y * ∫ z, g z * sl (sl F z) y x = - ∫ z, g z * ∫ y, f y * sl (sl F y) z x
  simp only [← integral_const_mul, ← integral_neg]
  --> ⊢ ∫ (y : Y) (a : Y), f y * (g a * sl (sl F a) y x) = ∫ (a : Y) (a_1 : Y), -(g a * (f a_1 * sl (sl F a_1) a x))
  rw [integral_integral_swap]
  --> ⊢ ∫ (y : Y) (x_1 : Y), f x_1 * (g y * sl (sl F y) x_1 x) = …
  · congr 1; ext z; congr 1; ext y; rw [H.2.2 z y]; /-> z y : Y  ⊢ f y * (g z * -sl (sl F y) z x) = -(g z * (f y * sl (sl F y) z x)) -/ ring
  --> ⊢ Integrable (Function.uncurry fun y a => f y * (g a * sl (sl F a) y x)) (volume.prod volume)
  refine (((sqi hf.2.norm o.2).mul_prod (sqi hg.2.norm o.2)).const_mul (C*∏ i, w (x i))).mono' ?_ (.of_forall fun ⟨y,z⟩ => ?_)
  --> ⊢ AEStronglyMeasurable (Function.uncurry fun y a => f y * (g a * sl (sl F a) y x)) (volume.prod volume)
  · exact ((hf.1.comp measurable_fst).mul ((hg.1.comp measurable_snd).mul (H.1.m.comp (measurable_snd.prodMk (cons_mp.1.measurable.comp (measurable_fst.prodMk (measurable_const (a := x)))))))).aestronglyMeasurable
  --> x✝ : Y × Y;  y z : Y
  --> ⊢ ‖Function.uncurry (fun y a => f y * (g a * sl (sl F a) y x)) (y, z)‖ ≤ (C * ∏ i, w (x i)) * (‖f (y, z).1‖ * w (y, z).1 * (‖g (y, z).2‖ * w (y, z).2))
  have := mul_le_mul_of_nonneg_left (h (Fin.cons z (Fin.cons y x))) (abs_nonneg (f y * g z))
  --> this : |f y * g z| * |F (Fin.cons z (Fin.cons y x))| ≤ |f y * g z| * (C * ∏ i, w (Fin.cons z (Fin.cons y x) i))
  simp [Fin.prod_univ_succ, sl] at this ⊢; /-> this : |f y| * |g z| * |F (Fin.cons z (Fin.cons y x))| ≤ |f y| * |g z| * (C * (w z * (w y * ∏ x_1, w (x x_1))))  ⊢ |f y| * (|g z| * |F (Fin.cons z (Fin.cons y x))|) ≤ (C * ∏ i, w (x i)) * (|f y| * w y * (|g z| * w z)) -/ linarith
lemma adj1 {F : Fn Y n} {G : Fn Y (n+1)} (a : NA F) (b : NA G) (hf : Orb f) : ip (cr f F) G = (n+1) * ip F (an f G) := adj a.1 b.1 b.2 hf
lemma adj2 {F : Fn Y n} {G : Fn Y (n+1)} (a : NA F) (b : NA G) (hf : Orb f) : ip G (cr f F) = (n+1) * ip (an f G) F := by
  rw [ip_comm, adj1 a b hf, ip_comm]
lemma ccip {F G : Fn Y (n+1)} (a : NA F) (b : NA G) (hf : Orb f) (hg : Orb g) :
    ip (cr f F) (cr g G) = (n+2) * (ip f g * ip F G - (n+1) * ip (an g F) (an f G)) := by
  rw [adj1 a (b.c hg) hf, car b.1 hg hf, ip_sub' (b.sq.const_smul _) ((b.a hf).c hg).sq a.sq, ip_smul', adj2 (b.a hf) a hg]; push_cast; /-> ⊢ (↑n + 1 + 1) * … = (↑n + 2) * (ip f g * ip F G - (↑n + 1) * ip (an g F) (an f G)) -/ ring
def r1 (F : Fn Y 18) (f g : Y → ℝ) := 18 * ip (an f F) (an g F)
def r2 (F : Fn Y 18) (f g h k : Y → ℝ) := 306 * ip (an g (an f F)) (an k (an h F))
variable {F : Fn Y 18} {h k : Y → ℝ} (H : NA F) (hf : Orb f) (hg : Orb g) (hh : Orb h) (hk : Orb k)
include H hf hg hh hk
lemma r2a : r2 F f g h k = - r2 F f g k h := by simp [r2, an_an H hk hh, ip, integral_neg]
lemma r2b : r2 F f g h k = r2 F g f k h := by simp [r2, an_an H hk hh, an_an H hg hf, ip]
lemma gform : ip (cr f (an g F)) (cr h (an k F)) = ip f h * r1 F g k + r2 F g h f k := by
  rw [ccip (H.a hg) (H.a hk) hf hh, r2a H hg hh hf hk, r1, r2]; push_cast; /-> ⊢ (16 + 2) * (ip f h * ip (an g F) (an k F) - (16 + 1) * ip (an h (an g F)) (an f (an k F))) = ip f h * (18 * ip (an g F) (an k F)) + -(306 * ip (an h (an g F)) (an f (an k F))) -/ ring
lemma qform : 1/380 * ip (cr f (cr g F)) (cr h (cr k F)) = (ip f h * ip g k - ip f k * ip g h) * ip F F
    - ip f h * r1 F k g - ip g k * r1 F h f + ip g h * r1 F k f + ip f k * r1 F h g + r2 F h k f g := by
  rw [ccip (H.c hg) (H.c hk) hf hh, ccip H H hg hk, car H.1 hg hh, car H.1 hk hf,
    ip_sub2 (H.sq.const_smul _) ((H.a hh).c hg).sq (H.sq.const_smul _) ((H.a hf).c hk).sq, ccip (H.a hh) (H.a hf) hg hk]
  --> ⊢ 1 / 380 * ((↑18 + 2) * (ip f h * ((↑17 + 2) * (ip g k * ip F F - (↑17 + 1) * ip (an k F) (an g F))) - (↑18 + 1) * (ip (ip h g • F) (ip f k • F) - ip (ip h g • F) (cr k (an f F)) - ip (cr g (an h F)) (ip f k • F) + (↑16 + 2) * (ip g k * ip (an h F) (an f F) - (↑16 + 1) * ip (an k (an h F)) (an g (an f F)))))) = …
  simp only [ip_smul, ip_smul', adj1 (H.a hh) H hg, adj2 (H.a hf) H hk, r1, r2, ip_comm h g]; push_cast; ring
end
instance : MeasureSpace Bool := ⟨Measure.count⟩
instance : IsFiniteMeasure (volume : Measure Bool) := inferInstanceAs (IsFiniteMeasure Measure.count)
abbrev SY := Space × Bool
def so (f : Space → ℝ) (b : Bool) (y : SY) : ℝ := f y.1 * dl y.2 b
lemma int_bool (f : Bool → ℝ) : ∫ b, f b = ∑ b, f b := by
  change ∫ b, f b ∂Measure.count = _
  simp
lemma int_so (f : Space → ℝ) (b) (G : SY → ℝ) : ∫ y, so f b y * G y = ∫ x, f x * G (x,b) := by
  have := integral_prod_mul (μ := volume) (ν := volume) (fun x => f x * G (x,b)) (fun c : Bool => dl c b)
  --> this : ∫ (z : Space × Bool), f z.1 * G (z.1, b) * dl z.2 b ∂volume.prod volume = (∫ (x : Space), f x * G (x, b)) * ∫ (y : Bool), dl y b
  rw [int_bool] at this
  --> this : … = (∫ (x : Space), f x * G (x, b)) * ∑ b_1, dl b_1 b
  refine Eq.trans (integral_congr_ae (.of_forall fun ⟨x,c⟩ => ?_)) (this.trans (by simp [dl]))
  --> x✝ : SY;  x : Space;  c : Bool
  --> ⊢ (fun y => so f b y * G y) (x, c) = f (x, c).1 * G ((x, c).1, b) * dl (x, c).2 b
  by_cases h : c = b <;> simp [so,dl,h]
lemma ip_so (f g b c) : ip (so f b) (so g c) = ip f g * dl b c := by
  rw [ip, int_so]; /-> ⊢ ∫ (x : Space), f x * so g c (x, b) = ip f g * dl b c -/ simp only [so, ← mul_assoc, integral_mul_const, ip]
lemma Orb.so {f : Space → ℝ} (h : Orb f) (b) : Orb (so f b) := by
  have m : Measurable (_root_.so f b) := (h.1.comp measurable_fst).mul ((measurable_of_finite fun c : Bool => dl c b).comp measurable_snd)
  exact ⟨m, (h.2.comp_fst (volume : Measure Bool)).mono m.aestronglyMeasurable (.of_forall fun y => by simp only [_root_.so, dl]; /-> y : Space × Bool  ⊢ ‖f y.1 * if y.2 = b then 1 else 0‖ ≤ ‖f y.1‖ -/ split_ifs <;> simp)⟩
def R1 (F : Fn SY 18) (f g : Space → ℝ) := ∑ b, r1 F (so f b) (so g b)
def R2 (F : Fn SY 18) (f g h k : Space → ℝ) := ∑ b, ∑ c, r2 F (so f b) (so g c) (so h b) (so k c)
def PP (M : ℕ) := range M ×ˢ range M
structure RDM (M : ℕ) (γ : ℕ → ℕ → ℝ) (Γ : ℕ → ℕ → ℕ → ℕ → ℝ) : Prop where
  s : ∀ p q r s, Γ p q r s = Γ q p s r
  q : PS (PP M) fun a b => 4 * dl a.1 b.1 * dl a.2 b.2 - 2 * dl a.1 b.2 * dl a.2 b.1 - 2 * dl a.1 b.1 * γ a.2 b.2
    - 2 * dl a.2 b.2 * γ a.1 b.1 + dl a.1 b.2 * γ a.2 b.1 + dl a.2 b.1 * γ a.1 b.2 + Γ a.1 a.2 b.1 b.2
  g : ∀ m : ℕ → ℕ → ℝ, PS (PP M) fun a b => dl a.1 b.1 * γ a.2 b.2 + Γ a.2 b.1 a.1 b.2 - m a.1 a.2 * γ b.1 b.2 - m b.1 b.2 * γ a.1 a.2 + m a.1 a.2 * m b.1 b.2
  t : PS (PP M) fun a b => 3 * dl a.1 b.1 * γ a.2 b.2 - 2 * Γ a.2 b.1 b.2 a.1 - Γ a.2 b.1 a.1 b.2
lemma pauli1 {F : Fn SY 18} (H : NA F) (N : ip F F = 1) {f} (hf : Orb f) : R1 F f f ≤ 2 * ip f f := by
  have := fun b : Bool => ip_nn (cr (so f b) F)
  --> this : ∀ (b : Bool), 0 ≤ ip (cr (so f b) F) (cr (so f b) F)
  simp only [ccip H H (hf.so _) (hf.so _), ip_so, N, dl] at this
  --> this : ∀ (b : Bool), 0 ≤ (↑17 + 2) * ((ip f f * if True then 1 else 0) * 1 - (↑17 + 1) * ip (an (so f b) F) (an (so f b) F))
  simp [R1, r1] at this ⊢; /-> this : 0 ≤ (17 + 2) * (ip f f - (17 + 1) * ip (an (so f false) F) (an (so f false) F)) ∧ 0 ≤ (17 + 2) * (ip f f - (17 + 1) * ip (an (so f true) F) (an (so f true) F))  ⊢ 18 * ip (an (so f true) F) (an (so f true) F) + 18 * ip (an (so f false) F) (an (so f false) F) ≤ 2 * ip f f -/ linarith [this.1, this.2]
lemma rdm {F : Fn SY 18} (H : NA F) (N : ip F F = 1) {f : ℕ → Space → ℝ} (hf : ∀ p, Orb (f p)) {M}
    (on : ∀ p < M, ∀ q < M, ip (f p) (f q) = dl p q) : RDM M (fun p q => R1 F (f p) (f q)) fun p q r s => R2 F (f p) (f q) (f r) (f s) := by
  have o (p b) := (hf p).so b
  --> o : ∀ (p : ℕ) (b : Bool), Orb (so (f p) b)
  have d1 (b : Bool) : dl b b = 1 := by simp [dl]
  have d2 : dl true false = 0 := by simp [dl]
  have d3 : dl false true = 0 := by simp [dl]
  have s1 (f g) : r1 F f g = r1 F g f := by rw [r1, ip_comm, r1]
  have s2 (f g h k) : r2 F f g h k = r2 F h k f g := by rw [r2, ip_comm, r2]
  let E (b c) (a : ℕ × ℕ) := cr (so (f a.1) b) (an (so (f a.2) c) F)
  have sE (b c a) : Sq (E b c a) := ((H.a (o _ _)).c (o _ _)).sq
  constructor
  --> ⊢ ∀ (p q r s : ℕ), R2 F (f p) (f q) (f r) (f s) = R2 F (f q) (f p) (f s) (f r)
  · intro p q r s; unfold R2; rw [sum_comm]; sc; /-> p q r s : ℕ;  x✝³ : Bool;  x✝² : x✝³ ∈ univ;  x✝¹ : Bool;  x✝ : x✝¹ ∈ univ  ⊢ r2 F (so (f p) x✝¹) (so (f q) x✝³) (so (f r) x✝¹) (so (f s) x✝³) = r2 F (so (f q) x✝³) (so (f p) x✝¹) (so (f s) x✝³) (so (f r) x✝¹) -/ exact r2b H (o _ _) (o _ _) (o _ _) (o _ _)
  --> ⊢ PS (PP M) fun a b => 4 * dl a.1 b.1 * dl a.2 b.2 - 2 * dl a.1 b.2 * dl a.2 b.1 - 2 * dl a.1 b.1 * R1 F (f a.2) (f b.2) - 2 * dl a.2 b.2 * R1 F (f a.1) (f b.1) + dl a.1 b.2 * R1 F (f a.2) (f b.1) + dl a.2 b.1 * R1 F (f a.1) (f b.2) + R2 F (f a.1) (f a.2) (f b.1) (f b.2)
  · have h (b c) := (ps_ip (s := PP M) fun a : ℕ × ℕ => ((H.c (o a.2 c)).c (o a.1 b)).sq).mul (k := 1/380) (by norm_num)
    --> h : ∀ (b c : Bool), PS (PP M) fun i j => 1 / 380 * ip (cr (so (f i.1) b) (cr (so (f i.2) c) F)) (cr (so (f j.1) b) (cr (so (f j.2) c) F))
    refine ((((h true true).add (h true false)).add (h false true)).add (h false false)).congr fun ⟨p,q⟩ a ⟨r,s⟩ b => ?_
    --> x✝¹ x✝ : ℕ × ℕ;  p q : ℕ;  a : (p, q) ∈ PP M;  r s : ℕ;  b : (r, s) ∈ PP M  ⊢ (long)
    simp only [PP, mem_product, mem_range] at a b
    --> a : p < M ∧ q < M;  b : r < M ∧ s < M  ⊢ (long)
    simp only [qform H (o _ _) (o _ _) (o _ _) (o _ _), ip_so, on, a, b, N, d1, d2, d3, R1, R2, Fintype.sum_bool]
    simp only [s2 (so (f r) _), s1 (so (f r) _), s1 (so (f s) _)]; ring
  --> ⊢ ∀ (m : ℕ → ℕ → ℝ), PS (PP M) fun a b => dl a.1 b.1 * R1 F (f a.2) (f b.2) + R2 F (f a.2) (f b.1) (f a.1) (f b.2) - m a.1 a.2 * R1 F (f b.1) (f b.2) - m b.1 b.2 * R1 F (f a.1) (f a.2) + m a.1 a.2 * m b.1 b.2
  · intro m
    --> m : ℕ → ℕ → ℝ
    have k (a) := (sE true true a).add (sE false false a)
    --> k : ∀ (a : ℕ × ℕ), MemLp (E true true a + E false false a) 2 volume
    have e (b a) : ip F (E b b a) = r1 F (so (f a.1) b) (so (f a.2) b) := by rw [adj2 (H.a (o _ _)) H (o _ _), r1]; /-> ⊢ (↑17 + 1) * ip (an (so (f a.1) b) F) (an (so (f a.2) b) F) = 18 * ip (an (so (f a.1) b) F) (an (so (f a.2) b) F) -/ norm_num
    refine (ps_ip fun a => (k a).sub (H.sq.const_smul (m a.1 a.2))).congr fun ⟨p,q⟩ a ⟨r,s⟩ b => ?_
    --> x✝¹ x✝ : ℕ × ℕ;  p q : ℕ;  a : (p, q) ∈ PP M;  r s : ℕ;  b : (r, s) ∈ PP M
    --> ⊢ ip (E true true (p, q) + E false false (p, q) - m (p, q).1 (p, q).2 • F) (E true true (r, s) + E false false (r, s) - m (r, s).1 (r, s).2 • F) = dl (p, q).1 (r, s).1 * R1 F (f (p, q).2) (f (r, s).2) + R2 F (f (p, q).2) (f (r, s).1) (f (p, q).1) (f (r, s).2) - m (p, q).1 (p, q).2 * R1 F (f (r, s).1) (f (r, s).2) - m (r, s).1 (r, s).2 * R1 F (f (p, q).1) (f (p, q).2) + m (p, q).1 (p, q).2 * m (r, s).1 (r, s).2
    simp only [PP, mem_product, mem_range] at a b
    --> a : p < M ∧ q < M;  b : r < M ∧ s < M
    rw [ip_sub2 (k _) (H.sq.const_smul _) (k _) (H.sq.const_smul _), ip_add (sE _ _ _) (sE _ _ _) (k _)]
    --> ⊢ ip (E true true (p, q)) (E true true (r, s) + E false false (r, s)) + ip (E false false (p, q)) (E true true (r, s) + E false false (r, s)) - ip (E true true (p, q) + E false false (p, q)) (m (r, s).1 (r, s).2 • F) - ip (m (p, q).1 (p, q).2 • F) (E true true (r, s) + E false false (r, s)) + ip (m (p, q).1 (p, q).2 • F) (m (r, s).1 (r, s).2 • F) = …
    simp only [ip_smul, ip_smul', ip_comm (_ + _) F, ip_add' (sE _ _ _) (sE _ _ _) (sE _ _ _), ip_add' (sE _ _ _) (sE _ _ _) H.sq, e]
    simp only [E, gform H (o _ _) (o _ _) (o _ _) (o _ _), ip_so, on, a, b, N, d1, d2, d3, R1, R2, Fintype.sum_bool]; ring
  --> ⊢ PS (PP M) fun a b => 3 * dl a.1 b.1 * R1 F (f a.2) (f b.2) - 2 * R2 F (f a.2) (f b.1) (f b.2) (f a.1) - R2 F (f a.2) (f b.1) (f a.1) (f b.2)
  · refine ((ps_ip fun a => (sE true true a).sub (sE false false a)).add (((ps_ip (sE true false)).add (ps_ip (sE false true))).mul zero_le_two)).congr fun ⟨p,q⟩ a ⟨r,s⟩ b => ?_
    --> x✝¹ x✝ : ℕ × ℕ;  p q : ℕ;  a : (p, q) ∈ PP M;  r s : ℕ;  b : (r, s) ∈ PP M
    --> ⊢ ip (E true true (p, q) - E false false (p, q)) (E true true (r, s) - E false false (r, s)) + 2 * (ip (E true false (p, q)) (E true false (r, s)) + ip (E false true (p, q)) (E false true (r, s))) = 3 * dl (p, q).1 (r, s).1 * R1 F (f (p, q).2) (f (r, s).2) - 2 * R2 F (f (p, q).2) (f (r, s).1) (f (r, s).2) (f (p, q).1) - R2 F (f (p, q).2) (f (r, s).1) (f (p, q).1) (f (r, s).2)
    simp only [PP, mem_product, mem_range] at a b
    --> a : p < M ∧ q < M;  b : r < M ∧ s < M
    rw [ip_sub2 (sE _ _ _) (sE _ _ _) (sE _ _ _) (sE _ _ _)]
    --> ⊢ ip (E true true (p, q)) (E true true (r, s)) - ip (E true true (p, q)) (E false false (r, s)) - ip (E false false (p, q)) (E true true (r, s)) + ip (E false false (p, q)) (E false false (r, s)) + … = …
    simp only [E, gform H (o _ _) (o _ _) (o _ _) (o _ _), ip_so, on, a, b, N, d1, d2, d3, R1, R2, Fintype.sum_bool, r2a H (o q _) (o r _) (o s _) (o p _)]; ring
end
end
section
open MeasureTheory Finset
noncomputable section
abbrev Cf := Fin 18 → Space
instance (n) : (volume : Measure (Fin n → Space)).IsAddHaarMeasure := Measure.pi.isAddHaarMeasure _
def ev (i : Fin 18) (k : Fin 3) : Cf := Pi.single i (ee k)
def ki (i : Fin 18) (ψ : Cf → ℝ) := ∑ k, ip (D (ev i k) ψ) (D (ev i k) ψ)
def CC {n} (F : Fn Space n) := Continuous F ∧ HasCompactSupport F
section
variable {n : ℕ}
lemma CC.sq {F : Fn Space n} (h : CC F) : Sq F := h.1.memLp_of_hasCompactSupport h.2
lemma CC.hi {F V : Fn Space n} (h : CC F) (v : Continuous V) : HI (fun x => V x * F x^2) (pot V F) :=
  _root_.hi ((v.mul (h.1.pow 2)).integrable_of_hasCompactSupport (h.2.mono fun x a b => a (by simp [b])))
lemma hcs {A B} [TopologicalSpace A] [TopologicalSpace B] [T2Space B] {F : A → ℝ} {G : B → ℝ} (h : HasCompactSupport F) (p : A → B) (c : Continuous p)
    (e : ∀ b, (∀ a, p a = b → F a = 0) → G b = 0) : HasCompactSupport G :=
  .intro (IsCompact.image h c) fun b hb => e b fun a ha => image_eq_zero_of_notMem_tsupport fun k => hb ⟨a,k,ha⟩
lemma CC.s {F : Fn Space (n+1)} (h : CC F) (x) : HasCompactSupport fun y => sl F y x := hcs h.2 (· 0) (by fun_prop) fun y e => e _ rfl
lemma CC.bd {F : Fn Space n} (h : CC F) : ∃ (w : Space → ℝ) (C : ℝ), Orb w ∧ (∀ y, 0 ≤ w y) ∧ 0 ≤ C ∧ ∀ x, |F x| ≤ C * ∏ i, w (x i) := by
  obtain ⟨C,hC⟩ := h.1.bounded_above_of_compact_support h.2
  --> C : ℝ;  hC : ∀ (x : Fin n → Space), ‖F x‖ ≤ C
  obtain ⟨R,-,hR⟩ := h.2.exists_pos_le_norm
  --> R : ℝ;  hR : ∀ (x : Fin n → Space), R ≤ ‖x‖ → F x = 0
  have c := (norm_nonneg _).trans (hC 0)
  --> c : 0 ≤ C
  have p (y) : 0 ≤ (Metric.ball (0:Space) R).indicator (fun _ => (1:ℝ)) y := Set.indicator_nonneg (by simp) _
  --> p : ∀ (y : Space), 0 ≤ (Metric.ball 0 R).indicator (fun x => 1) y
  refine ⟨_, C, ⟨measurable_const.indicator measurableSet_ball, memLp_indicator_const _ measurableSet_ball _ (.inr measure_ball_lt_top.ne)⟩, p, c, fun x => ?_⟩
  --> x : Fin n → Space  ⊢ |F x| ≤ C * ∏ i, (Metric.ball 0 R).indicator (fun x => 1) (x i)
  rcases le_or_gt R ‖x‖ with a | a
  --> a : R ≤ ‖x‖
  · rw [hR x a, abs_zero]; /-> ⊢ 0 ≤ C * ∏ i, (Metric.ball 0 R).indicator (fun x => 1) (x i) -/ exact mul_nonneg c (prod_nonneg fun _ _ => p _)
  --> a : ‖x‖ < R
  · rw [prod_eq_one fun i _ => Set.indicator_of_mem (mem_ball_zero_iff.2 ((norm_le_pi_norm x i).trans_lt a)) (fun _ => (1:ℝ))]; /-> ⊢ |F x| ≤ C * 1 -/ simpa using hC x
lemma CC.nice {F : Fn Space n} (h : CC F) : Nice F := ⟨h.1.measurable, h.bd⟩
def sp (F : Fn SY n) (s : Fin n → Bool) : Fn Space n := fun x => F fun i => (x i, s i)
lemma ip_sp {F G : Fn SY n} (a : Sq F) (b : Sq G) : ip F G = ∑ s, ip (sp F s) (sp G s) := by
  have m := (volume_measurePreserving_arrowProdEquivProdArrow Space Bool (Fin n)).symm
  --> m : MeasurePreserving (⇑(MeasurableEquiv.arrowProdEquivProdArrow Space Bool (Fin n)).symm) volume volume
  rw [ip, ← m.integral_comp']
  --> ⊢ ∫ (x : (Fin n → Space) × (Fin n → Bool)), F ((MeasurableEquiv.arrowProdEquivProdArrow Space Bool (Fin n)).symm x) * G ((MeasurableEquiv.arrowProdEquivProdArrow Space Bool (Fin n)).symm x) ∂volume = ∑ s, ip (sp F s) (sp G s)
  refine (integral_prod_symm _ (m.integrable_comp_of_integrable (sqi a b))).trans ?_
  --> ⊢ ∫ (y : Fin n → Bool) (x : Fin n → Space), ((fun x => F x * G x) ∘ ⇑…) (x, y) = ∑ s, ip (sp F s) (sp G s)
  rw [integral_fintype .of_finite]
  --> ⊢ ∑ x, volume.real {x} • ∫ (x_1 : Fin n → Space), … (x_1, x) = ∑ s, ip (sp F s) (sp G s)
  refine sum_congr rfl fun s _ => ?_
  --> s : Fin n → Bool;  x✝ : s ∈ univ
  --> ⊢ volume.real {s} • ∫ (x : Fin n → Space), … (x, s) = ip (sp F s) (sp G s)
  have this (b : Bool) : volume ({b} : Set Bool) = 1 := Measure.count_singleton b
  have : (volume : Measure (Fin n → Bool)).real {s} = 1 := by simp [Measure.real, volume_pi, this]
  rw [this, one_smul]; /-> ⊢ … = ip (sp F s) (sp G s) -/ rfl
lemma sp_an (F : Fn SY (n+1)) (f b s) : sp (an (so f b) F) s = an f (sp F (Fin.cons b s)) := by
  ext x; simp only [sp, an, int_so, sl]; congr! 4; funext i; /-> x : Fin n → Space;  x✝ : Space;  i : Fin (n + 1)  ⊢ Fin.cons (x✝, b) (fun i => (x i, s i)) i = (Fin.cons x✝ x i, Fin.cons b s i) -/ cases i using Fin.cases <;> simp
lemma sum_cs (F : (Fin (n+1) → Bool) → ℝ) : ∑ s, F s = ∑ b, ∑ s, F (Fin.cons b s) := by
  rw [← (Fin.consEquiv fun _ => Bool).sum_comp, Fintype.sum_prod_type]; rfl
end
def Ts (ψ : Cf → ℝ) := Sm ψ ∧ HasCompactSupport ψ
variable {ψ : Cf → ℝ}
lemma Ts.cc (h : Ts ψ) : CC ψ := ⟨h.1.continuous, h.2⟩
lemma Ts.d (h : Ts ψ) (v) : CC (D v ψ) := ⟨smc h.1 v, h.2.fderiv_apply ℝ v⟩
def pm (c : ℝ) (σ : Equiv.Perm (Fin 18)) (ψ : Cf → ℝ) : Cf → ℝ := fun x => c * ψ (x ∘ σ)
lemma Ts.pm (h : Ts ψ) (c σ) : Ts (pm c σ ψ) :=
  ⟨contDiff_const.mul (h.1.comp (contDiff_pi.2 fun i => contDiff_apply ℝ Space (σ i))),
   hcs h.2 (fun x i => x (σ.symm i)) (by fun_prop) fun x e => by simp [_root_.pm, e (x ∘ σ) (by simp)]⟩
lemma ip_pm (c σ) : ip (pm c σ ψ) (pm c σ ψ) = c^2 * ip ψ ψ := by
  rw [ip, ip, ← int_perm (fun x => ψ x * ψ x) σ, ← integral_const_mul]; congr! 2; simp only [pm]; /-> x✝ : Cf  ⊢ c * ψ (x✝ ∘ ⇑σ) * (c * ψ (x✝ ∘ ⇑σ)) = c ^ 2 * (ψ (x✝ ∘ ⇑σ) * ψ (x✝ ∘ ⇑σ)) -/ ring
lemma pot_pm (V : Cf → ℝ) (c) (σ : Equiv.Perm (Fin 18)) : pot (fun x => V (x ∘ σ)) (pm c σ ψ) = c^2 * pot V ψ := by
  rw [pot, pot, ← int_perm (fun x => V x * ψ x^2) σ, ← integral_const_mul]; congr! 2; simp only [pm]; /-> x✝ : Fin 18 → Space  ⊢ V (x✝ ∘ ⇑σ) * (c * ψ (x✝ ∘ ⇑σ)) ^ 2 = c ^ 2 * (V (x✝ ∘ ⇑σ) * ψ (x✝ ∘ ⇑σ) ^ 2) -/ ring
lemma ki_pm (h : Ts ψ) (c σ i) : ki (σ i) (pm c σ ψ) = c^2 * ki i ψ := by
  have this (k) : D (ev (σ i) k) (pm c σ ψ) = pm c σ (D (ev i k) ψ) := funext fun x => D_eq (h.pm c σ).1 (by
    --> k : Fin 3;  x : Cf  ⊢ HasDerivAt (fun t => pm c σ ψ (x + t • ev (σ i) k)) (pm c σ (D (ev i k) ψ) x) 0
    have this (t : ℝ) : (x + t • ev (σ i) k) ∘ σ = x ∘ σ + t • ev i k := by funext j; /-> j : Fin 18  ⊢ ((x + t • ev (σ i) k) ∘ ⇑σ) j = (x ∘ ⇑σ + t • ev i k) j -/ simp [ev, Pi.single_apply]
    simp only [pm, this]; /-> ⊢ HasDerivAt (fun t => c * ψ (x ∘ ⇑σ + t • ev i k)) (c * D (ev i k) ψ (x ∘ ⇑σ)) 0 -/ exact (hD h.1 _ _).const_mul c)
  simp only [ki, this, ip_pm, mul_sum]
def sg (σ : Equiv.Perm (Fin 18)) : ℝ := ((Equiv.Perm.sign σ : ℤ) : ℝ)
lemma sg_mul (σ τ) : sg (σ*τ) = sg σ * sg τ := by simp [sg]
lemma sg_sq (σ) : sg σ ^2 = 1 := by rcases Int.units_eq_one_or (Equiv.Perm.sign σ) with h | h <;> simp [sg,h]
lemma sg_swap {i j} (h : i ≠ j) : sg (Equiv.swap i j) = -1 := by simp [sg,h]
def s0 (i : Fin 18) : Bool := decide (i.val < 9)
lemma s0_swap {i j} (h : s0 i = s0 j) (k) : s0 (Equiv.swap i j k) = s0 k := by rw [Equiv.swap_apply_def]; /-> ⊢ s0 (if k = i then j else if k = j then i else k) = s0 k -/ split_ifs <;> simp [*]
lemma pauli_perm (h : Pauli 9 ψ) (σ : Equiv.Perm (Fin 18)) (e : ∀ i, s0 (σ i) = s0 i) (x) : ψ (x ∘ σ) = sg σ * ψ x := by
  induction hn : σ.support.card using Nat.strong_induction_on generalizing σ x with | _ n ih =>
  --> n : ℕ
  --> ih : ∀ m < n, ∀ (σ : Equiv.Perm (Fin 18)), (∀ (i : Fin 18), s0 (σ i) = s0 i) → ∀ (x : Fin 18 → Space), #σ.support = m → ψ (x ∘ ⇑σ) = sg σ * ψ x
  --> hn : #σ.support = n
  by_cases a : ∀ i, σ i = i
  --> a : ∀ (i : Fin 18), σ i = i
  · obtain rfl : σ = 1 := Equiv.ext a
    --> ⊢ ψ (x ∘ ⇑1) = sg 1 * ψ x
    simp [sg]
  --> a : ¬∀ (i : Fin 18), σ i = i
  obtain ⟨i,a⟩ := not_forall.1 a
  --> i : Fin 18;  a : ¬σ i = i
  have := ih _ (hn ▸ Equiv.Perm.card_support_swap_mul a) _ (fun k => by simp [s0_swap (e i).symm, e]) (x ∘ Equiv.swap i (σ i)) rfl
  --> this : ψ ((x ∘ ⇑(Equiv.swap i (σ i))) ∘ ⇑(Equiv.swap i (σ i) * σ)) = sg (Equiv.swap i (σ i) * σ) * ψ (x ∘ ⇑(Equiv.swap i (σ i)))
  rw [h i _ (Ne.symm a) (by simpa [s0] using (e i).symm), sg_mul, sg_swap (Ne.symm a)] at this
  --> this : ψ ((x ∘ ⇑(Equiv.swap i (σ i))) ∘ ⇑(Equiv.swap i (σ i) * σ)) = -1 * sg σ * -ψ x
  simpa [Function.comp_def] using this
lemma spinor (h : Pauli 9 ψ) : ∃ (F : Fn SY 18) (c : (Fin 18 → Bool) → ℝ) (σ : (Fin 18 → Bool) → Equiv.Perm (Fin 18)),
    (∀ (τ : Equiv.Perm (Fin 18)) y, F (y ∘ τ) = sg τ * F y) ∧ (∀ s, sp F s = pm (c s) (σ s) ψ) ∧ ∑ s, c s^2 = 1 := by
  classical
  let P (s : Fin 18 → Bool) := ∃ σ : Equiv.Perm (Fin 18), ∀ i, s (σ i) = s0 i
  have this (s) : ∃ σ : Equiv.Perm (Fin 18), P s → ∀ i, s (σ i) = s0 i := by
    by_cases a : P s
    --> a : P s
    · exact a.imp fun _ h _ => h
    --> a : ¬P s
    · exact ⟨1, fun h => (a h).elim⟩
  choose σ hσ using this
  --> σ : (Fin 18 → Bool) → Equiv.Perm (Fin 18)
  --> hσ : ∀ (s : Fin 18 → Bool), P s → ∀ (i : Fin 18), s ((σ s) i) = s0 i
  let c (s) := if P s then sg (σ s) else 0
  obtain ⟨k,hk⟩ : ∃ k : ℝ, ∑ s, (k * c s)^2 = 1 := by
    have : 0 < ∑ s, c s^2 := sum_pos' (fun _ _ => sq_nonneg _) ⟨s0, mem_univ _, by simp [c, show P s0 from ⟨1, fun _ => rfl⟩, sg_sq]⟩
    exact ⟨(√(∑ s, c s^2))⁻¹, by simp only [mul_pow, ← mul_sum]; /-> ⊢ (√(∑ s, c s ^ 2))⁻¹ ^ 2 * ∑ i, c i ^ 2 = 1 -/ rw [inv_pow, Real.sq_sqrt this.le, inv_mul_cancel₀ this.ne']⟩
  have key (s : Fin 18 → Bool) (x : Cf) (τ : Equiv.Perm (Fin 18)) : k * c (s ∘ τ) * ψ (x ∘ τ ∘ σ (s ∘ τ)) = sg τ * (k * c s * ψ (x ∘ σ s)) := by
    by_cases a : P s
    --> a : P s
    · have b : P (s ∘ τ) := ⟨τ⁻¹ * σ s, by simpa using hσ s a⟩
      have := pauli_perm h ((σ s)⁻¹ * τ * σ (s ∘ τ)) (fun i => by rw [← hσ s a]; simpa using hσ _ b i) (x ∘ σ s)
      --> this : ψ ((x ∘ ⇑(σ s)) ∘ ⇑((σ s)⁻¹ * τ * σ (s ∘ ⇑τ))) = sg ((σ s)⁻¹ * τ * σ (s ∘ ⇑τ)) * ψ (x ∘ ⇑(σ s))
      rw [show (x ∘ σ s) ∘ ⇑((σ s)⁻¹ * τ * σ (s ∘ τ)) = x ∘ τ ∘ σ (s ∘ τ) by funext i; simp, sg_mul, sg_mul, show sg (σ s)⁻¹ = sg (σ s) by simp [sg]] at this
      --> this : ψ (x ∘ ⇑τ ∘ ⇑(σ (s ∘ ⇑τ))) = sg (σ s) * sg τ * sg (σ (s ∘ ⇑τ)) * ψ (x ∘ ⇑(σ s))
      simp only [c,a,b,if_true,this]; /-> ⊢ k * sg (σ (s ∘ ⇑τ)) * (sg (σ s) * sg τ * sg (σ (s ∘ ⇑τ)) * ψ (x ∘ ⇑(σ s))) = sg τ * (k * sg (σ s) * ψ (x ∘ ⇑(σ s))) -/ linear_combination k * sg (σ s) * sg τ * ψ (x ∘ σ s) * sg_sq (σ (s ∘ τ))
    --> a : ¬P s
    · have b : ¬ P (s ∘ τ) := fun ⟨ρ,e⟩ => a ⟨τ*ρ,e⟩
      simp [c,a,b]
  exact ⟨fun y => k * c (Prod.snd ∘ y) * ψ (Prod.fst ∘ y ∘ σ (Prod.snd ∘ y)), fun s => k * c s, σ, fun τ y => key (Prod.snd ∘ y) (Prod.fst ∘ y) τ, fun s => rfl, hk⟩
def off : Finset (Fin 18 × Fin 18) := (univ : Finset (Fin 18)).offDiag
lemma mem_off {p} : p ∈ off ↔ p.1 ≠ p.2 := by simp [off]
lemma card_off : off.card = 306 := by simp [off]
lemma sum_off (f : Fin 18 × Fin 18 → ℝ) : ∑ p ∈ off, f p = ∑ i, ∑ j, f (i,j) - ∑ i, f (i,i) := by
  rw [← sum_product, ← diag_union_offDiag, sum_union (disjoint_diag_offDiag _), sum_diag, off]; /-> ⊢ ∑ p ∈ univ.offDiag, f p = ∑ i, f (i, i) + ∑ x ∈ univ.offDiag, f x - ∑ i, f (i, i) -/ ring
attribute [irreducible] off
lemma off_perm (σ : Equiv.Perm (Fin 18)) (f : Fin 18 → Fin 18 → ℝ) : ∑ p ∈ off, f (σ p.1) (σ p.2) = ∑ p ∈ off, f p.1 p.2 :=
  sum_equiv (σ.prodCongr σ) (by simp [mem_off]) (by simp)
def e1 (τ : ℝ) (U : Space → ℝ) (i : Fin 18) (ψ : Cf → ℝ) := τ/2 * ki i ψ + pot (fun x => U (x i)) ψ
def e2 (u : Space → Space → ℝ) (i j : Fin 18) (ψ : Cf → ℝ) := pot (fun x => u (x i) (x j)) ψ
def ES (τ U u) (ψ : Cf → ℝ) := ∑ i, e1 τ U i ψ + 1/2 * ∑ p ∈ off, e2 u p.1 p.2 ψ
def OB (τ : ℝ) (U : Space → ℝ) (M : ℕ) (f : ℕ → Space → ℝ) (O : ℕ → ℕ → ℝ) (nb : ℕ) (β : ℕ → Space → ℝ) (e : ℝ) :=
  ∀ g ∈ Good, 0 ≤ τ/2 * kin g + pot U g + e * ip g g + QF (range M) O (fun p => ip (f p) g) + ∑ k ∈ range nb, ip (β k) g^2
def TB (u : Space → Space → ℝ) (M : ℕ) (f : ℕ → Space → ℝ) (K : ℕ × ℕ → ℕ × ℕ → ℝ) :=
  ∀ g : Space × Space → ℝ, Continuous g → HasCompactSupport g →
    QF (PP M) K (fun a => ∫ z, f a.2 z * ∫ y, f a.1 y * g (y,z)) ≤ ∫ z, ∫ y, u y z * g (y,z)^2
variable {τ e : ℝ} {U : Space → ℝ} {u : Space → Space → ℝ} {M nb : ℕ} {f β : ℕ → Space → ℝ} {O : ℕ → ℕ → ℝ} {K : ℕ × ℕ → ℕ × ℕ → ℝ}
lemma hqf {α ι} [MeasureSpace α] (s : Finset ι) (K : ι → ι → ℝ) {F : ι → α → ℝ} (h : ∀ i, Sq (F i)) :
    HI (fun x => QF s K fun i => F i x) (∑ i ∈ s, ∑ j ∈ s, K i j * ip (F i) (F j)) :=
  HI.sum _ fun i => HI.sum _ fun j => ((hip (h i) (h j)).mul (K i j)).cg (fun x => by ring) rfl
lemma ob_slice (h : Ts ψ) (cU : Continuous U) (hf : ∀ p, Orb (f p)) (hb : ∀ p, Orb (β p)) (H : OB τ U M f O nb β e) :
    0 ≤ e1 τ U 0 ψ + e * ip ψ ψ + ∑ p ∈ range M, ∑ q ∈ range M, O p q * ip (an (f p) ψ) (an (f q) ψ) + ∑ k ∈ range nb, ip (an (β k) ψ) (an (β k) ψ) := by
  have b (k) := (h.cc.nice.a (hb k)).sq
  --> b : ∀ (k : ℕ), Sq (an (β k) ψ)
  refine ((((((HI.sum univ fun k => (hip (h.d (ev 0 k)).sq (h.d (ev 0 k)).sq).cons.1).mul (τ/2)).add (h.cc.hi (V := fun x => U (x 0)) (by fun_prop)).cons.1).add ((hip h.cc.sq h.cc.sq).cons.1.mul e)).add (hqf _ O fun p => (h.cc.nice.a (hf p)).sq)).add (HI.sum _ fun k => hip (b k) (b k))).nn fun x => ?_
  --> x : Fin 17 → Space
  --> ⊢ 0 ≤ ((((τ / 2 * ∑ i, ∫ (y : Space), sl (fun x => D (ev 0 i) ψ x * D (ev 0 i) ψ x) y x) + ∫ (y : Space), sl (fun x => U (x 0) * ψ x ^ 2) y x) + e * ∫ (y : Space), sl (fun x => ψ x * ψ x) y x) + QF (range M) O fun i => an (f i) ψ x) + ∑ i ∈ range nb, an (β i) ψ x * an (β i) ψ x
  have s : Sm fun y => sl ψ y x := h.1.comp (contDiff_pi.2 fun i => by cases i using Fin.cases; exact contDiff_id; /-> i✝ : Fin 17  ⊢ ContDiff ℝ ↑⊤ fun x_1 => Fin.cons x_1 x i✝.succ -/ exact contDiff_const)
  have d (k) : D (ee k) (fun y => sl ψ y x) = fun y => sl (D (ev 0 k) ψ) y x := funext fun y => D_eq s (by
    --> k : Fin 3;  y : Space  ⊢ HasDerivAt (fun t => sl ψ (y + t • ee k) x) (sl (D (ev 0 k) ψ) y x) 0
    have this (t : ℝ) : (Fin.cons (y + t • ee k) x : Cf) = Fin.cons y x + t • ev 0 k := by funext i; /-> i : Fin (17 + 1)  ⊢ Fin.cons (y + t • ee k) x i = (Fin.cons y x + t • ev 0 k) i -/ cases i using Fin.cases <;> simp [ev]
    simp only [sl, this]; /-> ⊢ HasDerivAt (fun t => ψ (Fin.cons y x + t • ev 0 k)) (D (ev 0 k) ψ (Fin.cons y x)) 0 -/ exact hD h.1 _ _)
  have := H _ ⟨s, h.cc.nice.s' x, fun k => by rw [d]; /-> k : Fin 3  ⊢ Sq fun y => sl (D (ev 0 k) ψ) y x -/ exact (h.d _).nice.s' x⟩
  --> this : 0 ≤ ((((τ / 2 * kin fun y => sl ψ y x) + pot U fun y => sl ψ y x) + e * ip (fun y => sl ψ y x) fun y => sl ψ y x) + QF (range M) O fun p => ip (f p) fun y => sl ψ y x) + ∑ k ∈ range nb, (ip (β k) fun y => sl ψ y x) ^ 2
  simp only [kin, d, sq (ip _ _)] at this; /-> this : 0 ≤ ((((τ / 2 * ∑ x_1, ip (fun y => sl (D (ev 0 x_1) ψ) y x) fun y => sl (D (ev 0 x_1) ψ) y x) + pot U fun y => sl ψ y x) + …) + …) + ∑ x_1 ∈ range nb, (ip (β x_1) fun y => sl ψ y x) * ip (β x_1) fun y => sl ψ y x -/ exact this
lemma tb_slice (h : Ts ψ) (cu : Continuous fun p : Space × Space => u p.1 p.2) (hf : ∀ p, Orb (f p)) (H : TB u M f K) :
    ∑ a ∈ PP M, ∑ b ∈ PP M, K a b * ip (an (f a.2) (an (f a.1) ψ)) (an (f b.2) (an (f b.1) ψ)) ≤ e2 u 0 1 ψ := by
  refine (hqf _ K fun a => ((h.cc.nice.a (hf a.1)).a (hf a.2)).sq).le (h.cc.hi (V := fun x => u (x 0) (x 1)) (cu.comp (f := fun x : Cf => (x 0, x 1)) (by fun_prop))).cons.1.cons.1 fun x => ?_
  --> x : Fin 16 → Space
  --> ⊢ (QF (PP M) K fun i => an (f i.2) (an (f i.1) ψ) x) ≤ ∫ (y : Space), sl (fun x => ∫ (y : Space), sl (fun x => u (x 0) (x 1) * ψ x ^ 2) y x) y x
  exact H (fun p => ψ (Fin.cons p.1 (Fin.cons p.2 x))) (h.cc.1.comp (by fun_prop)) (hcs h.2 (fun x => (x 0,x 1)) (by fun_prop) fun p e => e _ rfl)
lemma sum3 {ι κ μ} (s : Finset ι) (t : Finset κ) (r : Finset μ) (F : ι → κ → μ → ℝ) : ∑ a ∈ s, ∑ b ∈ t, ∑ c ∈ r, F a b c = ∑ b ∈ t, ∑ c ∈ r, ∑ a ∈ s, F a b c := by
  rw [sum_comm]; exact sum_congr rfl fun _ _ => sum_comm
lemma many (h : Ts ψ) (P : Pauli 9 ψ) (N : ip ψ ψ = 1) (cU : Continuous U) (cu : Continuous fun p : Space × Space => u p.1 p.2)
    (hf : ∀ p, Orb (f p)) (hb : ∀ p, Orb (β p)) (on : ∀ p < M, ∀ q < M, ip (f p) (f q) = dl p q)
    (H1 : OB τ U M f O nb β e) (H2 : TB u M f K) {c0 : ℝ}
    (H3 : ∀ γ Γ, RDM M γ Γ → c0 + ∑ p ∈ range M, ∑ q ∈ range M, O p q * γ p q ≤ 1/2 * ∑ a ∈ PP M, ∑ b ∈ PP M, K a b * Γ a.1 a.2 b.1 b.2) :
    c0 - 18 * e - 2 * ∑ k ∈ range nb, ip (β k) (β k) ≤ ES τ U u ψ := by
  obtain ⟨F,c,σ,aF,sF,hc⟩ := spinor P
  --> F : (Fin 18 → SY) → ℝ;  c : (Fin 18 → Bool) → ℝ;  σ : (Fin 18 → Bool) → Equiv.Perm (Fin 18)
  --> aF : ∀ (τ : Equiv.Perm (Fin 18)) (y : Fin 18 → SY), F (y ∘ ⇑τ) = sg τ * F y
  --> sF : ∀ (s : Fin 18 → Bool), sp F s = pm (c s) (σ s) ψ;  hc : ∑ s, c s ^ 2 = 1
  have T (s) : Ts (sp F s) := sF s ▸ h.pm _ _
  have na : NA F := by
    refine ⟨⟨?_, ?_⟩, anti_of fun i j e x => by rw [aF, sg_swap e]; /-> H1 : OB τ U M f O nb β e✝;  i j : Fin 18;  e : i ≠ j;  x : Fin 18 → SY  ⊢ -1 * F x = -F x -/ ring⟩
    --> ⊢ Measurable F
    · exact (measurable_from_prod_countable_left (f := fun p : Cf × (Fin 18 → Bool) => sp F p.2 p.1) fun s => (T s).cc.1.measurable).comp (MeasurableEquiv.arrowProdEquivProdArrow Space Bool (Fin 18)).measurable
    --> ⊢ ∃ w C, Orb w ∧ (∀ (y : SY), 0 ≤ w y) ∧ 0 ≤ C ∧ ∀ (x : Fin 18 → SY), |F x| ≤ C * ∏ i, w (x i)
    obtain ⟨w,C,o,p,c0,b⟩ := h.cc.bd
    --> H3 : ∀ (γ : ℕ → ℕ → ℝ) (Γ : ℕ → ℕ → ℕ → ℕ → ℝ), RDM M γ Γ → c0✝ + … ≤ …;  w : Space → ℝ;  C : ℝ
    --> o : Orb w;  p : ∀ (y : Space), 0 ≤ w y;  c0 : 0 ≤ C
    --> b : ∀ (x : Fin 18 → Space), |ψ x| ≤ C * ∏ i, w (x i)
    refine ⟨fun y => w y.1, C, ⟨o.1.comp measurable_fst, o.2.comp_fst (volume : Measure Bool)⟩, fun _ => p _, c0, fun y => ?_⟩
    --> y : Fin 18 → SY  ⊢ |F y| ≤ C * ∏ i, (fun y => w y.1) (y i)
    have k (s) : |c s| ≤ 1 := by rw [← sq_le_one_iff_abs_le_one, ← hc]; /-> ⊢ c s ^ 2 ≤ ∑ s, c s ^ 2 -/ exact single_le_sum (f := fun s => c s^2) (fun _ _ => sq_nonneg _) (mem_univ s)
    change |sp F (Prod.snd ∘ y) (Prod.fst ∘ y)| ≤ _
    --> ⊢ |sp F (Prod.snd ∘ y) (Prod.fst ∘ y)| ≤ C * ∏ i, (fun y => w y.1) (y i)
    rw [sF, pm, abs_mul, ← (σ (Prod.snd ∘ y)).prod_comp _ _ (by simp)]
    --> ⊢ |c (Prod.snd ∘ y)| * |ψ ((Prod.fst ∘ y) ∘ ⇑(σ (Prod.snd ∘ y)))| ≤ C * ∏ x, (fun y => w y.1) (y ((σ (Prod.snd ∘ y)) x))
    exact (mul_le_of_le_one_left (abs_nonneg _) (k _)).trans (b _)
  have n1 : ∑ s, ip (sp F s) (sp F s) = 1 := by simp only [sF, ip_pm, N, mul_one, hc]
  have n2 := (ip_sp na.sq na.sq).trans n1
  --> n2 : ip F F = 1
  have p1 {ψ} (h : Ts ψ) (c σ i) : e1 τ U (σ i) (pm c σ ψ) = c^2 * e1 τ U i ψ := by
    have := pot_pm (ψ := ψ) (fun x => U (x i)) c σ
    --> this : pot (fun x => U ((x ∘ ⇑σ) i)) (pm c σ ψ) = c ^ 2 * pot (fun x => U (x i)) ψ
    simp only [Function.comp] at this
    --> this : pot (fun x => U (x (σ i))) (pm c σ ψ) = c ^ 2 * pot (fun x => U (x i)) ψ
    rw [e1, e1, ki_pm h, this]; /-> ⊢ τ / 2 * (c ^ 2 * ki i ψ) + c ^ 2 * pot (fun x => U (x i)) ψ = c ^ 2 * (τ / 2 * ki i ψ + pot (fun x => U (x i)) ψ) -/ ring
  have p2 {ψ} (c σ i j) : e2 u (σ i) (σ j) (pm c σ ψ) = c^2 * e2 u i j ψ := pot_pm (fun x => u (x i) (x j)) c σ
  have sy (ρ : Equiv.Perm (Fin 18)) (Φ : (Cf → ℝ) → ℝ) : ∑ s, Φ (sp F s) = ∑ s, Φ (pm (sg ρ) ρ (sp F s)) := by
    refine Fintype.sum_equiv (Equiv.arrowCongr ρ.symm (Equiv.refl _)) _ _ fun s => congrArg Φ (funext fun x => ?_)
    --> s : Fin 18 → Bool;  x : Fin 18 → Space
    --> ⊢ sp F s x = pm (sg ρ) ρ (sp F (((Equiv.symm ρ).arrowCongr (Equiv.refl Bool)) s)) x
    change _ = sg ρ * F ((fun i => (x i, s i)) ∘ ρ)
    --> ⊢ sp F s x = sg ρ * F ((fun i => (x i, s i)) ∘ ⇑ρ)
    rw [aF, ← mul_assoc, ← sq, sg_sq, one_mul]; /-> ⊢ sp F s x = F fun i => (x i, s i) -/ rfl
  have q1 (i) : ∑ s, e1 τ U i (sp F s) = ∑ s, e1 τ U 0 (sp F s) := by
    rw [sy (Equiv.swap 0 i)]; refine sum_congr rfl fun s _ => ?_
    --> s : Fin 18 → Bool;  x✝ : s ∈ univ
    --> ⊢ e1 τ U i (pm (sg (Equiv.swap 0 i)) (Equiv.swap 0 i) (sp F s)) = e1 τ U 0 (sp F s)
    simpa [sg_sq] using p1 (T s) (sg (Equiv.swap 0 i)) (Equiv.swap 0 i) 0
  have q2 (p) (hp : p ∈ off) : ∑ s, e2 u p.1 p.2 (sp F s) = ∑ s, e2 u 0 1 (sp F s) := by
    obtain ⟨ρ,a,b⟩ := perm2 (mem_off.1 hp)
    --> ρ : Equiv.Perm (Fin (16 + 2));  a : ρ 0 = p.1;  b : ρ 1 = p.2
    rw [sy ρ, ← a, ← b]; /-> ⊢ ∑ s, e2 u (ρ 0) (ρ 1) (pm (sg ρ) ρ (sp F s)) = ∑ s, e2 u 0 1 (sp F s) -/ simp only [p2, sg_sq, one_mul]
  have E : ∑ s, ES τ U u (sp F s) = ES τ U u ψ := by
    rw [← one_mul (ES τ U u ψ), ← hc, sum_mul]; refine sum_congr rfl fun s _ => ?_
    --> s : Fin 18 → Bool;  x✝ : s ∈ univ  ⊢ ES τ U u (sp F s) = c s ^ 2 * ES τ U u ψ
    rw [sF, ES, ES, ← Equiv.sum_comp (σ s), ← off_perm (σ s) fun i j => e2 u i j _]
    --> ⊢ ∑ i, e1 τ U ((σ s) i) (pm (c s) (σ s) ψ) + 1 / 2 * ∑ p ∈ off, e2 u ((σ s) p.1) ((σ s) p.2) (pm (c s) (σ s) ψ) = c s ^ 2 * (∑ i, e1 τ U i ψ + 1 / 2 * ∑ p ∈ off, e2 u p.1 p.2 ψ)
    simp only [p1 h, p2, ← mul_sum]; /-> ⊢ c s ^ 2 * ∑ i, e1 τ U i ψ + 1 / 2 * (c s ^ 2 * ∑ i ∈ off, e2 u i.1 i.2 ψ) = c s ^ 2 * (∑ i, e1 τ U i ψ + 1 / 2 * ∑ i ∈ off, e2 u i.1 i.2 ψ) -/ ring
  rw [← E]; simp only [ES, sum_add_distrib, ← mul_sum]
  --> ⊢ … ≤ ∑ x, ∑ i, e1 τ U i (sp F x) + 1 / 2 * ∑ i, ∑ p ∈ off, e2 u p.1 p.2 (sp F i)
  rw [sum_comm, sum_comm (t := off), sum_congr rfl q2, sum_congr rfl fun i _ => q1 i, sum_const, sum_const, card_off, card_fin, nsmul_eq_mul, nsmul_eq_mul]
  --> ⊢ … ≤ ↑18 * ∑ s, e1 τ U 0 (sp F s) + 1 / 2 * (↑306 * ∑ s, e2 u 0 1 (sp F s))
  have g1 {f g} (a : Orb f) (b : Orb g) : R1 F f g = 18 * ∑ s, ip (an f (sp F s)) (an g (sp F s)) := by
    rw [sum_cs, R1, mul_sum]; refine sum_congr rfl fun c _ => ?_
    --> sF : ∀ (s : Fin 18 → Bool), sp F s = pm (c✝ s) (σ s) ψ;  hc : ∑ s, c✝ s ^ 2 = 1;  c : Bool
    --> x✝ : c ∈ univ
    --> ⊢ r1 F (so f c) (so g c) = 18 * ∑ s, ip (an f (sp F (Fin.cons c s))) (an g (sp F (Fin.cons c s)))
    rw [r1, ip_sp (na.a (a.so _)).sq (na.a (b.so _)).sq]; /-> ⊢ 18 * ∑ s, ip (sp (an (so f c) F) s) (sp (an (so g c) F) s) = … -/ simp only [sp_an]
  have g2 (p q r t) : R2 F (f p) (f q) (f r) (f t) = 306 * ∑ s, ip (an (f q) (an (f p) (sp F s))) (an (f t) (an (f r) (sp F s))) := by
    rw [sum_cs, R2, mul_sum]; refine sum_congr rfl fun c _ => ?_
    --> sF : ∀ (s : Fin 18 → Bool), sp F s = pm (c✝ s) (σ s) ψ;  hc : ∑ s, c✝ s ^ 2 = 1;  c : Bool
    --> x✝ : c ∈ univ
    --> ⊢ ∑ c_1, r2 F (so (f p) c) (so (f q) c_1) (so (f r) c) (so (f t) c_1) = 306 * ∑ s, ip (an (f q) (an (f p) (sp F (Fin.cons c s)))) (an (f t) (an (f r) (sp F (Fin.cons c s))))
    rw [sum_cs, mul_sum]; refine sum_congr rfl fun d _ => ?_
    --> d : Bool;  x✝ : d ∈ univ
    --> ⊢ r2 F (so (f p) c) (so (f q) d) (so (f r) c) (so (f t) d) = 306 * ∑ s, ip (an (f q) (an (f p) (sp F (Fin.cons c (Fin.cons d s))))) (an (f t) (an (f r) (sp F (Fin.cons c (Fin.cons d s)))))
    rw [r2, ip_sp ((na.a ((hf _).so _)).a ((hf _).so _)).sq ((na.a ((hf _).so _)).a ((hf _).so _)).sq]; /-> ⊢ 306 * ∑ s, ip (sp (an (so (f q) d) (an (so (f p) c) F)) s) (sp (an (so (f t) d) (an (so (f r) c) F)) s) = … -/ simp only [sp_an]
  have A := sum_nonneg (s := univ) fun s _ => ob_slice (T s) cU hf hb H1
  --> A : 0 ≤ ∑ i, (e1 τ U 0 (sp F i) + e * ip (sp F i) (sp F i) + ∑ p ∈ range M, ∑ q ∈ range M, O p q * ip (an (f p) (sp F i)) (an (f q) (sp F i)) + ∑ k ∈ range nb, ip (an (β k) (sp F i)) (an (β k) (sp F i)))
  have B := sum_le_sum (s := univ) fun s _ => tb_slice (T s) cu hf H2
  --> B : ∑ i, ∑ a ∈ PP M, ∑ b ∈ PP M, K a b * ip (an (f a.2) (an (f a.1) (sp F i))) (an (f b.2) (an (f b.1) (sp F i))) ≤ ∑ i, e2 u 0 1 (sp F i)
  have C := H3 _ _ (rdm na n2 hf on)
  --> C : c0 + ∑ p ∈ range M, ∑ q ∈ range M, O p q * R1 F (f p) (f q) ≤ 1 / 2 * ∑ a ∈ PP M, ∑ b ∈ PP M, K a b * R2 F (f a.1) (f a.2) (f b.1) (f b.2)
  have G := sum_le_sum (s := range nb) fun k _ => pauli1 na n2 (hb k)
  --> G : ∑ i ∈ range nb, R1 F (β i) (β i) ≤ ∑ i ∈ range nb, 2 * ip (β i) (β i)
  simp only [sum_add_distrib] at A
  --> A : 0 ≤ ∑ x, e1 τ U 0 (sp F x) + ∑ x, e * ip (sp F x) (sp F x) + ∑ x, ∑ p ∈ range M, ∑ q ∈ range M, O p q * ip (an (f p) (sp F x)) (an (f q) (sp F x)) + ∑ x, ∑ k ∈ range nb, ip (an (β k) (sp F x)) (an (β k) (sp F x))
  rw [sum3] at A B; rw [sum_comm (t := range nb)] at A
  --> B : ∑ b ∈ PP M, ∑ c ∈ PP M, ∑ a, K b c * ip (an (f b.2) (an (f b.1) (sp F a))) (an (f c.2) (an (f c.1) (sp F a))) ≤ ∑ i, e2 u 0 1 (sp F i)
  --> A : 0 ≤ … + ∑ b ∈ range M, ∑ c ∈ range M, ∑ a, O b c * ip (an (f b) (sp F a)) (an (f c) (sp F a)) + ∑ y ∈ range nb, ∑ x, ip (an (β y) (sp F x)) (an (β y) (sp F x))
  simp only [g1 (hf _) (hf _), g1 (hb _) (hb _), g2, mul_left_comm _ (18:ℝ), mul_left_comm _ (306:ℝ), ← mul_sum, n1] at A B C G
  --> A : 0 ≤ ∑ x, e1 τ U 0 (sp F x) + e * 1 + ∑ x ∈ range M, ∑ x_1 ∈ range M, O x x_1 * ∑ i, ip (an (f x) (sp F i)) (an (f x_1) (sp F i)) + …
  --> B : ∑ x ∈ PP M, ∑ x_1 ∈ PP M, K x x_1 * ∑ i, ip (an (f x.2) (an (f x.1) (sp F i))) (an (f x_1.2) (an (f x_1.1) (sp F i))) ≤ ∑ i, e2 u 0 1 (sp F i)
  --> C : c0 + 18 * ∑ i ∈ range M, ∑ i_1 ∈ range M, O i i_1 * ∑ s, ip (an (f i) (sp F s)) (an (f i_1) (sp F s)) ≤ 306 * (1 / 2 * ∑ i ∈ PP M, ∑ i_1 ∈ PP M, K i i_1 * ∑ s, ip (an (f i.2) (an (f i.1) (sp F s))) (an (f i_1.2) (an (f i_1.1) (sp F s))))
  --> G : 18 * ∑ i ∈ range nb, ∑ s, ip (an (β i) (sp F s)) (an (β i) (sp F s)) ≤ 2 * ∑ i ∈ range nb, ip (β i) (β i)
  simp only [Nat.cast_ofNat]
  --> ⊢ … ≤ 18 * ∑ s, e1 τ U 0 (sp F s) + 1 / 2 * (306 * ∑ s, e2 u 0 1 (sp F s))
  linarith only [A,B,C,G]
end
end
section
open MeasureTheory Finset
noncomputable section
variable {ψ : Cf → ℝ} {τ e : ℝ} {U : Space → ℝ} {u : Space → Space → ℝ}
abbrev BC2 (u : Space → Space → ℝ) := BC fun p : Space × Space => u p.1 p.2
def VS (U : Space → ℝ) (u : Space → Space → ℝ) (x : Cf) := ∑ i, U (x i) + 1/2 * ∑ p ∈ off, u (x p.1) (x p.2)
lemma b2 (b : BC2 u) (i j) : BC fun x : Cf => u (x i) (x j) := b.comp (f := fun x : Cf => (x i,x j)) (by fun_prop)
lemma b1 (b : BC U) (i) : BC fun x : Cf => U (x i) := b.comp (by fun_prop)
lemma cutoff (bU : BC U) (bu : BC2 u) (H : ∀ ψ, Ts ψ → Pauli 9 ψ → ip ψ ψ = 1 → e ≤ ES τ U u ψ)
    (s : Sm ψ) (P : Pauli 9 ψ) (s1 : Sq ψ) (s2 : ∀ i k, Sq (D (ev i k) ψ)) (N : 0 < ip ψ ψ) : e * ip ψ ψ ≤ ES τ U u ψ := by
  obtain ⟨B,tB,B0,Bs⟩ : ∃ B, Ts B ∧ B 0 = 1 ∧ ∀ (σ : Equiv.Perm (Fin 18)) x, B (x ∘ σ) = B x := by
    let b : ContDiffBump (0:Space) := ⟨1,2,one_pos,one_lt_two⟩
    refine ⟨fun x => ∏ i, b (x i), ⟨contDiff_prod fun i _ => b.contDiff.comp (contDiff_apply ℝ Space i), .intro (isCompact_univ_pi fun _ => b.hasCompactSupport) fun x h => ?_⟩, prod_eq_one fun _ _ => b.one_of_mem_closedBall (by simp [b]), fun σ x => Equiv.prod_comp σ fun i => b (x i)⟩
    --> x : Cf;  h : x ∉ Set.univ.pi fun x => tsupport ↑b  ⊢ ∏ i, ↑b (x i) = 0
    obtain ⟨i,h⟩ := not_forall.1 (mt Set.mem_univ_pi.2 h)
    --> i : Fin 18;  h : x i ∉ tsupport ↑b
    exact prod_eq_zero (mem_univ i) (image_eq_zero_of_notMem_tsupport h)
  let F (t : ℝ) (x : Cf) := B (t • x) * ψ x
  have sB (t : ℝ) : Sm fun x : Cf => B (t • x) := tB.1.comp (contDiff_const_smul t)
  have dF (t v x) : D v (F t) x = t * D v B (t • x) * ψ x + B (t • x) * D v ψ x := by
    rw [D_mul (sB t) s]; congr 2; apply D_eq (sB t)
    --> ⊢ HasDerivAt (fun t_1 => B (t • (x + t_1 • v))) (t * D v B (t • x)) 0
    simpa [D, smul_comm t] using hD tB.1 (t • v) (t • x)
  have bc {B : Cf → ℝ} (h : CC B) : BC B := ⟨h.1, h.1.bounded_above_of_compact_support h.2⟩
  have key {B g : Cf → ℝ} (b : BC B) (i : Integrable g) : ContinuousAt (fun t : ℝ => ∫ x, B (t • x) * g x) 0 := by
    have ⟨c,C,h⟩ := b
    --> c : Continuous B;  C : ℝ;  h : ∀ (x : Cf), |B x| ≤ C
    exact (continuous_of_dominated (fun t : ℝ => ((b.comp (continuous_const_smul t)).int i).1) (fun t => .of_forall fun x => by rw [norm_mul]; exact mul_le_mul_of_nonneg_right (h _) (norm_nonneg _)) (i.norm.const_mul C) (.of_forall fun x => by fun_prop)).continuousAt
  have b := bc tB.cc
  --> b : BC B
  have c1 {V} (h : BC V) : ContinuousAt (fun t => pot V (F t)) 0 :=
    (key (b.mul b) (hpot h s1).1).congr (.of_forall fun t => integral_congr_ae (.of_forall fun x => by simp only [F]; /-> V : Cf → ℝ;  h : BC V;  t : ℝ;  x : Cf  ⊢ B (t • x) * B (t • x) * (V x * ψ x ^ 2) = V x * (B (t • x) * ψ x) ^ 2 -/ ring))
  have c2 (i k) : ContinuousAt (fun t => ip (D (ev i k) (F t)) (D (ev i k) (F t))) 0 := by
    have d := bc (tB.d (ev i k))
    --> d : BC (D (ev i k) B)
    have I {B g : Cf → ℝ} (b : BC B) (i : Integrable g) (t : ℝ) := hi ((b.comp (continuous_const_smul t)).int i)
    --> I : ∀ {B g : Cf → ℝ}, BC B → Integrable g volume → ∀ (t : ℝ), HI (fun x => B (t • x) * g x) (∫ (x : Cf), B (t • x) * g x)
    have s2 := s2 i k
    --> s2 : Sq (D (ev i k) ψ)
    exact ((((continuousAt_pow 0 2).mul (key (d.mul d) (sqi s1 s1))).add ((continuousAt_id.const_mul 2).mul (key (d.mul b) (sqi s1 s2)))).add (key (b.mul b) (sqi s2 s2))).congr (.of_forall fun t =>
      (((((I (d.mul d) (sqi s1 s1) t).mul (t^2)).add ((I (d.mul b) (sqi s1 s2) t).mul (2*t))).add (I (b.mul b) (sqi s2 s2) t)).eq fun x => by rw [dF]; ring).symm)
  have c3 : ContinuousAt (fun t => ES τ U u (F t)) 0 :=
    (tendsto_finsetSum _ fun i _ => ((tendsto_finsetSum _ fun k _ => c2 i k).const_mul _).add (c1 (b1 bU i))).add ((tendsto_finsetSum _ fun p _ => c1 (b2 bu _ _)).const_mul _)
  have c4 : ContinuousAt (fun t => ip (F t) (F t)) 0 := by simpa [pot, ip, sq] using c1 (BC.const 1)
  have F0 : F 0 = ψ := by ext; /-> x✝ : Cf  ⊢ F 0 x✝ = ψ x✝ -/ simp [F,B0]
  have c3 := c3.tendsto.mono_left (nhdsWithin_le_nhds (s := {0}ᶜ))
  --> c3 : Filter.Tendsto (fun t => ES τ U u (F t)) (nhdsWithin 0 {0}ᶜ) (nhds (ES τ U u (F 0)))
  have c4 := c4.tendsto.mono_left (nhdsWithin_le_nhds (s := {0}ᶜ))
  --> c4 : Filter.Tendsto (fun t => ip (F t) (F t)) (nhdsWithin 0 {0}ᶜ) (nhds (ip (F 0) (F 0)))
  rw [F0] at c3 c4
  --> c3 : Filter.Tendsto (fun t => ES τ U u (F t)) (nhdsWithin 0 {0}ᶜ) (nhds (ES τ U u ψ))
  --> c4 : Filter.Tendsto (fun t => ip (F t) (F t)) (nhdsWithin 0 {0}ᶜ) (nhds (ip ψ ψ))
  refine le_of_tendsto_of_tendsto (c4.const_mul e) c3 ?_
  --> ⊢ (fun x => e * ip (F x) (F x)) ≤ᶠ[nhdsWithin 0 {0}ᶜ] fun t => ES τ U u (F t)
  filter_upwards [c4.eventually_const_lt N, self_mem_nhdsWithin] with t p (t0 : t ≠ 0)
  --> t : ℝ;  p : 0 < ip (F t) (F t);  t0 : t ≠ 0  ⊢ e * ip (F t) (F t) ≤ ES τ U u (F t)
  have T : Ts (F t) := ⟨(sB t).mul s, (tB.2.comp_smul t0).mul_right⟩
  obtain ⟨c,hc⟩ : ∃ c : ℝ, c^2 * ip (F t) (F t) = 1 := ⟨(√(ip (F t) (F t)))⁻¹, by rw [inv_pow, Real.sq_sqrt p.le, inv_mul_cancel₀ p.ne']⟩
  have h := H _ (T.pm c 1) (fun i j a b x => by
    --> i j : Fin 18;  a : i ≠ j;  b : ↑i < 9 ↔ ↑j < 9;  x : Fin 18 → Space
    --> ⊢ pm c 1 (F t) (x ∘ ⇑(Equiv.swap i j)) = -pm c 1 (F t) x
    change c * (B ((t • x) ∘ Equiv.swap i j) * ψ (x ∘ Equiv.swap i j)) = -(c * (B (t • x) * ψ x))
    rw [Bs, P i j a b]; ring) (by rw [ip_pm, hc])
  --> h : e ≤ ES τ U u (pm c 1 (F t))
  have k1 (i) : ki i (pm c 1 (F t)) = _ := ki_pm T c 1 i
  --> k1 : ∀ (i : Fin 18), ki i (pm c 1 (F t)) = c ^ 2 * ki i (F t)
  have k2 (V) : pot V (pm c 1 (F t)) = _ := pot_pm V c 1
  --> k2 : ∀ (V : Cf → ℝ), pot V (pm c 1 (F t)) = c ^ 2 * pot V (F t)
  have : ES τ U u (pm c 1 (F t)) = c^2 * ES τ U u (F t) := by simp only [ES, e1, e2, k1, k2, sum_add_distrib, ← mul_sum]; /-> ⊢ τ / 2 * (c ^ 2 * ∑ i, ki i (F t)) + c ^ 2 * ∑ i, pot (fun x => U (x i)) (F t) + 1 / 2 * (c ^ 2 * ∑ i ∈ off, pot (fun x => u (x i.1) (x i.2)) (F t)) = c ^ 2 * (τ / 2 * ∑ i, ki i (F t) + ∑ x, pot (fun x_1 => U (x_1 x)) (F t) + 1 / 2 * ∑ p ∈ off, pot (fun x => u (x p.1) (x p.2)) (F t)) -/ ring
  rw [this] at h; /-> h : e ≤ c ^ 2 * ES τ U u (F t) -/ linear_combination ip (F t) (F t) * h + ES τ U u (F t) * hc

def eri (u : Space → Space → ℝ) (f g : Space → ℝ) := ∫ z, ∫ y, u y z * f y * g z
lemma int_two (bu : BC2 u) {g : Fin 18 → Space → ℝ} (h : ∀ k, Integrable (g k)) {i j} (ne : i ≠ j) :
    HI (fun x : Cf => u (x i) (x j) * ∏ k, g k (x k)) (eri u (g i) (g j) * ∏ k, if k = i ∨ k = j then 1 else ∫ y, g k y) := by
  refine ⟨(b2 bu i j).int (Integrable.fintype_prod h), ?_⟩
  --> ⊢ ∫ (x : Cf), … x = eri u (g i) (g j) * …
  obtain ⟨σ,rfl,rfl⟩ := perm2 ne
  --> σ : Equiv.Perm (Fin (16 + 2));  ne : σ 0 ≠ σ 1
  --> ⊢ ∫ (x : Cf), (fun x => u (x (σ 0)) (x (σ 1)) * ∏ k, g k (x k)) x = eri u (g (σ 0)) (g (σ 1)) * ∏ k, if k = σ 0 ∨ k = σ 1 then 1 else ∫ (y : Space), g k y
  rw [← int_perm _ σ.symm, ← Equiv.prod_comp σ]
  --> ⊢ ∫ (x : Fin (16 + 2) → Space), u ((x ∘ ⇑(Equiv.symm σ)) (σ 0)) ((x ∘ ⇑(Equiv.symm σ)) (σ 1)) * ∏ k, g k ((x ∘ ⇑(Equiv.symm σ)) k) = eri u (g (σ 0)) (g (σ 1)) * ∏ i, if σ i = σ 0 ∨ σ i = σ 1 then 1 else ∫ (y : Space), g (σ i) y
  have e (x : Cf) : ∏ k, g k (x (σ.symm k)) = ∏ k, g (σ k) (x k) := by rw [← Equiv.prod_comp σ]; /-> ⊢ ∏ i, g (σ i) (x ((Equiv.symm σ) (σ i))) = ∏ k, g (σ k) (x k) -/ simp
  simp only [Function.comp, e, Equiv.symm_apply_apply, σ.injective.eq_iff]
  --> ⊢ ∫ (x : Fin (16 + 2) → Space), u (x 0) (x 1) * ∏ k, g (σ k) (x k) = eri u (g (σ 0)) (g (σ 1)) * ∏ x, if x = 0 ∨ x = 1 then 1 else ∫ (y : Space), g (σ x) y
  rw [← (hi ((b2 bu 0 1).int (Integrable.fintype_prod fun k => h (σ k)))).cons.1.cons.1.2]
  --> ⊢ ∫ (x : Fin 16 → Space), (fun x => ∫ (y : Space), sl (fun x => ∫ (y : Space), sl (fun x => u (x 0) (x 1) * ∏ i, g (σ i) (x i)) y x) y x) x = …
  simp only [sl, Fin.prod_univ_succ (n := 17), Fin.prod_univ_succ (n := 16), Fin.cons_zero, Fin.cons_succ, Fin.cons_one, ← mul_assoc]
  --> ⊢ ∫ (x : Fin 16 → Space) (y : Space) (y_1 : Space), u y_1 y * g (σ 0) y_1 * g (σ (Fin.succ 0)) y * ∏ x_1, g (σ x_1.succ.succ) (x x_1) = ((eri u (g (σ 0)) (g (σ 1)) * if True ∨ 0 = 1 then 1 else ∫ (y : Space), g (σ 0) y) * if Fin.succ 0 = 0 ∨ Fin.succ 0 = 1 then 1 else ∫ (y : Space), g (σ (Fin.succ 0)) y) * ∏ i, if i.succ.succ = 0 ∨ i.succ.succ = 1 then 1 else ∫ (y : Space), g (σ i.succ.succ) y
  simp only [integral_mul_const (∏ _ : Fin 16, _)]
  --> ⊢ ∫ (x : Fin 16 → Space), (∫ (a : Space) (a_1 : Space), u a_1 a * g (σ 0) a_1 * g (σ (Fin.succ 0)) a) * ∏ x_1, g (σ x_1.succ.succ) (x x_1) = …
  rw [integral_const_mul, integral_fintype_prod_volume_eq_prod]
  --> ⊢ … * ∏ i, ∫ (x : Space), g (σ i.succ.succ) x = …
  simp [eri, Fin.succ_succ_ne_one]
abbrev Pm := Equiv.Perm (Fin 18)
lemma exH : ∃ H : Finset Pm, ∀ σ, σ ∈ H ↔ ∀ i, s0 (σ i) = s0 i := by
  obtain ⟨H,h⟩ := (Set.toFinite {σ : Pm | ∀ i, s0 (σ i) = s0 i}).exists_finset
  --> H : Finset Pm;  h : ∀ (a : Pm), a ∈ H ↔ a ∈ {σ | ∀ (i : Fin 18), s0 (σ i) = s0 i}
  exact ⟨H,h⟩
lemma agree2 {σ ρ : Pm} {i j} (h : ∀ k, ¬(k = i ∨ k = j) → σ k = ρ k) : ρ = σ ∨ ρ = σ * Equiv.swap i j := by
  obtain ⟨a,ha⟩ := σ.surjective (ρ i)
  --> a : Fin 18;  ha : σ a = ρ i
  obtain ⟨b,hb⟩ := σ.surjective (ρ j)
  --> b : Fin 18;  hb : σ b = ρ j
  have inj := ρ.injective
  --> inj : Function.Injective ⇑ρ
  have a1 : a = i ∨ a = j := by by_contra n; /-> n : ¬(a = i ∨ a = j)  ⊢ False -/ exact n (.inl (inj ((h a n).symm.trans ha)))
  have b1 : b = i ∨ b = j := by by_contra n; /-> n : ¬(b = i ∨ b = j)  ⊢ False -/ exact n (.inr (inj ((h b n).symm.trans hb)))
  have : a = b → i = j := fun e => inj (by rw [← ha, ← hb, e])
  clear inj
  by_cases e : a = i
  --> e : a = i
  · left; refine Equiv.ext fun k => ?_; /-> k : Fin 18  ⊢ ρ k = σ k -/ grind
  --> e : ¬a = i
  · right; refine Equiv.ext fun k => ?_; rw [Equiv.Perm.mul_apply, Equiv.swap_apply_def]; /-> k : Fin 18  ⊢ ρ k = σ (if k = i then j else if k = j then i else k) -/ grind
lemma slater0 (bU : BC U) (bu : BC2 u) (HH : ∀ ψ, Ts ψ → Pauli 9 ψ → ip ψ ψ = 1 → e ≤ ES τ U u ψ)
    (f : Fin 18 → Space → ℝ) (hf : ∀ i, f i ∈ Good) (on : ∀ i j, s0 i = s0 j → ip (f i) (f j) = dl i j) :
    e ≤ ∑ i, (τ/2 * kin (f i) + pot U (f i)) + 1/2 * ∑ p ∈ off, (eri u (f p.1 * f p.1) (f p.2 * f p.2) - dl (s0 p.1) (s0 p.2) * eri u (f p.1 * f p.2) (f p.2 * f p.1)) := by
  obtain ⟨H,mH⟩ := exH
  --> H : Finset Pm;  mH : ∀ (σ : Pm), σ ∈ H ↔ ∀ (i : Fin 18), s0 (σ i) = s0 i
  have q (i) := (hf i).2.1
  --> q : ∀ (i : Fin 18), Sq (f i)
  have o {σ ρ} (a : σ ∈ H) (b : ρ ∈ H) (k) : ip (f (σ k)) (f (ρ k)) = dl (σ k) (ρ k) := on _ _ (((mH _).1 a k).trans ((mH _).1 b k).symm)
  have ms {σ i j} (e : s0 i = s0 j) (a : σ ∈ H) : σ * Equiv.swap i j ∈ H := (mH _).2 fun k => ((mH _).1 a _).trans (s0_swap e k)
  let T (g : Fin 18 → Fin 18 → Space → ℝ) : Cf → ℝ := ∑ σ ∈ H, sg σ • fun x => ∏ k, g k (σ k) (x k)
  have sT {g : Fin 18 → Fin 18 → Space → ℝ} (c : ∀ k a, Continuous (g k a) ∧ Sq (g k a)) : Sq (T g) := sq_lc fun σ => sq_pi (fun k => (c _ _).1.measurable) fun k => (c _ _).2
  have TT (g h x) : T g x * T h x = ∑ σ ∈ H, ∑ ρ ∈ H, sg σ * sg ρ * ∏ k, g k (σ k) (x k) * h k (ρ k) (x k) := by
    simp only [T, Finset.sum_apply, Pi.smul_apply, smul_eq_mul, sum_mul_sum, prod_mul_distrib]; sc; /-> x✝³ : Pm;  x✝² : x✝³ ∈ H;  x✝¹ : Pm;  x✝ : x✝¹ ∈ H  ⊢ (sg x✝³ * ∏ k, g k (x✝³ k) (x k)) * (sg x✝¹ * ∏ k, h k (x✝¹ k) (x k)) = sg x✝³ * sg x✝¹ * ((∏ x_1, g x_1 (x✝³ x_1) (x x_1)) * ∏ x_1, h x_1 (x✝¹ x_1) (x x_1)) -/ ring
  let R (i : Fin 18) (g : Fin 18 → Space → ℝ) (k a) := if k = i then g a else f a
  have one (i) {g h : Fin 18 → Space → ℝ} (a : ∀ k, Sq (g k)) (b : ∀ k, Sq (h k)) : ip (T (R i g)) (T (R i h)) = ∑ σ ∈ H, ip (g (σ i)) (h (σ i)) := by
    have s {g : Fin 18 → Space → ℝ} (a : ∀ k, Sq (g k)) (k c) : Sq (R i g k c) := by simp only [R]; split_ifs; exact a _; /-> h✝ : ¬k = i  ⊢ Sq (f c) -/ exact q _
    rw [ip, (HI.sum H fun σ => HI.sum H fun ρ => (HI.pi fun k => hip (s a k (σ k)) (s b k (ρ k))).mul (sg σ * sg ρ)).eq (TT _ _)]
    --> ⊢ ∑ i_1 ∈ H, ∑ i_2 ∈ H, sg i_1 * sg i_2 * ∏ i_3, ip (R i g i_3 (i_1 i_3)) (R i h i_3 (i_2 i_3)) = ∑ σ ∈ H, ip (g (σ i)) (h (σ i))
    refine sum_congr rfl fun σ hs => ?_
    --> σ : Pm;  hs : σ ∈ H
    --> ⊢ ∑ i_1 ∈ H, sg σ * sg i_1 * ∏ i_2, ip (R i g i_2 (σ i_2)) (R i h i_2 (i_1 i_2)) = ip (g (σ i)) (h (σ i))
    rw [sum_eq_single_of_mem σ hs, ← sq, sg_sq, one_mul, Fintype.prod_eq_single i]
    --> ⊢ ip (R i g i (σ i)) (R i h i (σ i)) = ip (g (σ i)) (h (σ i))
    · simp [R]
    --> ⊢ ∀ (x : Fin 18), x ≠ i → ip (R i g x (σ x)) (R i h x (σ x)) = 1
    · intro k n; /-> k : Fin 18;  n : k ≠ i  ⊢ ip (R i g k (σ k)) (R i h k (σ k)) = 1 -/ simp [R,n,o hs hs,dl]
    --> ⊢ ∀ b ∈ H, b ≠ σ → sg σ * sg b * ∏ i_1, ip (R i g i_1 (σ i_1)) (R i h i_1 (b i_1)) = 0
    · intro ρ hr n
      --> ρ : Pm;  hr : ρ ∈ H;  n : ρ ≠ σ
      --> ⊢ sg σ * sg ρ * ∏ i_1, ip (R i g i_1 (σ i_1)) (R i h i_1 (ρ i_1)) = 0
      obtain ⟨k,x,y⟩ : ∃ k, k ≠ i ∧ σ k ≠ ρ k := by
        contrapose! n; /-> n : ∀ (k : Fin 18), k ≠ i → σ k = ρ k  ⊢ ρ = σ -/ simpa [← Equiv.Perm.one_def] using agree2 (σ := σ) (ρ := ρ) (i := i) (j := i) (by simpa using n)
      rw [prod_eq_zero (mem_univ k) (by simp [R,x,o hs hr,dl,y]), mul_zero]
  let ψ := T fun _ => f
  have Rf (i) : T (R i f) = ψ := by simp [R,ψ]
  have Rp (i g) (σ : Pm) (x : Cf) : ∏ k, R i g k (σ k) (x k) = g (σ i) (x i) * ∏ k ∈ univ.erase i, f (σ k) (x k) := by
    rw [← mul_prod_erase _ _ (mem_univ i)]; /-> ⊢ R i g i (σ i) (x i) * ∏ x_1 ∈ univ.erase i, R i g x_1 (σ x_1) (x x_1) = … -/ exact congrArg₂ _ (by simp [R]) (prod_congr rfl fun k h => by simp [R, ne_of_mem_erase h])
  have Te (i g x) : T (R i g) x = ∑ σ ∈ H, sg σ * (g (σ i) (x i) * ∏ k ∈ univ.erase i, f (σ k) (x k)) := by simp only [T, Finset.sum_apply, Pi.smul_apply, smul_eq_mul, Rp]
  have sm : Sm ψ := sm_lc fun σ => contDiff_prod fun k _ => (hf _).1.comp (contDiff_apply ℝ Space k)
  have dψ (i k) : D (ev i k) ψ = T (R i fun a => D (ee k) (f a)) := funext fun x => D_eq sm (by
    --> i : Fin 18;  k : Fin 3;  x : Cf
    --> ⊢ HasDerivAt (fun t => ψ (x + t • ev i k)) (T (R i fun a => D (ee k) (f a)) x) 0
    rw [← Rf i]; simp only [Te]
    --> ⊢ HasDerivAt (fun t => ∑ σ ∈ H, sg σ * (f (σ i) ((x + t • ev i k) i) * ∏ k_1 ∈ univ.erase i, f (σ k_1) ((x + t • ev i k) k_1))) (∑ σ ∈ H, sg σ * (D (ee k) (f (σ i)) (x i) * ∏ k ∈ univ.erase i, f (σ k) (x k))) 0
    refine HasDerivAt.fun_sum fun σ _ => .const_mul _ (((hD (hf _).1 _ _).mul_const _).congr_of_eventuallyEq (.of_forall fun t => ?_))
    --> σ : Pm;  x✝ : σ ∈ H;  t : ℝ
    --> ⊢ (fun t => f (σ i) ((x + t • ev i k) i) * …) t = (fun y => f (σ i) (x i + y • ee k) * ∏ k ∈ univ.erase i, f (σ k) (x k)) t
    exact congrArg₂ _ (by simp [ev]) (prod_congr rfl fun k h => by simp [ev, ne_of_mem_erase h]))
  have N : ip ψ ψ = H.card := by rw [← Rf 0, one 0 q q]; /-> ⊢ ∑ σ ∈ H, ip (f (σ 0)) (f (σ 0)) = ↑(#H) -/ simp [on, dl]
  have pos : (0:ℝ) < H.card := Nat.cast_pos.2 (card_pos.2 ⟨1, (mH _).2 fun _ => rfl⟩)
  have h := cutoff bU bu HH sm (fun i j a b x => by
    --> i j : Fin 18;  a : i ≠ j;  b : ↑i < 9 ↔ ↑j < 9;  x : Fin 18 → Space
    --> ⊢ ψ (x ∘ ⇑(Equiv.swap i j)) = -ψ x
    have b : s0 i = s0 j := by simpa [s0] using b
    simp only [ψ, T, Finset.sum_apply, Pi.smul_apply, smul_eq_mul, ← sum_neg_distrib]
    --> ⊢ ∑ x_1 ∈ H, sg x_1 * ∏ x_2, f (x_1 x_2) ((x ∘ ⇑(Equiv.swap i j)) x_2) = ∑ x_1 ∈ H, -(sg x_1 * ∏ x_2, f (x_1 x_2) (x x_2))
    refine sum_equiv (Equiv.mulRight (Equiv.swap i j)) (fun σ => ⟨ms b, fun h => by simpa using ms b h⟩) fun σ _ => ?_
    --> σ : Pm;  x✝ : σ ∈ H
    --> ⊢ sg σ * ∏ x_1, f (σ x_1) ((x ∘ ⇑(Equiv.swap i j)) x_1) = -(sg ((Equiv.mulRight (Equiv.swap i j)) σ) * ∏ x_1, f (((Equiv.mulRight (Equiv.swap i j)) σ) x_1) (x x_1))
    rw [← Equiv.prod_comp (Equiv.swap i j)]; simp [sg_mul, sg_swap a]) (sT fun _ a => ⟨(hf a).1.continuous, q a⟩)
    (fun i k => dψ i k ▸ sT fun _ a => by simp only [R]; split_ifs; exacts [⟨smc (hf a).1 _, (hf a).2.2 k⟩, ⟨(hf a).1.continuous, q a⟩]) (N ▸ pos)
  --> h : e * ip ψ ψ ≤ ES τ U u ψ
  have E1 (i) : e1 τ U i ψ = ∑ σ ∈ H, (τ/2 * kin (f (σ i)) + pot U (f (σ i))) := by
    have p (x) : T (R i fun a y => U y * f a y) x = U (x i) * ψ x := by rw [← Rf i, Te, Te i (fun a y => U y * f a y), mul_sum]; sc; /-> x✝¹ : Pm;  x✝ : x✝¹ ∈ H  ⊢ sg x✝¹ * (U (x i) * f (x✝¹ i) (x i) * ∏ k ∈ univ.erase i, f (x✝¹ k) (x k)) = U (x i) * (sg x✝¹ * (f (x✝¹ i) (x i) * ∏ k ∈ univ.erase i, f (x✝¹ k) (x k))) -/ ring
    have a := one i (fun a => bU.sq (q a)) q
    --> a : ip (T (R i fun a x => U x * f a x)) (T (R i f)) = ∑ σ ∈ H, ip (fun x => U x * f (σ i) x) (f (σ i))
    simp only [ip, p, Rf, mul_assoc, ← sq] at a
    --> a : ∫ (x : Cf), U (x i) * ψ x ^ 2 = ∑ σ ∈ H, ∫ (x : Space), U x * f (σ i) x ^ 2
    simp only [e1, ki, dψ, one i (fun a => (hf a).2.2 _) (fun a => (hf a).2.2 _), pot, a, sum_add_distrib, ← mul_sum, kin]; /-> ⊢ τ / 2 * ∑ x, ∑ σ ∈ H, ip (D (ee x) (f (σ i))) (D (ee x) (f (σ i))) + ∑ σ ∈ H, ∫ (x : Space), U x * f (σ i) x ^ 2 = τ / 2 * ∑ i_1 ∈ H, ∑ k, ip (D (ee k) (f (i_1 i))) (D (ee k) (f (i_1 i))) + ∑ x ∈ H, ∫ (x_1 : Space), U x_1 * f (x i) x_1 ^ 2 -/ rw [sum_comm]
  let J (a b) := eri u (f a * f a) (f b * f b) - dl (s0 a) (s0 b) * eri u (f a * f b) (f b * f a)
  have E2 (p) (hp : p ∈ off) : e2 u p.1 p.2 ψ = ∑ σ ∈ H, J (σ p.1) (σ p.2) := by
    obtain ⟨i,j⟩ := p
    --> i j : Fin 18;  hp : (i, j) ∈ off  ⊢ e2 u (i, j).1 (i, j).2 ψ = ∑ σ ∈ H, J (σ (i, j).1) (σ (i, j).2)
    have ne : i ≠ j := mem_off.1 hp
    rw [e2, pot, (HI.sum H fun σ => HI.sum H fun ρ => (int_two bu (g := fun k => f (σ k) * f (ρ k)) (fun k => sqi (q _) (q _)) ne).mul (sg σ * sg ρ)).eq fun x => by
      --> x : Cf
      --> ⊢ u (x (i, j).1) (x (i, j).2) * ψ x ^ 2 = ∑ i_1 ∈ H, ∑ i_2 ∈ H, sg i_1 * sg i_2 * (u (x i) (x j) * ∏ k, (f (i_1 k) * f (i_2 k)) (x k))
      rw [sq, TT]; simp only [mul_sum, Pi.mul_apply]; sc; /-> x✝³ : Pm;  x✝² : x✝³ ∈ H;  x✝¹ : Pm;  x✝ : x✝¹ ∈ H  ⊢ u (x i) (x j) * (sg x✝³ * sg x✝¹ * ∏ k, f (x✝³ k) (x k) * f (x✝¹ k) (x k)) = sg x✝³ * sg x✝¹ * (u (x i) (x j) * ∏ x_1, f (x✝³ x_1) (x x_1) * f (x✝¹ x_1) (x x_1)) -/ ring]
    --> ⊢ ∑ i_1 ∈ H, ∑ i_2 ∈ H, sg i_1 * sg i_2 * (eri u (f (i_1 i) * f (i_2 i)) (f (i_1 j) * f (i_2 j)) * ∏ k, if k = i ∨ k = j then 1 else ∫ (y : Space), (f (i_1 k) * f (i_2 k)) y) = …
    refine sum_congr rfl fun σ hs => ?_
    --> σ : Pm;  hs : σ ∈ H
    --> ⊢ ∑ i_1 ∈ H, sg σ * sg i_1 * (eri u (f (σ i) * f (i_1 i)) (f (σ j) * f (i_1 j)) * ∏ k, if k = i ∨ k = j then 1 else ∫ (y : Space), (f (σ k) * f (i_1 k)) y) = J (σ (i, j).1) (σ (i, j).2)
    have n : σ * Equiv.swap i j ≠ σ := by simpa
    rw [sum_congr rfl (g := fun ρ => (if ρ = σ then eri u (f (σ i) * f (σ i)) (f (σ j) * f (σ j)) else 0) - if ρ = σ * Equiv.swap i j then eri u (f (σ i) * f (σ j)) (f (σ j) * f (σ i)) else 0)]
    --> ⊢ ∑ ρ ∈ H, ((if ρ = σ then eri u (f (σ i) * f (σ i)) (f (σ j) * f (σ j)) else 0) - if ρ = σ * Equiv.swap i j then eri u (f (σ i) * f (σ j)) (f (σ j) * f (σ i)) else 0) = J (σ (i, j).1) (σ (i, j).2)
    · have : σ * Equiv.swap i j ∈ H ↔ s0 i = s0 j := ⟨fun h => by simpa [(mH _).1 hs] using (mH _).1 h j, fun e => ms e hs⟩
      simp [J, hs, this, dl, (mH _).1 hs]
    --> ⊢ ∀ x ∈ H, sg σ * sg x * (eri u (f (σ i) * f (x i)) (f (σ j) * f (x j)) * ∏ k, if k = i ∨ k = j then 1 else ∫ (y : Space), (f (σ k) * f (x k)) y) = (if x = σ then eri u (f (σ i) * f (σ i)) (f (σ j) * f (σ j)) else 0) - if x = σ * Equiv.swap i j then eri u (f (σ i) * f (σ j)) (f (σ j) * f (σ i)) else 0
    intro ρ hr
    --> ρ : Pm;  hr : ρ ∈ H
    --> ⊢ sg σ * sg ρ * (eri u (f (σ i) * f (ρ i)) (f (σ j) * f (ρ j)) * ∏ k, if k = i ∨ k = j then 1 else ∫ (y : Space), (f (σ k) * f (ρ k)) y) = (if ρ = σ then … else 0) - if ρ = σ * Equiv.swap i j then … else 0
    have o' (k) : ∫ y, (f (σ k) * f (ρ k)) y = _ := o hs hr k
    --> o' : ∀ (k : Fin 18), ∫ (y : Space), (f (σ k) * f (ρ k)) y = dl (σ k) (ρ k)
    simp only [o']
    --> ⊢ sg σ * sg ρ * (… * ∏ x, if x = i ∨ x = j then 1 else dl (σ x) (ρ x)) = …
    by_cases a : ρ = σ
    --> a : ρ = σ
    · simp [a, ne, dl, ← sq (sg σ), sg_sq]
    --> a : ¬ρ = σ
    by_cases b : ρ = σ * Equiv.swap i j
    --> b : ρ = σ * Equiv.swap i j
    · rw [prod_eq_one fun k _ => by split_ifs with h; rfl; rw [not_or] at h; /-> k : Fin 18;  x✝ : k ∈ univ;  h : ¬k = i ∧ ¬k = j  ⊢ dl (σ k) (ρ k) = 1 -/ simp [b, dl, Equiv.swap_apply_of_ne_of_ne h.1 h.2]]
      --> ⊢ sg σ * sg ρ * (… * 1) = …
      simp [b, ne, sg_mul, sg_swap ne, ← sq (sg σ), sg_sq]
    --> b : ¬ρ = σ * Equiv.swap i j
    obtain ⟨k,x,y⟩ : ∃ k, ¬(k = i ∨ k = j) ∧ σ k ≠ ρ k := by
      by_contra h; /-> h : ¬∃ k, ¬(k = i ∨ k = j) ∧ σ k ≠ ρ k  ⊢ False -/ exact (agree2 fun k x => by_contra fun y => h ⟨k,x,y⟩).elim a b
    rw [prod_eq_zero (mem_univ k) (by simp [x,dl,y])]; /-> ⊢ sg σ * sg ρ * (… * 0) = … -/ simp [a,b]
  rw [N, ES, sum_congr rfl E2, sum_congr rfl fun i _ => E1 i, sum_comm, sum_comm (s := off), sum_congr rfl fun σ _ => off_perm σ J,
    sum_congr rfl fun (σ : Pm) _ => Equiv.sum_comp σ fun a => τ/2 * kin (f a) + pot U (f a), sum_const, sum_const, nsmul_eq_mul, nsmul_eq_mul] at h
  --> h : e * ↑(#H) ≤ ↑(#H) * ∑ i, (τ / 2 * kin (f i) + pot U (f i)) + 1 / 2 * (↑(#H) * ∑ p ∈ off, J p.1 p.2)
  apply le_of_mul_le_mul_left _ pos; simp only [J] at h; /-> h : e * ↑(#H) ≤ … + 1 / 2 * (↑(#H) * ∑ x ∈ off, (eri u (f x.1 * f x.1) (f x.2 * f x.2) - dl (s0 x.1) (s0 x.2) * eri u (f x.1 * f x.2) (f x.2 * f x.1)))  ⊢ ↑(#H) * e ≤ ↑(#H) * (… + …) -/ linarith only [h]
lemma slater (bU : BC U) (bu : BC2 u) (HH : ∀ ψ, Ts ψ → Pauli 9 ψ → ip ψ ψ = 1 → e ≤ ES τ U u ψ)
    (f : ℕ → Space → ℝ) (hf : ∀ i, f i ∈ Good) (on : ∀ i < 9, ∀ j < 9, ip (f i) (f j) = dl i j) :
    e ≤ 2 * ∑ i ∈ range 9, (τ/2 * kin (f i) + pot U (f i)) + ∑ i ∈ range 9, ∑ j ∈ range 9, (2 * eri u (f i * f i) (f j * f j) - eri u (f i * f j) (f j * f i)) := by
  have := slater0 bU bu HH (fun i => f (i.val % 9)) (fun _ => hf _) fun i j h => by
    --> i j : Fin 18;  h : s0 i = s0 j  ⊢ ip (f (↑i % 9)) (f (↑j % 9)) = dl i j
    rw [on _ (by omega) _ (by omega)]; simp only [s0, decide_eq_decide] at h; /-> h : ↑i < 9 ↔ ↑j < 9  ⊢ dl (↑i % 9) (↑j % 9) = dl i j -/ exact if_congr (by omega) rfl rfl
  --> this : e ≤ ∑ i, (τ / 2 * kin (f (↑i % 9)) + pot U (f (↑i % 9))) + 1 / 2 * ∑ p ∈ off, (eri u (f (↑p.1 % 9) * f (↑p.1 % 9)) (f (↑p.2 % 9) * f (↑p.2 % 9)) - dl (s0 p.1) (s0 p.2) * eri u (f (↑p.1 % 9) * f (↑p.2 % 9)) (f (↑p.2 % 9) * f (↑p.1 % 9)))
  have k (F : ℕ → Bool → ℝ) : ∑ i : Fin 18, F (i.val % 9) (s0 i) = ∑ i ∈ range 9, (F i true + F i false) := by
    simp [Fin.sum_univ_succ, sum_range_succ, s0]; ring
  rw [sum_off, k fun i _ => τ/2 * kin (f i) + pot U (f i), k fun i b => ∑ j : Fin 18, (eri u (f i * f i) (f (j.val%9) * f (j.val%9)) - dl b (s0 j) * eri u (f i * f (j.val%9)) (f (j.val%9) * f i))] at this
  have k2 := fun i b => k fun j c => eri u (f i * f i) (f j * f j) - dl b c * eri u (f i * f j) (f j * f i)
  --> k2 : ∀ (i : ℕ) (b : Bool), ∑ i_1, (eri u (f i * f i) (f (↑i_1 % 9) * f (↑i_1 % 9)) - dl b (s0 i_1) * eri u (f i * f (↑i_1 % 9)) (f (↑i_1 % 9) * f i)) = ∑ i_1 ∈ range 9, (eri u (f i * f i) (f i_1 * f i_1) - dl b true * eri u (f i * f i_1) (f i_1 * f i) + (eri u (f i * f i) (f i_1 * f i_1) - dl b false * eri u (f i * f i_1) (f i_1 * f i)))
  simp only [k2] at this
  simp [dl, sum_add_distrib, ← mul_sum] at this ⊢; /-> ⊢ e ≤ 2 * (τ / 2 * ∑ i ∈ range 9, kin (f i) + ∑ x ∈ range 9, pot U (f x)) + (2 * ∑ i ∈ range 9, ∑ i_1 ∈ range 9, eri u (f i * f i) (f i_1 * f i_1) - ∑ x ∈ range 9, ∑ x_1 ∈ range 9, eri u (f x * f x_1) (f x_1 * f x)) -/ linarith

/-! the Coulomb energy -/
def att (R : Space) (ψ : Cf → ℝ) := ∑ i, pot (fun x => 1/‖x i - R‖) ψ
def rep (ψ : Cf → ℝ) := ∑ p ∈ off, pot (fun x => 1/‖x p.1 - x p.2‖) ψ
def KK (ψ : Cf → ℝ) := ∑ i, ki i ψ
def V1 (U : Space → ℝ) (ψ : Cf → ℝ) := ∑ i, pot (fun x => U (x i)) ψ
def V2 (u : Space → Space → ℝ) (ψ : Cf → ℝ) := ∑ p ∈ off, e2 u p.1 p.2 ψ
lemma ES_eq : ES τ U u ψ = τ/2 * KK ψ + V1 U ψ + 1/2 * V2 u ψ := by simp only [ES, e1, sum_add_distrib, ← mul_sum, KK, V1, V2]
lemma KK_nn (ψ) : 0 ≤ KK ψ := sum_nonneg fun _ _ => sum_nonneg fun _ _ => ip_nn _
def pj (i : Fin 18) : Cf →L[ℝ] Space := ContinuousLinearMap.proj i
lemma pj1 (i k) : pj i (ev i k) = ee k := by simp [pj, ev]
lemma pj2 {i j} (h : i ≠ j) (k) : (pj i - pj j) (ev i k) = ee k := by simp [pj, ev, h.symm]
lemma cmp0 (h : Ts ψ) (L : Cf →L[ℝ] Space) (c i) (hv : ∀ k, L (ev i k) = ee k) {z ε : ℝ} {F : ℝ → ℝ} (cF : Continuous F) (e0 : 0 ≤ ε)
    (H : ∀ r, 0 < r → F r ≤ z/r + ε/r^2) : pot (fun x => F ‖L x-c‖) ψ ≤ z * pot (fun x => 1/‖L x-c‖) ψ + 4*ε*ki i ψ := by
  obtain ⟨v,a,b⟩ := hardy L c _ hv h.1 h.cc.sq fun k => (h.d _).sq
  --> v : ℝ;  a : HI (fun x => 1 / ‖L x - c‖ ^ 2 * ψ x ^ 2) v
  --> b : v ≤ 4 * ∑ k, ip (D (ev i k) ψ) (D (ev i k) ψ)
  have := (h.cc.hi (V := fun x => F ‖L x-c‖) (by fun_prop)).ale (((hi (coul_int L c _ hv h.1 h.cc.sq fun k => (h.d _).sq)).mul z).add (a.mul ε))
    ((aene L c _ hv).mono fun x hx => by linear_combination ψ x^2 * H _ hx)
  --> this : pot (fun x => F ‖L x - c‖) ψ ≤ (z * ∫ (x : Cf), 1 / ‖L x - c‖ * ψ x ^ 2) + ε * v
  unfold ki pot at *; /-> this : ∫ (x : Fin 18 → Space), (fun x => F ‖L x - c‖) x * ψ x ^ 2 ≤ (z * ∫ (x : Cf), 1 / ‖L x - c‖ * ψ x ^ 2) + ε * v  ⊢ ∫ (x : Cf), (fun x => F ‖L x - c‖) x * ψ x ^ 2 ≤ (z * ∫ (x : Cf), (fun x => 1 / ‖L x - c‖) x * ψ x ^ 2) + 4 * ε * ∑ k, ip (D (ev i k) ψ) (D (ev i k) ψ) -/ linear_combination this + ε * b
lemma cmp1 (h : Ts ψ) (c) {z ε : ℝ} {F : ℝ → ℝ} (cF : Continuous F) (e0 : 0 ≤ ε) (H : ∀ r, 0 < r → F r ≤ z/r + ε/r^2) :
    V1 (fun x => F ‖x-c‖) ψ ≤ z * att c ψ + 4*ε*KK ψ := by
  simp only [att, KK, mul_sum, ← sum_add_distrib]; /-> ⊢ V1 (fun x => F ‖x - c‖) ψ ≤ ∑ x, (z * pot (fun x_1 => 1 / ‖x_1 x - c‖) ψ + 4 * ε * ki x ψ) -/ exact sum_le_sum fun i _ => cmp0 h (pj i) c i (pj1 i) cF e0 H
lemma cmp2 (h : Ts ψ) {z ε : ℝ} {F : ℝ → ℝ} (cF : Continuous F) (e0 : 0 ≤ ε) (H : ∀ r, 0 < r → F r ≤ z/r + ε/r^2) :
    V2 (fun x y => F ‖x-y‖) ψ ≤ z * rep ψ + 68*ε*KK ψ := by
  have := sum_le_sum (s := off) fun p hp => cmp0 h _ 0 p.1 (pj2 (mem_off.1 hp)) cF e0 H
  --> this : ∑ i ∈ off, pot (fun x => F ‖(pj i.1 - pj i.2) x - 0‖) ψ ≤ ∑ i ∈ off, (z * pot (fun x => 1 / ‖(pj i.1 - pj i.2) x - 0‖) ψ + 4 * ε * ki i.1 ψ)
  simp only [sub_zero, sum_add_distrib, ← mul_sum, sum_off fun p => ki p.1 ψ] at this
  --> this : ∑ x ∈ off, pot (fun x_1 => F ‖(pj x.1 - pj x.2) x_1‖) ψ ≤ z * ∑ i ∈ off, pot (fun x => 1 / ‖(pj i.1 - pj i.2) x‖) ψ + 4 * ε * (∑ x, ∑ x_1, ki x ψ - ∑ x, ki x ψ)
  refine this.trans (add_le_add le_rfl (le_of_eq ?_))
  --> ⊢ 4 * ε * (∑ x, ∑ x_1, ki x ψ - ∑ x, ki x ψ) = 68 * ε * KK ψ
  simp [KK, ← mul_sum]; /-> ⊢ 4 * ε * (18 * ∑ i, ki i ψ - ∑ i, ki i ψ) = 68 * ε * ∑ i, ki i ψ -/ ring
lemma hV1 (h : Ts ψ) (c : Continuous U) : HI (fun x => (∑ i, U (x i)) * ψ x^2) (V1 U ψ) :=
  (HI.sum univ fun i => h.cc.hi (V := fun x => U (x i)) (by fun_prop)).cg (fun _ => sum_mul ..) rfl
lemma hV2 (h : Ts ψ) {F : ℝ → ℝ} (c : Continuous F) : HI (fun x => (∑ p ∈ off, F ‖x p.1-x p.2‖) * ψ x^2) (V2 (fun x y => F ‖x-y‖) ψ) :=
  (HI.sum off fun p => h.cc.hi (V := fun x => F ‖x p.1-x p.2‖) (by fun_prop)).cg (fun _ => sum_mul ..) rfl
lemma st_iff (l) : (molecule 18 9 l).IsState ψ ↔ Ts ψ ∧ Pauli 9 ψ ∧ ip ψ ψ = 1 := by
  simp only [Particles.IsState, Ts, molecule, ip, sq, and_assoc]
lemma en_eq (h : Ts ψ) (N : ip ψ ψ = 1) (l) : (molecule 18 9 l).energy ψ = 1/2 * KK ψ + 1/2 * rep ψ - (l.map fun n => n.1 * att n.2 ψ).sum + nuclearRepulsion l := by
  have a : HI (fun x => (∑ i, (l.map fun n => n.1/‖x i-n.2‖).sum) * ψ x^2) (l.map fun n => n.1 * att n.2 ψ).sum := by
    induction l with
    --> ⊢ HI (fun x => (∑ i, (List.map (fun n => n.1 / ‖x i - n.2‖) []).sum) * ψ x ^ 2) (List.map (fun n => n.1 * att n.2 ψ) []).sum
    | nil => simp [HI]
    | cons n l ih =>
      --> n : ℝ × Space
      --> ih : HI (fun x => (∑ i, (List.map (fun n => n.1 / ‖x i - n.2‖) l).sum) * ψ x ^ 2) (List.map (fun n => n.1 * att n.2 ψ) l).sum
      --> ⊢ HI (fun x => (∑ i, (List.map (fun n => n.1 / ‖x i - n.2‖) (n :: l)).sum) * ψ x ^ 2) (List.map (fun n => n.1 * att n.2 ψ) (n :: l)).sum
      refine (((HI.sum univ fun i => hi (coul_int (pj i) n.2 _ (pj1 i) h.1 h.cc.sq fun k => (h.d _).sq)).mul n.1).add ih).cg (fun x => ?_) rfl
      --> x : Cf
      --> ⊢ … = n.1 * ∑ i, 1 / ‖(pj i) x - n.2‖ * ψ x ^ 2 + (∑ i, (List.map (fun n => n.1 / ‖x i - n.2‖) l).sum) * ψ x ^ 2
      simp only [List.map_cons, List.sum_cons, sum_mul, mul_sum, ← sum_add_distrib, pj, ContinuousLinearMap.proj_apply]; sc; /-> x✝¹ : Fin 18;  x✝ : x✝¹ ∈ univ  ⊢ (n.1 / ‖x x✝¹ - n.2‖ + (List.map (fun n => n.1 / ‖x x✝¹ - n.2‖) l).sum) * ψ x ^ 2 = n.1 * (1 / ‖x x✝¹ - n.2‖ * ψ x ^ 2) + (List.map (fun n => n.1 / ‖x x✝¹ - n.2‖) l).sum * ψ x ^ 2 -/ ring
  have b : HI (fun x => ∑ p ∈ off, 1/‖x p.1-x p.2‖ * ψ x^2) (rep ψ) := HI.sum' off fun p hp => hi (by
    --> p : Fin 18 × Fin 18;  hp : p ∈ off  ⊢ Integrable (fun x => 1 / ‖x p.1 - x p.2‖ * ψ x ^ 2) volume
    simpa [pj] using coul_int _ 0 _ (pj2 (mem_off.1 hp)) h.1 h.cc.sq fun k => (h.d _).sq)
  have c : HI _ (KK ψ) := HI.sum univ fun i => HI.sum univ fun k => hip (h.d (ev i k)).sq (h.d (ev i k)).sq
  --> c : HI (fun x => ∑ i, ∑ i_1, D (ev i i_1) ψ x * D (ev i i_1) ψ x) (KK ψ)
  refine (((((c.mul (1/2)).add (b.mul (1/2))).sub a).add ((hip h.cc.sq h.cc.sq).mul (nuclearRepulsion l))).cg (fun x => ?_) (by rw [N, mul_one])).2
  --> x : Cf
  --> ⊢ kinetic (molecule 18 9 l).mass ψ x + (molecule 18 9 l).potential x * ψ x ^ 2 = 1 / 2 * ∑ i, ∑ i_1, D (ev i i_1) ψ x * D (ev i i_1) ψ x + 1 / 2 * ∑ p ∈ off, 1 / ‖x p.1 - x p.2‖ * ψ x ^ 2 - (∑ i, (List.map (fun n => n.1 / ‖x i - n.2‖) l).sum) * ψ x ^ 2 + nuclearRepulsion l * (ψ x * ψ x)
  have : ∑ p ∈ off, 1/‖x p.1-x p.2‖ = 2 * ∑ i, ∑ j ∈ Iio i, 1/‖x i-x j‖ := by
    rw [sum_off, two_mul]; simp only [sub_self, norm_zero, div_zero, sum_const_zero, sub_zero, ← filter_gt_eq_Iio, sum_filter]
    --> ⊢ ∑ x_1, ∑ x_2, 1 / ‖x x_1 - x x_2‖ = (∑ x_1, ∑ a, if a < x_1 then 1 / ‖x x_1 - x a‖ else 0) + ∑ x_1, ∑ a, if a < x_1 then 1 / ‖x x_1 - x a‖ else 0
    nth_rw 3 [sum_comm]; simp only [← sum_add_distrib]
    --> ⊢ ∑ x_1, ∑ x_2, 1 / ‖x x_1 - x x_2‖ = ∑ x_1, ∑ x_2, ((if x_2 < x_1 then 1 / ‖x x_1 - x x_2‖ else 0) + if x_1 < x_2 then 1 / ‖x x_2 - x x_1‖ else 0)
    refine sum_congr rfl fun i _ => sum_congr rfl fun j _ => ?_
    --> i : Fin 18;  x✝¹ : i ∈ univ;  j : Fin 18;  x✝ : j ∈ univ
    --> ⊢ 1 / ‖x i - x j‖ = (if j < i then 1 / ‖x i - x j‖ else 0) + if i < j then 1 / ‖x j - x i‖ else 0
    rcases lt_trichotomy i j with h | rfl | h
    --> h : i < j
    · simp [h, h.not_gt, norm_sub_rev]
    --> ⊢ 1 / ‖x i - x i‖ = (if i < i then 1 / ‖x i - x i‖ else 0) + if i < i then 1 / ‖x i - x i‖ else 0
    · simp
    --> h : j < i
    · simp [h, h.not_gt]
  rw [← sum_mul, this]
  --> ⊢ … = … + 1 / 2 * ((2 * ∑ i, ∑ j < i, 1 / ‖x i - x j‖) * ψ x ^ 2) - … + nuclearRepulsion l * (ψ x * ψ x)
  simp only [kinetic, molecule, coulomb, sum_sub_distrib, ← sum_div, D, ev, ee, ← sq]; ring
end
end
section
open MeasureTheory Finset
noncomputable section
section
open InnerProductSpace Submodule
variable {E A : Type*} [NormedAddCommGroup E] [InnerProductSpace ℝ E] [AddCommGroup A] [Module ℝ A]
lemma gs_abs (ι : A →ₗ[ℝ] E) (C : A →ₗ[ℝ] A) (sy : ∀ p q, inner ℝ (ι p) (ι (C q)) = inner ℝ (ι q) (ι (C p))) (b : ℕ → A) (l : ℕ → ℝ)
    (tr : ∀ k, ι (C (b k)) - l k • ι (b k) ∈ span ℝ ((fun k => ι (b k)) '' Set.Iio k)) (k) :
    ∃ y, ι y = gramSchmidtNormed ℝ (fun k => ι (b k)) k ∧ ι (C y) = l k • ι y := by
  let v := fun k => ι (b k)
  let W := span ℝ (v '' Set.Iio k)
  have h1 : ∀ x ∈ W, ∃ p, ι p = x ∧ ι (C p) ∈ W := by
    intro x hx
    --> x : E;  hx : x ∈ W
    induction hx using span_induction with
    | mem x h =>
      --> h : x ∈ v '' Set.Iio k
      obtain ⟨j,h,rfl⟩ := h
      --> j : ℕ;  h : j ∈ Set.Iio k  ⊢ ∃ p, ι p = v j ∧ ι (C p) ∈ W
      exact ⟨b j, rfl, (W.sub_mem_iff_left (W.smul_mem _ (subset_span ⟨j,h,rfl⟩))).1 (span_mono (Set.image_mono (Set.Iio_subset_Iio (le_of_lt h))) (tr j))⟩
    --> ⊢ ∃ p, ι p = 0 ∧ ι (C p) ∈ W
    | zero => exact ⟨0, by simp⟩
    --> tr : ∀ (k : ℕ), ι (C (b✝ k)) - l k • ι (b✝ k) ∈ span ℝ ((fun k => ι (b✝ k)) '' Set.Iio k);  y : E
    --> hx✝ : x ∈ span ℝ (v '' Set.Iio k);  hy✝ : y ∈ span ℝ (v '' Set.Iio k);  a : ∃ p, ι p = x ∧ ι (C p) ∈ W
    --> b : ∃ p, ι p = y ∧ ι (C p) ∈ W  ⊢ ∃ p, ι p = x + y ∧ ι (C p) ∈ W
    | add x y _ _ a b => obtain ⟨p,rfl,a⟩ := a; obtain ⟨q,rfl,b⟩ := b; /-> p : A;  a : ι (C p) ∈ W;  hx✝ : ι p ∈ span ℝ (v '' Set.Iio k);  q : A;  b : ι (C q) ∈ W;  hy✝ : ι q ∈ span ℝ (v '' Set.Iio k)  ⊢ ∃ p_1, ι p_1 = ι p + ι q ∧ ι (C p_1) ∈ W -/ exact ⟨p+q, by simpa using W.add_mem a b⟩
    --> c : ℝ;  hx✝ : x ∈ span ℝ (v '' Set.Iio k);  a : ∃ p, ι p = x ∧ ι (C p) ∈ W
    --> ⊢ ∃ p, ι p = c • x ∧ ι (C p) ∈ W
    | smul c x _ a => obtain ⟨p,rfl,a⟩ := a; /-> p : A;  a : ι (C p) ∈ W;  hx✝ : ι p ∈ span ℝ (v '' Set.Iio k)  ⊢ ∃ p_1, ι p_1 = c • ι p ∧ ι (C p_1) ∈ W -/ exact ⟨c • p, by simpa using W.smul_mem c a⟩
  have h2 : ∀ x ∈ W, inner ℝ (gramSchmidt ℝ v k) x = 0 := fun x hx =>
    mem_orthogonal_singleton_iff_inner_right.1 ((span_le.2 (by rintro _ ⟨j,h,rfl⟩; exact mem_orthogonal_singleton_iff_inner_right.2 (gramSchmidt_inv_triangular ℝ v h)) : W ≤ _) hx)
  have h3 : v k - gramSchmidt ℝ v k ∈ W := by
    rw [gramSchmidt_def, sub_sub_cancel]; simp only [W]; rw [← span_gramSchmidt_Iio]
    --> ⊢ ∑ i < k, (ℝ ∙ gramSchmidt ℝ v i).starProjection (v k) ∈ span ℝ (gramSchmidt ℝ v '' Set.Iio k)
    exact sum_mem fun j h => by rw [starProjection_singleton]; /-> j : ℕ;  h : j ∈ Iio k  ⊢ (⟪gramSchmidt ℝ v j, v k⟫_ℝ / ↑(‖gramSchmidt ℝ v j‖ ^ 2)) • gramSchmidt ℝ v j ∈ … -/ exact smul_mem _ _ (subset_span ⟨j, by simpa using h, rfl⟩)
  obtain ⟨p,a,c⟩ := h1 _ h3
  --> p : A;  a : ι p = v k - gramSchmidt ℝ v k;  c : ι (C p) ∈ W
  have e : ι (b k - p) = gramSchmidt ℝ v k := by simp [a,v]
  have m : ι (C (b k-p)) - l k • ι (b k-p) ∈ W := by
    convert W.add_mem (W.sub_mem (tr k) c) (W.smul_mem (l k) (a ▸ h3)) using 1
    --> ⊢ ι (C (b k - p)) - l k • ι (b k - p) = ι (C (b k)) - l k • ι (b k) - ι (C p) + l k • ι p
    simp only [map_sub]; /-> ⊢ ι (C (b k)) - ι (C p) - l k • (ι (b k) - ι p) = ι (C (b k)) - l k • ι (b k) - ι (C p) + l k • ι p -/ module
  generalize b k - p = y at e m
  --> y : A;  e : ι y = gramSchmidt ℝ v k;  m : ι (C y) - l k • ι y ∈ W
  obtain ⟨q,a,c⟩ := h1 _ m
  --> q : A;  a : ι q = ι (C y) - l k • ι y;  c : ι (C q) ∈ W
  have : ι q = 0 := by
    rw [← inner_self_eq_zero (𝕜 := ℝ)]; nth_rw 2 [a]
    --> ⊢ ⟪ι q, ι (C y) - l k • ι y⟫_ℝ = 0
    rw [inner_sub_right, sy, inner_smul_right, real_inner_comm (ι y) (ι q), e, h2 _ c, h2 _ (a ▸ m)]; /-> ⊢ 0 - l k * 0 = 0 -/ simp
  rw [a, sub_eq_zero] at this
  --> this : ι (C y) = l k • ι y
  exact ⟨‖gramSchmidt ℝ v k‖⁻¹ • y, by simp [e, gramSchmidtNormed, v], by simp only [map_smul, this]; /-> ⊢ ‖gramSchmidt ℝ v k‖⁻¹ • l k • ι y = l k • ‖gramSchmidt ℝ v k‖⁻¹ • ι y -/ module⟩
lemma gs_in (v : ℕ → E) (f : E) (t : ℕ → ℝ) {n j} (h : j ∈ range n) :
    inner ℝ (gramSchmidtNormed ℝ v j) (∑ k ∈ range n, (t k * inner ℝ (gramSchmidtNormed ℝ v k) f) • gramSchmidtNormed ℝ v k) = t j * inner ℝ (gramSchmidtNormed ℝ v j) f := by
  rw [inner_sum, sum_eq_single_of_mem j h]
  --> ⊢ ⟪gramSchmidtNormed ℝ v j, (t j * ⟪gramSchmidtNormed ℝ v j, f⟫_ℝ) • gramSchmidtNormed ℝ v j⟫_ℝ = …
  · by_cases a : gramSchmidtNormed ℝ v j = 0
    --> a : gramSchmidtNormed ℝ v j = 0
    · simp [a]
    --> a : ¬gramSchmidtNormed ℝ v j = 0
    · simp [inner_smul_right, gramSchmidtNormed_unit_length' a]
  --> ⊢ ∀ b ∈ range n, b ≠ j → ⟪gramSchmidtNormed ℝ v j, (t b * ⟪gramSchmidtNormed ℝ v b, f⟫_ℝ) • gramSchmidtNormed ℝ v b⟫_ℝ = 0
  · intro k _ a; /-> k : ℕ;  a✝ : k ∈ range n;  a : k ≠ j  ⊢ ⟪gramSchmidtNormed ℝ v j, (t k * ⟪gramSchmidtNormed ℝ v k, f⟫_ℝ) • gramSchmidtNormed ℝ v k⟫_ℝ = 0 -/ simp [gramSchmidtNormed, inner_smul_right, inner_smul_left, gramSchmidt_orthogonal ℝ v a.symm]
lemma gs_bes (v : ℕ → E) (f : E) (n) : ∑ k ∈ range n, inner ℝ (gramSchmidtNormed ℝ v k) f^2 ≤ ‖f‖^2 ∧
    ∀ p ∈ span ℝ (v '' Set.Iio n), ‖f‖^2 - ∑ k ∈ range n, inner ℝ (gramSchmidtNormed ℝ v k) f^2 ≤ ‖f-p‖^2 := by
  rw [← span_gramSchmidt_Iio, ← span_gramSchmidtNormed]
  --> ⊢ … ∧ ∀ p ∈ span ℝ (gramSchmidtNormed ℝ v '' Set.Iio n), …
  have H := @gs_in _ _ _ v f (fun _ => 1) n
  --> H : ∀ {j : ℕ}, j ∈ range n → ⟪gramSchmidtNormed ℝ v j, ∑ k ∈ range n, (1 * ⟪gramSchmidtNormed ℝ v k, f⟫_ℝ) • gramSchmidtNormed ℝ v k⟫_ℝ = 1 * ⟪gramSchmidtNormed ℝ v j, f⟫_ℝ
  simp only [one_mul] at H
  --> H : ∀ {j : ℕ}, j ∈ range n → ⟪gramSchmidtNormed ℝ v j, ∑ x ∈ range n, ⟪gramSchmidtNormed ℝ v x, f⟫_ℝ • gramSchmidtNormed ℝ v x⟫_ℝ = ⟪gramSchmidtNormed ℝ v j, f⟫_ℝ
  generalize gramSchmidtNormed ℝ v = e at *
  --> e : ℕ → E;  H : ∀ {j : ℕ}, j ∈ range n → ⟪e j, ∑ x ∈ range n, ⟪e x, f⟫_ℝ • e x⟫_ℝ = ⟪e j, f⟫_ℝ
  --> ⊢ ∑ k ∈ range n, ⟪e k, f⟫_ℝ ^ 2 ≤ ‖f‖ ^ 2 ∧ ∀ p ∈ span ℝ (e '' Set.Iio n), ‖f‖ ^ 2 - ∑ k ∈ range n, ⟪e k, f⟫_ℝ ^ 2 ≤ ‖f - p‖ ^ 2
  generalize hq : ∑ k ∈ range n, inner ℝ (e k) f • e k = q at H
  --> q : E;  hq : ∑ k ∈ range n, ⟪e k, f⟫_ℝ • e k = q
  --> H : ∀ {j : ℕ}, j ∈ range n → ⟪e j, q⟫_ℝ = ⟪e j, f⟫_ℝ
  have a : inner ℝ f q = ∑ k ∈ range n, inner ℝ (e k) f^2 := by simp [← hq, inner_sum, inner_smul_right, real_inner_comm f, sq]
  have o : span ℝ (e '' Set.Iio n) ≤ (ℝ ∙ (f-q))ᗮ := span_le.2 (by
    --> ⊢ e '' Set.Iio n ⊆ ↑(ℝ ∙ (f - q))ᗮ
    rintro _ ⟨j,h,rfl⟩; /-> j : ℕ;  h : j ∈ Set.Iio n  ⊢ e j ∈ ↑(ℝ ∙ (f - q))ᗮ -/ exact mem_orthogonal_singleton_iff_inner_left.2 (by rw [inner_sub_right, H (mem_range.2 h), sub_self]))
  have m : q ∈ span ℝ (e '' Set.Iio n) := hq ▸ sum_mem fun j h => smul_mem _ _ (subset_span ⟨j, mem_range.1 h, rfl⟩)
  have b := mem_orthogonal_singleton_iff_inner_right.1 (o m)
  --> b : ⟪f - q, q⟫_ℝ = 0
  rw [inner_sub_left, real_inner_self_eq_norm_sq] at b
  --> b : ⟪f, q⟫_ℝ - ‖q‖ ^ 2 = 0
  refine ⟨by linarith [norm_sub_sq_real f q, sq_nonneg ‖f-q‖], fun p hp => ?_⟩
  --> p : E;  hp : p ∈ span ℝ (e '' Set.Iio n)
  have c := mem_orthogonal_singleton_iff_inner_right.1 (o hp)
  --> c : ⟪f - q, p⟫_ℝ = 0
  rw [inner_sub_left] at c
  --> c : ⟪f, p⟫_ℝ - ⟪q, p⟫_ℝ = 0
  linarith [norm_sub_sq_real f p, norm_sub_sq_real q p, sq_nonneg ‖q-p‖]
end
abbrev S2 := ↥(Metric.sphere (0:Space) 1)
instance ms2 : MeasureSpace S2 := ⟨(volume : Measure Space).toSphere⟩
instance : IsFiniteMeasure (volume : Measure S2) := inferInstanceAs (IsFiniteMeasure (volume : Measure Space).toSphere)
lemma csq {f : S2 → ℝ} (h : Continuous f) : Sq f := h.memLp_of_hasCompactSupport (.of_compactSpace _)
lemma cin {f : S2 → ℝ} (h : Continuous f) : Integrable f := (csq h).integrable (by simp)
lemma s2 (w : S2) : w.1 0^2 + w.1 1^2 + w.1 2^2 = 1 := by rw [← nsq]; simp
lemma polar0 : MeasurePreserving (fun p : S2 × Set.Ioi (0:ℝ) => p.2.1 • p.1.1) (volume.prod (Measure.volumeIoiPow 2)) volume ∧
    MeasurableEmbedding (fun p : S2 × Set.Ioi (0:ℝ) => p.2.1 • p.1.1) := by
  have a := MeasurePreserving.symm (homeomorphUnitSphereProd Space).toMeasurableEquiv (volume : Measure Space).measurePreserving_homeomorphUnitSphereProd
  --> a : MeasurePreserving (⇑(homeomorphUnitSphereProd Space).toMeasurableEquiv.symm) (volume.toSphere.prod (Measure.volumeIoiPow (Module.finrank ℝ Space - 1))) (Measure.comap Subtype.val volume)
  have m := (measurableSet_singleton (0:Space)).compl
  --> m : MeasurableSet {0}ᶜ
  have b := measurePreserving_subtype_coe (μa := volume) m
  --> b : MeasurePreserving Subtype.val (Measure.comap Subtype.val volume) (volume.restrict {0}ᶜ)
  rw [restrict_compl_singleton] at b
  --> b : MeasurePreserving Subtype.val (Measure.comap Subtype.val volume) volume
  rw [finrank_euclideanSpace_fin] at a
  --> a : MeasurePreserving … (volume.toSphere.prod (Measure.volumeIoiPow (3 - 1))) (Measure.comap Subtype.val volume)
  exact ⟨b.comp a, (MeasurableEmbedding.subtype_coe m).comp (homeomorphUnitSphereProd Space).symm.measurableEmbedding⟩
lemma polar {F : Space → ℝ} (h : Integrable F) : IntegrableOn (fun r : ℝ => r^2 * ∫ w : S2, F (r • w.1)) (Set.Ioi 0) ∧
    ∫ x, F x = ∫ r in Set.Ioi (0:ℝ), r^2 * ∫ w : S2, F (r • w.1) := by
  have i := polar0.1.integrable_comp_of_integrable h
  --> i : Integrable (F ∘ fun p => ↑p.2 • ↑p.1) (volume.prod (Measure.volumeIoiPow 2))
  have j := i.integral_prod_right
  --> j : Integrable (fun y => ∫ (x : S2), (F ∘ fun p => ↑p.2 • ↑p.1) (x, y)) (Measure.volumeIoiPow 2)
  have e := (polar0.1.integral_comp polar0.2 F).symm.trans (integral_prod_symm _ i)
  --> e : ∫ (y : Space), F y = ∫ (y : ↑(Set.Ioi 0)), ∫ (x : S2), F (↑(x, y).2 • ↑(x, y).1) ∂Measure.volumeIoiPow 2
  rw [Measure.volumeIoiPow, integral_withDensity_eq_integral_toReal_smul (by fun_prop) (by simp)] at e
  --> e : ∫ (y : Space), F y = ∫ (x : ↑(Set.Ioi 0)), (ENNReal.ofReal (↑x ^ 2)).toReal • ∫ (x_1 : S2), F (↑(x_1, x).2 • ↑(x_1, x).1) ∂Measure.comap Subtype.val volume
  rw [Measure.volumeIoiPow, integrable_withDensity_iff_integrable_smul' (by fun_prop) (by simp)] at j
  --> j : Integrable (fun x => (ENNReal.ofReal (↑x ^ 2)).toReal • ∫ (x_1 : S2), (F ∘ fun p => ↑p.2 • ↑p.1) (x_1, x)) (Measure.comap Subtype.val volume)
  simp only [ENNReal.toReal_ofReal (sq_nonneg _)] at e j
  --> e : ∫ (y : Space), F y = ∫ (x : ↑(Set.Ioi 0)), ↑x ^ 2 • ∫ (x_1 : S2), F (↑x • ↑x_1) ∂Measure.comap Subtype.val volume
  --> j : Integrable (fun x => ↑x ^ 2 • …) (Measure.comap Subtype.val volume)
  exact ⟨(integrableOn_iff_comap_subtypeVal measurableSet_Ioi).2 j, by rw [← integral_subtype_comap measurableSet_Ioi]; /-> ⊢ ∫ (x : Space), F x = ∫ (x : ↑(Set.Ioi 0)), ↑x ^ 2 * ∫ (w : S2), F (↑x • ↑w) ∂Measure.comap Subtype.val volume -/ exact e⟩
lemma rot_inv (R : Space ≃ₗᵢ[ℝ] Space) (g : Space → ℝ) : ∫ w : S2, g (R w) = ∫ w : S2, g w := …  -- left out, as it's proved elsewhere
lemma par_c {G : ℝ → S2 → ℝ} (h : Continuous G.uncurry) : Continuous fun t => ∫ w, G t w := by
  simpa using continuous_parametric_integral_of_continuous (μ := volume) h isCompact_univ
lemma par_d {G H : ℝ → S2 → ℝ} (g : ∀ t, Continuous (G t)) (h : Continuous H.uncurry) (d : ∀ t w, HasDerivAt (G · w) (H t w) t) (t) :
    HasDerivAt (fun t => ∫ w, G t w) (∫ w, H t w) t := by
  obtain ⟨C,c⟩ := ((isCompact_closedBall t 1).prod isCompact_univ).exists_bound_of_continuousOn h.continuousOn
  --> C : ℝ;  c : ∀ x ∈ Metric.closedBall t 1 ×ˢ Set.univ, ‖Function.uncurry H x‖ ≤ C
  exact (hasDerivAt_integral_of_dominated_loc_of_deriv_le (bound := fun _ => C) (Metric.closedBall_mem_nhds t one_pos) (.of_forall fun t => (cin (g t)).1) (cin (g t)) (cin (h.uncurry_left t)).1
    (.of_forall fun w x hx => c (x,w) ⟨hx,trivial⟩) (integrable_const _) (.of_forall fun w x _ => d x w)).2
def Lv (k : Fin 3) : Space →L[ℝ] Space := (EuclideanSpace.proj k : Space →L[ℝ] ℝ).smulRight (ee (k+1)) - (EuclideanSpace.proj (k+1) : Space →L[ℝ] ℝ).smulRight (ee k)
lemma Lv_ap (k x) : Lv k x = x k • ee (k+1) - x (k+1) • ee k := rfl
def LL (k) (f : Space → ℝ) (w : S2) := D (Lv k w) f w
def rs (f : Space → ℝ) (w : S2) := f w
variable {f g : Space → ℝ}
lemma fc (h : Sm f) : Continuous (fderiv ℝ f) := h.continuous_fderiv (by simp)
lemma LLc (h : Sm f) (k) : Sq (LL k f) := csq (by have := fc h; unfold LL D; /-> this : Continuous (fderiv ℝ f)  ⊢ Continuous fun w => (fderiv ℝ f ↑w) ((Lv k) ↑w) -/ fun_prop)
lemma rsc (h : Sm f) : Sq (rs f) := csq (h.continuous.comp continuous_subtype_val)
lemma LL0 (h : Sm f) (k) : ∫ w, LL k f w = 0 := by
  have c := fc h
  --> c : Continuous (fderiv ℝ f)
  have c' := h.continuous
  --> c' : Continuous f
  have d := par_d (G := fun t w => f (w.1 + Real.sin t • Lv k w + (1-Real.cos t) • Lv k (Lv k w)))
    (H := fun t w => fderiv ℝ f (w.1 + Real.sin t • Lv k w + (1-Real.cos t) • Lv k (Lv k w)) (Real.cos t • Lv k w + (- -Real.sin t) • Lv k (Lv k w)))
    (fun t => by fun_prop) (by unfold Function.uncurry; fun_prop) (fun t w => (smd h _).hasFDerivAt.comp_hasDerivAt t ((((Real.hasDerivAt_sin t).smul_const _).const_add _).fun_add (((Real.hasDerivAt_cos t).const_sub 1).smul_const _))) 0
  --> d : HasDerivAt (fun t => ∫ (w : S2), f (↑w + Real.sin t • (Lv k) ↑w + (1 - Real.cos t) • (Lv k) ((Lv k) ↑w))) (∫ (w : S2), (fderiv ℝ f (↑w + Real.sin 0 • (Lv k) ↑w + (1 - Real.cos 0) • (Lv k) ((Lv k) ↑w))) (Real.cos 0 • (Lv k) ↑w + - -Real.sin 0 • (Lv k) ((Lv k) ↑w))) 0
  have e (t : ℝ) : ∫ w : S2, f (w.1 + Real.sin t • Lv k w + (1-Real.cos t) • Lv k (Lv k w)) = ∫ w : S2, f w :=
    rot_inv (LinearIsometry.toLinearIsometryEquiv ⟨(1 + Real.sin t • Lv k + (1-Real.cos t) • (Lv k * Lv k)).toLinearMap, fun x => by
      --> t : ℝ;  x : Space  ⊢ ‖↑(1 + Real.sin t • Lv k + (1 - Real.cos t) • (Lv k * Lv k)) x‖ = ‖x‖
      rw [← sq_eq_sq₀ (norm_nonneg _) (norm_nonneg _), nsq, nsq]
      --> ⊢ (… x).ofLp 0 ^ 2 + (↑(1 + Real.sin t • Lv k + (1 - Real.cos t) • (Lv k * Lv k)) x).ofLp 1 ^ 2 + (↑(1 + Real.sin t • Lv k + (1 - Real.cos t) • (Lv k * Lv k)) x).ofLp 2 ^ 2 = x.ofLp 0 ^ 2 + x.ofLp 1 ^ 2 + x.ofLp 2 ^ 2
      have := Real.sin_sq_add_cos_sq t
      --> this : Real.sin t ^ 2 + Real.cos t ^ 2 = 1
      fin_cases k <;> simp [Lv_ap, ee_ap] <;> grind⟩ rfl) f
  simp only [e] at d
  --> d : HasDerivAt (fun t => ∫ (w : S2), f ↑w) … 0
  simpa [LL, D] using d.unique (hasDerivAt_const _ _)
lemma LLi (a : Sm f) (b : Sm g) (k) : ip (rs f) (LL k g) = - ip (LL k f) (rs g) := by
  have := ((hip (LLc a k) (rsc b)).add (hip (rsc a) (LLc b k))).eq (g := LL k fun x => f x * g x) fun w => D_mul a b _ _
  --> this : ∫ (x : S2), LL k (fun x => f x * g x) x = ip (LL k f) (rs g) + ip (rs f) (LL k g)
  linarith [LL0 (a.mul b) k]
section
open MvPolynomial
abbrev Po := MvPolynomial (Fin 3) ℝ
def pe (p : Po) (x : Space) : ℝ := eval (fun i => x i) p
lemma smk (k) : Sm fun x : Space => x k := (EuclideanSpace.proj k : Space →L[ℝ] ℝ).contDiff
lemma pes (p) : Sm (pe p) := by
  unfold pe
  --> ⊢ Sm fun x => (eval fun i => x.ofLp i) p
  induction p using MvPolynomial.induction_on with
  --> a : ℝ  ⊢ Sm fun x => (eval fun i => x.ofLp i) (C a)
  | C a => simpa using contDiff_const
  --> p q : MvPolynomial (Fin 3) ℝ;  a : Sm fun x => (eval fun i => x.ofLp i) p
  --> b : Sm fun x => (eval fun i => x.ofLp i) q  ⊢ Sm fun x => (eval fun i => x.ofLp i) (p + q)
  | add p q a b => simpa using a.add b
  --> p : MvPolynomial (Fin 3) ℝ;  i : Fin 3;  a : Sm fun x => (eval fun i => x.ofLp i) p
  --> ⊢ Sm fun x => (eval fun i => x.ofLp i) (p * X i)
  | mul_X p i a => simpa using a.mul (smk i)
lemma ped (p k x) : D (ee k) (pe p) x = pe (pderiv k p) x := by
  apply D_eq (pes p); unfold pe
  --> ⊢ HasDerivAt (fun t => (eval fun i => (x + t • ee k).ofLp i) p) ((eval fun i => x.ofLp i) ((pderiv k) p)) 0
  induction p using MvPolynomial.induction_on with
  --> a : ℝ  ⊢ HasDerivAt (fun t => … (C a)) ((eval fun i => x.ofLp i) ((pderiv k) (C a))) 0
  | C a => simpa using hasDerivAt_const _ _
  --> p q : MvPolynomial (Fin 3) ℝ
  --> a : HasDerivAt (fun t => (eval fun i => (x + t • ee k).ofLp i) p) ((eval fun i => x.ofLp i) ((pderiv k) p)) 0
  --> b : HasDerivAt (fun t => (eval fun i => (x + t • ee k).ofLp i) q) ((eval fun i => x.ofLp i) ((pderiv k) q)) 0
  --> ⊢ HasDerivAt (fun t => … (p + q)) ((eval fun i => x.ofLp i) ((pderiv k) (p + q))) 0
  | add p q a b => simpa using a.fun_add b
  | mul_X p i a =>
    --> p : MvPolynomial (Fin 3) ℝ;  i : Fin 3
    --> a : HasDerivAt (fun t => (eval fun i => (x + t • ee k).ofLp i) p) ((eval fun i => x.ofLp i) ((pderiv k) p)) 0
    --> ⊢ HasDerivAt (fun t => … (p * X i)) ((eval fun i => x.ofLp i) ((pderiv k) (p * X i))) 0
    simp only [eval_mul, eval_X]
    --> ⊢ HasDerivAt (fun t => … p * (x + t • ee k).ofLp i) … 0
    refine (a.fun_mul (((hasDerivAt_id' 0).mul_const (ee k i)).const_add (x i))).congr_deriv ?_
    --> ⊢ (eval fun i => x.ofLp i) ((pderiv k) p) * (x.ofLp i + 0 * (ee k).ofLp i) + (eval fun i => (x + 0 • ee k).ofLp i) p * (1 * (ee k).ofLp i) = (eval fun i => x.ofLp i) ((pderiv k) (p * X i))
    by_cases h : i = k <;> simp [ee_ap, h] <;> ring
def Lp' (k : Fin 3) : Po →ₗ[ℝ] Po := (X k : Po) • (pderiv (k+1)).toLinearMap - (X (k+1) : Po) • (pderiv k).toLinearMap
def Ca : Po →ₗ[ℝ] Po := - ∑ k, Lp' k ∘ₗ Lp' k
lemma LLe (k w) : LL k f w = w.1 k * D (ee (k+1)) f w - w.1 (k+1) * D (ee k) f w := by simp [LL, D, Lv_ap]
lemma LLp (k p) : LL k (pe p) = rs (pe (Lp' k p)) := by ext w; rw [LLe, ped, ped]; /-> w : S2  ⊢ (↑w).ofLp k * pe ((pderiv (k + 1)) p) ↑w - (↑w).ofLp (k + 1) * pe ((pderiv k) p) ↑w = rs (pe ((Lp' k) p)) w -/ simp [rs, pe, Lp']
lemma Cai (a : Sm f) (p) : ip (rs f) (rs (pe (Ca p))) = ∑ k, ip (LL k f) (LL k (pe p)) := by
  have : rs (pe (Ca p)) = ∑ k, (-1:ℝ) • LL k (pe (Lp' k p)) := by simp only [LLp]; ext; /-> x✝ : S2  ⊢ rs (pe (Ca p)) x✝ = (∑ x, -1 • rs (pe ((Lp' x) ((Lp' x) p)))) x✝ -/ simp [rs, pe, Ca]
  rw [this, ip_lc' (fun k => LLc (pes _) k) (rsc a)]; simp only [LLi a (pes _)]; /-> ⊢ ∑ x, -1 * -ip (LL x f) (rs (pe ((Lp' x) p))) = ∑ k, ip (LL k f) (LL k (pe p)) -/ simp [LLp]
def mo (a b c : ℕ) : Po := X 0^a * X 1^b * X 2^c
lemma Cam (a b c) (w : S2) : pe (Ca (mo a b c)) w = (a+b+c)*(a+b+c+1) * pe (mo a b c) w -
    (a*(a-1) * pe (mo (a-2) b c) w + b*(b-1) * pe (mo a (b-2) c) w + c*(c-1) * pe (mo a b (c-2)) w) := by
  have d0 (a b c) : pderiv 0 (mo a b c) = (a:ℝ) • mo (a-1) b c := by simp [mo, Algebra.smul_def]; /-> ⊢ X 2 ^ c * (X 1 ^ b * (↑a * X 0 ^ (a - 1))) = ↑a * (X 0 ^ (a - 1) * X 1 ^ b * X 2 ^ c) -/ ring
  have d1 (a b c) : pderiv 1 (mo a b c) = (b:ℝ) • mo a (b-1) c := by simp [mo, Algebra.smul_def]; /-> ⊢ X 2 ^ c * (X 0 ^ a * (↑b * X 1 ^ (b - 1))) = ↑b * (X 0 ^ a * X 1 ^ (b - 1) * X 2 ^ c) -/ ring
  have d2 (a b c) : pderiv 2 (mo a b c) = (c:ℝ) • mo a b (c-1) := by simp [mo, Algebra.smul_def]; /-> ⊢ X 0 ^ a * X 1 ^ b * (↑c * X 2 ^ (c - 1)) = ↑c * (X 0 ^ a * X 1 ^ b * X 2 ^ (c - 1)) -/ ring
  have e (a b : ℝ) : a - b = a - (w.1 0^2 + w.1 1^2 + w.1 2^2) * b := by rw [s2, one_mul]
  rw [e]
  --> ⊢ pe (Ca (mo a b c)) ↑w = … - ((↑w).ofLp 0 ^ 2 + (↑w).ofLp 1 ^ 2 + (↑w).ofLp 2 ^ 2) * …
  simp [Ca, Lp', Fin.sum_univ_three, d0, d1, d2, pe]
  rcases a with _|_|a <;> rcases b with _|_|b <;> rcases c with _|_|c <;> simp [mo] <;> ring
def pc : Po →ₐ[ℝ] C(S2,ℝ) := aeval fun i => ⟨fun w => w.1 i, by fun_prop⟩
lemma pc_ap (p w) : pc p w = pe p w := by
  induction p using MvPolynomial.induction_on <;> simp_all [pc, pe]
def tl : C(S2,ℝ) →L[ℝ] Lp ℝ 2 (volume : Measure S2) := ContinuousMap.toLp 2 volume ℝ
lemma tli (f g) : inner ℝ (tl f) (tl g) = ip f g := by rw [tl, ContinuousMap.inner_toLp]; /-> ⊢ ∫ (x : S2), g x * (starRingEnd ℝ) (f x) = ip ⇑f ⇑g -/ simp [ip, mul_comm]
def io : Po →ₗ[ℝ] Lp ℝ 2 (volume : Measure S2) := tl.toLinearMap ∘ₗ pc.toLinearMap
lemma io_eq {p q} (h : ∀ w : S2, pe p w = pe q w) : io p = io q := congrArg tl (ContinuousMap.ext fun w => by simp [pc_ap, h])
def bs (k : ℕ) : Po := if k-k.sqrt*k.sqrt ≤ k.sqrt then mo (k-k.sqrt*k.sqrt) (k.sqrt-(k-k.sqrt*k.sqrt)) 0 else mo (k-k.sqrt*k.sqrt-k.sqrt-1) (2*k.sqrt-(k-k.sqrt*k.sqrt)) 1
def WW (n) := Submodule.span ℝ ((fun k => io (bs k)) '' Set.Iio n)
lemma WWm {m n} (h : m ≤ n) : WW m ≤ WW n := Submodule.span_mono (Set.image_mono (Set.Iio_subset_Iio h))
lemma mo_mem (n) : ∀ c a b, a+b+c < n → io (mo a b c) ∈ WW (n*n)
  | 0,a,b,h => Submodule.subset_span ⟨(a+b)*(a+b)+a, by simp; nlinarith, by simp [bs, Nat.sqrt_add_eq (a+b) (a := a) (by omega)]⟩
  | 1,a,b,h => Submodule.subset_span ⟨(a+b+1)*(a+b+1)+(2*a+b+2), by simp; nlinarith, by
      --> ⊢ (fun k => io (bs k)) ((a + b + 1) * (a + b + 1) + (2 * a + b + 2)) = io (mo a b 1)
      simp only [bs, Nat.sqrt_add_eq (a+b+1) (a := 2*a+b+2) (by omega), Nat.add_sub_cancel_left]; rw [if_neg (by omega)]; /-> ⊢ io (mo (2 * a + b + 2 - (a + b + 1) - 1) (2 * (a + b + 1) - (2 * a + b + 2)) 1) = io (mo a b 1) -/ congr 2 <;> omega⟩
  | c+2,a,b,h => by
    --> ⊢ io (mo a b (c + 2)) ∈ WW (n * n)
    rw [io_eq (q := mo a b c - mo (a+2) b c - mo a (b+2) c) fun w => by simp [pe, mo]; linear_combination w.1 0^a * w.1 1^b * w.1 2^c * s2 w, map_sub, map_sub]
    --> ⊢ io (mo a b c) - io (mo (a + 2) b c) - io (mo a (b + 2) c) ∈ WW (n * n)
    exact sub_mem (sub_mem (mo_mem n c _ _ (by omega)) (mo_mem n c _ _ (by omega))) (mo_mem n c _ _ (by omega))
def lam (k : ℕ) : ℝ := k.sqrt * (k.sqrt+1)
lemma bs_tr (k) : io (Ca (bs k)) - lam k • io (bs k) ∈ WW k := by
  obtain ⟨a,b,c,e,h⟩ : ∃ a b c, bs k = mo a b c ∧ a+b+c = k.sqrt := by
    have := Nat.sqrt_le_add k
    --> this : k ≤ k.sqrt * k.sqrt + k.sqrt + k.sqrt
    unfold bs; /-> ⊢ ∃ a b c, (if k - k.sqrt * k.sqrt ≤ k.sqrt then mo (k - k.sqrt * k.sqrt) (k.sqrt - (k - k.sqrt * k.sqrt)) 0 else mo (k - k.sqrt * k.sqrt - k.sqrt - 1) (2 * k.sqrt - (k - k.sqrt * k.sqrt)) 1) = mo a b c ∧ a + b + c = k.sqrt -/ split_ifs <;> exact ⟨_,_,_,rfl,by omega⟩
  rw [e, lam, ← h, ← map_smul, ← map_sub, io_eq (q := -((a*(a-1):ℝ) • mo (a-2) b c + (b*(b-1):ℝ) • mo a (b-2) c + (c*(c-1):ℝ) • mo a b (c-2))) fun w => by
    --> w : S2
    --> ⊢ pe (Ca (mo a b c) - (↑(a + b + c) * (↑(a + b + c) + 1)) • mo a b c) ↑w = pe (-((↑a * (↑a - 1)) • mo (a - 2) b c + (↑b * (↑b - 1)) • mo a (b - 2) c + (↑c * (↑c - 1)) • mo a b (c - 2))) ↑w
    have := Cam a b c w
    --> this : pe (Ca (mo a b c)) ↑w = (↑a + ↑b + ↑c) * (↑a + ↑b + ↑c + 1) * pe (mo a b c) ↑w - (↑a * (↑a - 1) * pe (mo (a - 2) b c) ↑w + ↑b * (↑b - 1) * pe (mo a (b - 2) c) ↑w + ↑c * (↑c - 1) * pe (mo a b (c - 2)) ↑w)
    simp [pe] at this ⊢; linarith]
  --> ⊢ io (-((↑a * (↑a - 1)) • mo (a - 2) b c + (↑b * (↑b - 1)) • mo a (b - 2) c + (↑c * (↑c - 1)) • mo a b (c - 2))) ∈ WW k
  have K (a : ℕ) (x) (h : 2 ≤ a → x ∈ WW (k.sqrt*k.sqrt)) : (a*(a-1):ℝ) • x ∈ WW k := by
    rcases a with _|_|a; simp; simp; /-> h : 2 ≤ a + 1 + 1 → x ∈ WW (k.sqrt * k.sqrt)  ⊢ (↑(a + 1 + 1) * (↑(a + 1 + 1) - 1)) • x ∈ WW k -/ exact Submodule.smul_mem _ _ (WWm (Nat.sqrt_le k) (h (by omega)))
  simp only [map_neg, map_add, map_smul]
  --> ⊢ -((↑a * (↑a - 1)) • io (mo (a - 2) b c) + (↑b * (↑b - 1)) • io (mo a (b - 2) c) + (↑c * (↑c - 1)) • io (mo a b (c - 2))) ∈ WW k
  refine neg_mem (add_mem (add_mem ?_ ?_) ?_) <;> exact K _ _ fun _ => mo_mem _ _ _ _ (by omega)
lemma io_mem (p) : ∃ n, io p ∈ WW n := by
  induction p using MvPolynomial.induction_on' with
  | monomial u a =>
    --> u : Fin 3 →₀ ℕ;  a : ℝ  ⊢ ∃ n, io ((monomial u) a) ∈ WW n
    rw [show monomial u a = a • mo (u 0) (u 1) (u 2) by simp [monomial_eq, Fin.prod_univ_three, mo, Algebra.smul_def], map_smul]
    --> ⊢ ∃ n, a • io (mo (u 0) (u 1) (u 2)) ∈ WW n
    exact ⟨_, Submodule.smul_mem _ _ (mo_mem _ _ _ _ (Nat.lt_succ_self _))⟩
  --> p q : MvPolynomial (Fin 3) ℝ;  a : ∃ n, io p ∈ WW n;  b : ∃ n, io q ∈ WW n  ⊢ ∃ n, io (p + q) ∈ WW n
  | add p q a b => obtain ⟨m,a⟩ := a; obtain ⟨n,b⟩ := b; /-> m : ℕ;  a : io p ∈ WW m;  n : ℕ;  b : io q ∈ WW n -/ exact ⟨m+n, by rw [map_add]; /-> ⊢ io p + io q ∈ WW (m + n) -/ exact add_mem (WWm (by omega) a) (WWm (by omega) b)⟩
lemma pc_dense (f : C(S2,ℝ)) : f ∈ closure (Set.range pc) := by
  refine ContinuousMap.continuousMap_mem_subalgebra_closure_of_separatesPoints pc.range (fun x y h => ?_) f
  --> x y : S2;  h : x ≠ y  ⊢ ∃ f ∈ (fun f => ⇑f) '' ↑pc.range, f x ≠ f y
  obtain ⟨i,h⟩ : ∃ i, x.1 i ≠ y.1 i := by contrapose! h; ext i; /-> h : ∀ (i : Fin 3), (↑x).ofLp i = (↑y).ofLp i;  i : Fin 3  ⊢ (↑x).ofLp i = (↑y).ofLp i -/ exact h i
  exact ⟨_, ⟨pc (X i), ⟨_,rfl⟩, rfl⟩, by simpa [pc_ap, pe]⟩
end
lemma angular : ∃ Y : ℕ → S2 → ℝ, (∀ k, Continuous (Y k)) ∧ (∀ g n, Continuous g → ∑ k ∈ range n, ip (Y k) g^2 ≤ ip g g) ∧
    ∀ f n, Sm f → ∑ k ∈ range n, (lam k - lam n) * ip (Y k) (rs f)^2 + lam n * ip (rs f) (rs f) ≤ ∑ k, ip (LL k f) (LL k f) := by
  have i1 (p g) : inner ℝ (io p) (tl g) = ip (rs (pe p)) g := (tli (pc p) g).trans (by simp only [ip, pc_ap, rs])
  have i2 (p q) : inner ℝ (io p) (io q) = ip (rs (pe p)) (rs (pe q)) := (i1 p (pc q)).trans (by simp only [ip, pc_ap, rs])
  choose y y1 y2 using gs_abs io Ca (fun p q => by simp only [i2, Cai (pes _), ip_comm]) bs lam bs_tr
  --> y : ℕ → Po;  y1 : ∀ (k : ℕ), io (y k) = InnerProductSpace.gramSchmidtNormed ℝ (fun k => io (bs k)) k
  --> y2 : ∀ (k : ℕ), io (Ca (y k)) = lam k • io (y k)
  have B := fun g n => gs_bes (fun k => io (bs k)) (tl g) n
  --> B : ∀ (g : C(S2, ℝ)) (n : ℕ), ∑ k ∈ range n, inner ℝ (InnerProductSpace.gramSchmidtNormed ℝ (fun k => io (bs k)) k) (tl g) ^ 2 ≤ ‖tl g‖ ^ 2 ∧ ∀ p ∈ Submodule.span ℝ ((fun k => io (bs k)) '' Set.Iio n), ‖tl g‖ ^ 2 - ∑ k ∈ range n, inner ℝ (InnerProductSpace.gramSchmidtNormed ℝ (fun k => io (bs k)) k) (tl g) ^ 2 ≤ ‖tl g - p‖ ^ 2
  simp only [← y1, ← real_inner_self_eq_norm_sq (tl _), tli, i1] at B
  --> B : ∀ (g : C(S2, ℝ)) (n : ℕ), ∑ x ∈ range n, ip (rs (pe (y x))) ⇑g ^ 2 ≤ ip ⇑g ⇑g ∧ ∀ p ∈ …, ip ⇑g ⇑g - ∑ x ∈ range n, ip (rs (pe (y x))) ⇑g ^ 2 ≤ ‖tl g - p‖ ^ 2
  refine ⟨fun k => rs (pe (y k)), fun k => (pes _).continuous.comp continuous_subtype_val, fun g n h => (B ⟨g,h⟩ n).1, fun f n h => ?_⟩
  --> f : Space → ℝ;  n : ℕ;  h : Sm f
  --> ⊢ ∑ k ∈ range n, (lam k - lam n) * ip ((fun k => rs (pe (y k))) k) (rs f) ^ 2 + lam n * ip (rs f) (rs f) ≤ ∑ k, ip (LL k f) (LL k f)
  let F : C(S2,ℝ) := ⟨rs f, h.continuous.comp continuous_subtype_val⟩
  obtain ⟨c,hc⟩ : ∃ c : ℕ → ℝ, ∀ k, ip (rs (pe (y k))) (rs f) = c k := ⟨_, fun _ => rfl⟩
  have ic (k) : inner ℝ (io (y k)) (tl F) = c k := (i1 _ _).trans (hc k)
  have A (m) : ∑ k ∈ range m, lam k * c k^2 ≤ ∑ k, ip (LL k f) (LL k f) := by
    let p := ∑ k ∈ range m, c k • y k
    have e : io (Ca p) = ∑ k ∈ range m, (lam k * c k) • io (y k) := by simp only [p, map_sum, map_smul, y2, smul_smul, mul_comm]
    have a : inner ℝ (io (Ca p)) (tl F) = ∑ k ∈ range m, lam k * c k^2 := by simp only [e, sum_inner, real_inner_smul_left, ic]; sc; /-> x✝ : x✝¹ ∈ range m  ⊢ lam x✝¹ * c x✝¹ * c x✝¹ = lam x✝¹ * c x✝¹ ^ 2 -/ ring
    have b : inner ℝ (io p) (io (Ca p)) = ∑ k ∈ range m, lam k * c k^2 := by
      rw [e]; simp only [p, map_sum, map_smul, sum_inner, real_inner_smul_left]; refine sum_congr rfl fun j hj => ?_
      --> j : ℕ;  hj : j ∈ range m
      --> ⊢ c j * inner ℝ (io (y j)) (∑ k ∈ range m, (lam k * c k) • io (y k)) = lam j * c j ^ 2
      have := gs_in (fun k => io (bs k)) (tl F) lam hj
      --> this : inner ℝ (InnerProductSpace.gramSchmidtNormed ℝ (fun k => io (bs k)) j) (∑ k ∈ range m, (lam k * inner ℝ (InnerProductSpace.gramSchmidtNormed ℝ (fun k => io (bs k)) k) (tl F)) • InnerProductSpace.gramSchmidtNormed ℝ (fun k => io (bs k)) k) = lam j * inner ℝ (InnerProductSpace.gramSchmidtNormed ℝ (fun k => io (bs k)) j) (tl F)
      simp only [← y1, ic] at this; rw [this]; /-> this : inner ℝ (io (y j)) (∑ x ∈ range m, (lam x * c x) • io (y x)) = lam j * c j  ⊢ c j * (lam j * c j) = lam j * c j ^ 2 -/ ring
    rw [i1, ip_comm, show ⇑F = rs f from rfl, Cai h] at a; rw [i2, Cai (pes _)] at b
    --> a : ∑ k, ip (LL k f) (LL k (pe p)) = ∑ k ∈ range m, lam k * c k ^ 2
    --> b : ∑ k, ip (LL k (pe p)) (LL k (pe p)) = ∑ k ∈ range m, lam k * c k ^ 2
    have := sum_nonneg (s := univ) fun k _ => ip_nn (LL k f - LL k (pe p))
    --> this : 0 ≤ ∑ i, ip (LL i f - LL i (pe p)) (LL i f - LL i (pe p))
    simp only [ip_sub2 (LLc h _) (LLc (pes _) _) (LLc h _) (LLc (pes _) _), ip_comm (LL _ (pe p)) (LL _ f), sum_add_distrib, sum_sub_distrib] at this
    --> this : 0 ≤ ∑ x, ip (LL x f) (LL x f) - ∑ x, ip (LL x f) (LL x (pe p)) - ∑ x, ip (LL x f) (LL x (pe p)) + ∑ x, ip (LL x (pe p)) (LL x (pe p))
    linarith
  simp only [hc]
  --> ⊢ ∑ x ∈ range n, (lam x - lam n) * c x ^ 2 + lam n * ip (rs f) (rs f) ≤ ∑ k, ip (LL k f) (LL k f)
  have K : closure (Set.range pc) ⊆ {G | ∑ k ∈ range n, (lam k - lam n) * c k^2 + lam n * ip (rs f) (rs f) ≤ ∑ k, ip (LL k f) (LL k f) + lam n * ‖tl F - tl G‖^2} := by
    refine closure_minimal ?_ (isClosed_le (by fun_prop) (by fun_prop))
    --> ⊢ Set.range ⇑pc ⊆ …
    rintro _ ⟨p,rfl⟩
    --> p : Po
    --> ⊢ pc p ∈ {G | ∑ k ∈ range n, (lam k - lam n) * c k ^ 2 + lam n * ip (rs f) (rs f) ≤ ∑ k, ip (LL k f) (LL k f) + lam n * ‖tl F - tl G‖ ^ 2}
    obtain ⟨m,hm⟩ := io_mem p
    --> m : ℕ;  hm : io p ∈ WW m
    have b := mul_le_mul_of_nonneg_left ((B F (n+m)).2 (tl (pc p)) (WWm (Nat.le_add_left m n) hm)) (show 0 ≤ lam n by unfold lam; /-> ⊢ 0 ≤ ↑n.sqrt * (↑n.sqrt + 1) -/ positivity)
    --> b : lam n * (ip ⇑F ⇑F - ∑ x ∈ range (n + m), ip (rs (pe (y x))) ⇑F ^ 2) ≤ lam n * ‖tl F - tl (pc p)‖ ^ 2
    have d : 0 ≤ ∑ k ∈ range m, (lam (n+k) - lam n) * c (n+k)^2 := sum_nonneg fun k _ => mul_nonneg (sub_nonneg.2 (by
      --> k : ℕ;  x✝ : k ∈ range m  ⊢ lam n ≤ lam (n + k)
      have := Nat.sqrt_le_sqrt (Nat.le_add_right n k)
      --> this : n.sqrt ≤ (n + k).sqrt
      unfold lam; gcongr)) (sq_nonneg _)
    have a := A (n+m)
    --> a : ∑ k ∈ range (n + m), lam k * c k ^ 2 ≤ ∑ k, ip (LL k f) (LL k f)
    simp only [show ⇑F = rs f from rfl, hc, sum_range_add, sub_mul, sum_sub_distrib, ← mul_sum, Set.mem_setOf_eq] at a b d ⊢
    --> a : ∑ k ∈ range n, lam k * c k ^ 2 + ∑ x ∈ range m, lam (n + x) * c (n + x) ^ 2 ≤ ∑ k, ip (LL k f) (LL k f)
    --> b : lam n * (ip (rs f) (rs f) - (∑ x ∈ range n, c x ^ 2 + ∑ x ∈ range m, c (n + x) ^ 2)) ≤ lam n * ‖tl F - tl (pc p)‖ ^ 2
    --> d : 0 ≤ ∑ x ∈ range m, lam (n + x) * c (n + x) ^ 2 - lam n * ∑ i ∈ range m, c (n + i) ^ 2
    --> ⊢ ∑ x ∈ range n, lam x * c x ^ 2 - lam n * ∑ i ∈ range n, c i ^ 2 + lam n * ip (rs f) (rs f) ≤ ∑ k, ip (LL k f) (LL k f) + lam n * ‖tl F - tl (pc p)‖ ^ 2
    linarith
  simpa using K (pc_dense F)

def Cell (W : ℝ → ℝ) (a b p q : ℝ) := 0 ≤ a ∧ a < b ∧ ∀ r, a ≤ r → r ≤ b → 0 ≤ min (p-p^2) (q-q^2) + min (a*((q-p)/(b-a))) (b*((q-p)/(b-a))) + W r
lemma cell {W u d : ℝ → ℝ} {a b p q} (cw : Continuous W) (cd : Continuous d) (h : ∀ r, HasDerivAt u (d r) r) (c : Cell W a b p q) :
    a*p*u a^2 - b*q*u b^2 ≤ ∫ r in a..b, r^2*d r^2 + W r*u r^2 := by
  obtain ⟨-,l,c⟩ := c
  --> l : a < b
  --> c : ∀ (r : ℝ), a ≤ r → r ≤ b → 0 ≤ min (p - p ^ 2) (q - q ^ 2) + min (a * ((q - p) / (b - a))) (b * ((q - p) / (b - a))) + W r
  have cu : Continuous u := continuous_iff_continuousAt.2 fun r => (h r).continuousAt
  obtain ⟨k,rfl⟩ : ∃ k, q = p + k*(b-a) := ⟨(q-p)/(b-a), by have := sub_pos.2 l; field_simp; /-> this : 0 < b - a  ⊢ q = p + (q - p) -/ ring⟩
  --> ⊢ a * p * u a ^ 2 - b * (p + k * (b - a)) * u b ^ 2 ≤ ∫ (r : ℝ) in a..b, r ^ 2 * d r ^ 2 + W r * u r ^ 2
  rw [add_sub_cancel_left, mul_div_cancel_right₀ _ (sub_pos.2 l).ne'] at c
  --> c : ∀ (r : ℝ), a ≤ r → r ≤ b → 0 ≤ … + min (a * k) (b * k) + W r
  have := intervalIntegral.integral_eq_sub_of_hasDerivAt (a := a) (b := b) (f := fun r => -(r*(p+k*(r-a))*u r^2)) (f' := fun r => -((p+k*(r-a)+r*k)*u r^2+2*r*(p+k*(r-a))*u r*d r))
    (fun r _ => (((hasDerivAt_id' r).fun_mul ((((hasDerivAt_id' r).sub_const a).const_mul k).const_add p)).fun_mul ((h r).fun_pow 2)).fun_neg.congr_deriv (by simp; ring)) (Continuous.intervalIntegrable (by fun_prop) _ _)
  --> this : ∫ (y : ℝ) in a..b, -((p + k * (y - a) + y * k) * u y ^ 2 + 2 * y * (p + k * (y - a)) * u y * d y) = -(b * (p + k * (b - a)) * u b ^ 2) - -(a * (p + k * (a - a)) * u a ^ 2)
  refine le_trans (le_of_eq (by ring)) (this.ge.trans (intervalIntegral.integral_mono_on l.le (Continuous.intervalIntegrable (by fun_prop) _ _) (Continuous.intervalIntegrable (by fun_prop) _ _) fun r ⟨x,y⟩ => ?_))
  --> r : ℝ;  x✝ : r ∈ Set.Icc a b;  x : a ≤ r;  y : r ≤ b
  --> ⊢ -((p + k * (r - a) + r * k) * u r ^ 2 + 2 * r * (p + k * (r - a)) * u r * d r) ≤ r ^ 2 * d r ^ 2 + W r * u r ^ 2
  have c := c r x y
  --> c : 0 ≤ min (p - p ^ 2) (p + k * (b - a) - (p + k * (b - a)) ^ 2) + min (a * k) (b * k) + W r
  have m1 : min (a*k) (b*k) ≤ r*k := by rw [min_le_iff]; rcases le_total 0 k with h | h; left; nlinarith; right; /-> h : k ≤ 0  ⊢ b * k ≤ r * k -/ nlinarith
  have m2 : min (p-p^2) (p+k*(b-a)-(p+k*(b-a))^2) ≤ p+k*(r-a)-(p+k*(r-a))^2 := by
    have x := sub_nonneg.2 x; have y := sub_nonneg.2 y; have l := sub_pos.2 l
    --> x : 0 ≤ r - a;  y : 0 ≤ b - r;  l : 0 < b - a
    have : 0 ≤ k^2*(r-a)*(b-r)*(b-a) := by positivity
    apply le_of_mul_le_mul_left _ l
    --> ⊢ (b - a) * … ≤ (b - a) * (p + k * (r - a) - (p + k * (r - a)) ^ 2)
    linear_combination (b-r) * min_le_left (p-p^2) (p+k*(b-a)-(p+k*(b-a))^2) + (r-a) * min_le_right (p-p^2) (p+k*(b-a)-(p+k*(b-a))^2) + this
  linear_combination u r^2 * (c+m1+m2) + sq_nonneg (r*d r+(p+k*(r-a))*u r)
/-- a Sturm certificate -/
def Sturm (W : ℝ → ℝ) (n0 : ℕ) := ∃ (L n : ℕ) (r : ℕ → ℝ) (p q : ℕ → ℕ → ℝ) (nn : ℕ → ℕ) (nd : ℕ → ℕ → ℕ), r 0 = 0 ∧ 0 ≤ r n ∧
  (∀ l < L, q l 0 = 0 ∧ q l n ≤ 0 ∧ ∀ i < n, Cell (fun x => l*(l+1) + x^2*W x) (r i) (r (i+1)) (p l i) (q l (i+1)) ∧ (q l i ≤ p l i ∨ ∃ j < nn l, nd l j = i)) ∧
  (∀ x, 0 ≤ x → 0 ≤ L*(L+1) + x^2*W x) ∧ (∀ x, r n ≤ x → 0 ≤ W x) ∧ ∑ l ∈ range L, (2*l+1) * nn l ≤ n0
lemma sturm {W : ℝ → ℝ} {n0} (bw : BC W) (H : Sturm W n0) (c : Space) (F : ℕ → Space → ℝ) (hF : ∀ i, F i ∈ Good) :
    ∃ t : ℕ → ℝ, (∃ i < n0+1, t i ≠ 0) ∧ 0 ≤ kin (∑ i ∈ range (n0+1), t i • F i) + pot (fun x => W ‖x-c‖) (∑ i ∈ range (n0+1), t i • F i) := by
  obtain ⟨L,n,r,p,q,nn,nd,r0,rn,h1,h2,h3,h4⟩ := H
  --> L n : ℕ;  r : ℕ → ℝ;  p q : ℕ → ℕ → ℝ;  nn : ℕ → ℕ;  nd : ℕ → ℕ → ℕ;  r0 : r 0 = 0;  rn : 0 ≤ r n
  --> h1 : ∀ l < L, q l 0 = 0 ∧ q l n ≤ 0 ∧ ∀ i < n, Cell (fun x => ↑l * (↑l + 1) + x ^ 2 * W x) (r i) (r (i + 1)) (p l i) (q l (i + 1)) ∧ (q l i ≤ p l i ∨ ∃ j < nn l, nd l j = i)
  --> h2 : ∀ (x : ℝ), 0 ≤ x → 0 ≤ ↑L * (↑L + 1) + x ^ 2 * W x;  h3 : ∀ (x : ℝ), r n ≤ x → 0 ≤ W x
  --> h4 : ∑ l ∈ range L, (2 * l + 1) * nn l ≤ n0
  obtain ⟨Y,cY,bes,an⟩ := angular
  --> Y : ℕ → S2 → ℝ;  cY : ∀ (k : ℕ), Continuous (Y k)
  --> bes : ∀ (g : S2 → ℝ) (n : ℕ), Continuous g → ∑ k ∈ range n, ip (Y k) g ^ 2 ≤ ip g g
  --> an : ∀ (f : Space → ℝ) (n : ℕ), Sm f → ∑ k ∈ range n, (lam k - lam n) * ip (Y k) (rs f) ^ 2 + lam n * ip (rs f) (rs f) ≤ ∑ k, ip (LL k f) (LL k f)
  have cw := bw.1
  --> cw : Continuous W
  let φ (f : Space → ℝ) (x : ℝ) (w : S2) := f (c + x • w.1)
  have cφ {f} (h : Sm f) (x) : Continuous (φ f x) := h.continuous.comp (by fun_prop)
  obtain ⟨t,t1,t2⟩ : ∃ t : ℕ → ℝ, (∃ i < n0+1, t i ≠ 0) ∧ ∀ k < L*L, ∀ j < nn k.sqrt, ip (Y k) (φ (∑ i ∈ range (n0+1), t i • F i) (r (nd k.sqrt j))) = 0 := by
    have cnt (L) : ∑ k ∈ range (L*L), nn k.sqrt = ∑ l ∈ range L, (2*l+1)*nn l := by
      induction L with
      --> h1 : ∀ l < L, q l 0 = 0 ∧ q l n ≤ 0 ∧ ∀ i < n, Cell (fun x => ↑l * (↑l + 1) + x ^ 2 * W x) (r i) (r (i + 1)) (p l i) (q l (i + 1)) ∧ (q l i ≤ p l i ∨ ∃ j < nn l, nd l j = i)
      --> h2 : ∀ (x : ℝ), 0 ≤ x → 0 ≤ ↑L * (↑L + 1) + x ^ 2 * W x;  h4 : ∑ l ∈ range L, (2 * l + 1) * nn l ≤ n0
      --> ⊢ ∑ k ∈ range (0 * 0), nn k.sqrt = ∑ l ∈ range 0, (2 * l + 1) * nn l
      | zero => simp
      | succ L ih =>
        --> ih : ∑ k ∈ range (L * L), nn k.sqrt = ∑ l ∈ range L, (2 * l + 1) * nn l
        --> ⊢ ∑ k ∈ range ((L + 1) * (L + 1)), nn k.sqrt = ∑ l ∈ range (L + 1), (2 * l + 1) * nn l
        rw [show (L+1)*(L+1) = L*L+(2*L+1) by ring, sum_range_add, ih, sum_range_succ _ L]; congr 1
        --> ⊢ ∑ x ∈ range (2 * L + 1), nn (L * L + x).sqrt = (2 * L + 1) * nn L
        rw [sum_congr rfl fun j h => by rw [Nat.sqrt_add_eq L (by simp at h; omega)]]; /-> ⊢ ∑ j ∈ range (2 * L + 1), nn L = (2 * L + 1) * nn L -/ simp
    have : ¬ LinearIndependent ℝ fun (i : Fin (n0+1)) (a : Σ k : Fin (L*L), Fin (nn k.1.sqrt)) => ip (Y a.1) (φ (F i) (r (nd a.1.1.sqrt a.2))) := fun h => by
      --> h : LinearIndependent ℝ fun i a => ip (Y ↑a.fst) (φ (F ↑i) (r (nd (↑a.fst).sqrt ↑a.snd)))  ⊢ False
      have := h.fintype_card_le_finrank
      --> this : Fintype.card (Fin (n0 + 1)) ≤ Module.finrank ℝ ((k : Fin (L * L)) × Fin (nn (↑k).sqrt) → ℝ)
      rw [← cnt, sum_range] at h4; simp at this; /-> h4 : ∑ i, nn (↑i).sqrt ≤ n0;  this : n0 < ∑ x, nn (↑x).sqrt -/ omega
    obtain ⟨t,a,i,b⟩ := Fintype.not_linearIndependent_iff.1 this
    --> t : Fin (n0 + 1) → ℝ
    --> a : (∑ i, t i • fun a => ip (Y ↑a.fst) (φ (F ↑i) (r (nd (↑a.fst).sqrt ↑a.snd)))) = 0
    --> i : Fin (n0 + 1);  b : t i ≠ 0
    refine ⟨fun i => t (Fin.ofNat _ i), ⟨i,i.2,by simpa⟩, fun k hk j hj => ?_⟩
    --> k : ℕ;  hk : k < L * L;  j : ℕ;  hj : j < nn k.sqrt
    --> ⊢ ip (Y k) (φ (∑ i ∈ range (n0 + 1), (fun i => t (Fin.ofNat (n0 + 1) i)) i • F i) (r (nd k.sqrt j))) = 0
    have e (t : ℕ → ℝ) (x) : φ (∑ i ∈ range (n0+1), t i • F i) x = ∑ i ∈ range (n0+1), t i • φ (F i) x := by ext; /-> x✝ : S2  ⊢ φ (∑ i ∈ range (n0 + 1), t i • F i) x x✝ = (∑ i ∈ range (n0 + 1), t i • φ (F i) x) x✝ -/ simp [φ]
    rw [e, ip_lc' (fun i => csq (cφ (hF i).1 _)) (csq (cY k)), sum_range]
    --> ⊢ ∑ i, t (Fin.ofNat (n0 + 1) ↑i) * ip (Y k) (φ (F ↑i) (r (nd k.sqrt j))) = 0
    simpa using congrFun a ⟨⟨k,hk⟩,j,hj⟩
  refine ⟨t,t1,?_⟩
  --> ⊢ 0 ≤ kin (∑ i ∈ range (n0 + 1), t i • F i) + pot (fun x => W ‖x - c‖) (∑ i ∈ range (n0 + 1), t i • F i)
  have gf : ∑ i ∈ range (n0+1), t i • F i ∈ Good := mem_lc hF
  generalize ∑ i ∈ range (n0+1), t i • F i = f at *
  --> f : Space → ℝ;  t2 : ∀ k < L * L, ∀ j < nn k.sqrt, ip (Y k) (φ f (r (nd k.sqrt j))) = 0
  --> gf : f ∈ Good  ⊢ 0 ≤ kin f + pot (fun x => W ‖x - c‖) f
  obtain ⟨s,s1,s3⟩ := gf
  --> s : Sm f;  s1 : Sq f;  s3 : ∀ (k : Fin 3), Sq (D (ee k) f)
  have c1 := fc s
  --> c1 : Continuous (fderiv ℝ f)
  have c2 := s.continuous
  --> c2 : Continuous f
  let G (x) := ∑ k, D (ee k) f x * D (ee k) f x + W ‖x-c‖ * f x^2
  have I : HI G (kin f + pot (fun x => W ‖x-c‖) f) := (HI.sum univ fun k => hip (s3 k) (s3 k)).add (hpot (bw.comp (by fun_prop)) s1)
  obtain ⟨i,e⟩ := polar (I.1.comp_add_left c)
  --> i : IntegrableOn (fun r => r ^ 2 * ∫ (w : S2), G (c + r • ↑w)) (Set.Ioi 0) volume
  --> e : ∫ (x : Space), G (c + x) = ∫ (r : ℝ) in Set.Ioi 0, r ^ 2 * ∫ (w : S2), G (c + r • ↑w)
  rw [← I.2, ← integral_add_left_eq_self G c, e, ← intervalIntegral.integral_interval_add_Ioi i (i.mono_set (Set.Ioi_subset_Ioi rn))]
  --> ⊢ 0 ≤ (∫ (x : ℝ) in 0..r n, x ^ 2 * ∫ (w : S2), G (c + x • ↑w)) + ∫ (x : ℝ) in Set.Ioi (r n), x ^ 2 * ∫ (w : S2), G (c + x • ↑w) ∂volume
  refine add_nonneg ?_ (setIntegral_nonneg measurableSet_Ioi fun x (hx : r n < x) => mul_nonneg (sq_nonneg _) (integral_nonneg fun w => add_nonneg (sum_nonneg fun _ _ => mul_self_nonneg _) (mul_nonneg (h3 _ (by simpa [norm_smul] using hx.le.trans (le_abs_self _))) (sq_nonneg _))))
  --> ⊢ 0 ≤ ∫ (x : ℝ) in 0..r n, x ^ 2 * ∫ (w : S2), G (c + x • ↑w)
  let δ (x : ℝ) (w : S2) := fderiv ℝ f (c + x • w.1) w.1
  have du (k x) : HasDerivAt (fun x => ip (Y k) (φ f x)) (ip (Y k) (δ x)) x :=
    par_d (G := fun x w => Y k w * φ f x w) (H := fun x w => Y k w * δ x w) (fun x => (cY k).mul (cφ s x)) (by unfold Function.uncurry δ; fun_prop) (fun x w => HasDerivAt.const_mul _ ((smd s _).hasFDerivAt.comp_hasDerivAt x (by simpa using ((hasDerivAt_id' x).smul_const w.1).const_add c))) x
  have cd (k) : Continuous fun x => ip (Y k) (δ x) := par_c (by unfold Function.uncurry δ; /-> k : ℕ  ⊢ Continuous fun a => (fun x x_1 => Y k x_1 * (fderiv ℝ f (c + x • ↑x_1)) ↑x_1) a.1 a.2 -/ fun_prop)
  have cu (k) : Continuous fun x => ip (Y k) (φ f x) := par_c (by unfold Function.uncurry φ; /-> k : ℕ  ⊢ Continuous fun a => (fun x x_1 => Y k x_1 * f (c + x • ↑x_1)) a.1 a.2 -/ fun_prop)
  let J (k) (x : ℝ) := x^2 * ip (Y k) (δ x)^2 + (lam k + x^2*W x) * ip (Y k) (φ f x)^2
  have cJ (k) : Continuous (J k) := ((continuous_pow 2).mul ((cd k).pow 2)).add (Continuous.mul (by fun_prop) ((cu k).pow 2))
  refine le_trans ?_ (intervalIntegral.integral_mono_on rn ((continuous_finsetSum (range (L*L)) fun k _ => cJ k).intervalIntegrable _ _) ((intervalIntegrable_iff_integrableOn_Ioc_of_le rn).2 (i.mono_set Set.Ioc_subset_Ioi_self)) fun x hx => ?_)
  --> ⊢ 0 ≤ ∫ (u : ℝ) in 0..r n, ∑ i ∈ range (L * L), J i u
  · rw [intervalIntegral.integral_finsetSum fun k _ => (cJ k).intervalIntegrable _ _]
    --> ⊢ 0 ≤ ∑ i ∈ range (L * L), ∫ (x : ℝ) in 0..r n, J i x
    refine sum_nonneg fun k hk => ?_
    --> k : ℕ;  hk : k ∈ range (L * L)  ⊢ 0 ≤ ∫ (x : ℝ) in 0..r n, J k x
    rw [mem_range] at hk
    --> hk : k < L * L
    obtain ⟨-,qn,h⟩ := h1 _ (Nat.sqrt_lt.2 hk)
    --> qn : q k.sqrt n ≤ 0
    --> h : ∀ i < n, Cell (fun x => ↑k.sqrt * (↑k.sqrt + 1) + x ^ 2 * W x) (r i) (r (i + 1)) (p k.sqrt i) (q k.sqrt (i + 1)) ∧ (q k.sqrt i ≤ p k.sqrt i ∨ ∃ j < nn k.sqrt, nd k.sqrt j = i)
    have : ∀ m ≤ n, -(r m * q k.sqrt m * ip (Y k) (φ f (r m))^2) ≤ ∫ x in 0..r m, J k x := by
      intro m hm
      --> m : ℕ;  hm : m ≤ n
      induction m with
      --> hm : 0 ≤ n  ⊢ -(r 0 * q k.sqrt 0 * ip (Y k) (φ f (r 0)) ^ 2) ≤ ∫ (x : ℝ) in 0..r 0, J k x
      | zero => simp [r0]
      | succ m ih =>
        --> ih : m ≤ n → -(r m * q k.sqrt m * ip (Y k) (φ f (r m)) ^ 2) ≤ ∫ (x : ℝ) in 0..r m, J k x
        --> hm : m + 1 ≤ n
        --> ⊢ -(r (m + 1) * q k.sqrt (m + 1) * ip (Y k) (φ f (r (m + 1))) ^ 2) ≤ ∫ (x : ℝ) in 0..r (m + 1), J k x
        rw [← intervalIntegral.integral_add_adjacent_intervals (b := r m) ((cJ k).intervalIntegrable _ _) ((cJ k).intervalIntegrable _ _)]
        --> ⊢ … ≤ (∫ (x : ℝ) in 0..r m, J k x) + ∫ (x : ℝ) in r m..r (m + 1), J k x
        obtain ⟨a,b⟩ := h m hm
        --> a : Cell (fun x => ↑k.sqrt * (↑k.sqrt + 1) + x ^ 2 * W x) (r m) (r (m + 1)) (p k.sqrt m) (q k.sqrt (m + 1))
        --> b : q k.sqrt m ≤ p k.sqrt m ∨ ∃ j < nn k.sqrt, nd k.sqrt j = m
        refine le_trans ?_ (add_le_add (ih (by omega)) (cell (by fun_prop) (cd k) (du k) a))
        --> ⊢ … ≤ -(r m * q k.sqrt m * ip (Y k) (φ f (r m)) ^ 2) + (r m * p k.sqrt m * ip (Y k) (φ f (r m)) ^ 2 - r (m + 1) * q k.sqrt (m + 1) * ip (Y k) (φ f (r (m + 1))) ^ 2)
        rcases b with b | ⟨j,hj,rfl⟩
        --> b : q k.sqrt m ≤ p k.sqrt m
        · have := a.1; /-> this : 0 ≤ r m -/ linear_combination r m * ip (Y k) (φ f (r m))^2 * b
        --> j : ℕ;  hj : j < nn k.sqrt
        --> ih : nd k.sqrt j ≤ n → -(r (nd k.sqrt j) * q k.sqrt (nd k.sqrt j) * ip (Y k) (φ f (r (nd k.sqrt j))) ^ 2) ≤ ∫ (x : ℝ) in 0..r (nd k.sqrt j), J k x
        --> hm : nd k.sqrt j + 1 ≤ n
        --> a : Cell … (r (nd k.sqrt j)) (r (nd k.sqrt j + 1)) (p k.sqrt (nd k.sqrt j)) (q k.sqrt (nd k.sqrt j + 1))
        --> ⊢ -(r (nd k.sqrt j + 1) * q k.sqrt (nd k.sqrt j + 1) * ip (Y k) (φ f (r (nd k.sqrt j + 1))) ^ 2) ≤ -(r (nd k.sqrt j) * q k.sqrt (nd k.sqrt j) * ip (Y k) (φ f (r (nd k.sqrt j))) ^ 2) + (r (nd k.sqrt j) * p k.sqrt (nd k.sqrt j) * ip (Y k) (φ f (r (nd k.sqrt j))) ^ 2 - r (nd k.sqrt j + 1) * q k.sqrt (nd k.sqrt j + 1) * ip (Y k) (φ f (r (nd k.sqrt j + 1))) ^ 2)
        · simp [t2 k hk j hj]
    linear_combination this n le_rfl + r n * ip (Y k) (φ f (r n))^2 * qn
  --> x : ℝ;  hx : x ∈ Set.Icc 0 (r n)  ⊢ ∑ i ∈ range (L * L), J i x ≤ x ^ 2 * ∫ (w : S2), G (c + x • ↑w)
  · let g (y : Space) := f (c + x • y)
    have sg : Sm g := s.comp (by fun_prop)
    have dg (v y) : D v g y = x * D v f (c + x • y) := D_eq sg (by
      --> v y : Space  ⊢ HasDerivAt (fun t => g (y + t • v)) (x * D v f (c + x • y)) 0
      have := hD s (x • v) (c + x • y)
      --> this : HasDerivAt (fun t => f (c + x • y + t • x • v)) (D (x • v) f (c + x • y)) 0
      simpa [g, D, add_assoc, smul_comm x] using this)
    have cδ : Continuous (δ x) := by unfold δ; /-> ⊢ Continuous fun w => (fderiv ℝ f (c + x • ↑w)) ↑w -/ fun_prop
    rw [← integral_const_mul, ((((hip (csq cδ) (csq cδ)).mul (x^2)).add (HI.sum univ fun k => hip (LLc sg k) (LLc sg k))).add ((hip (rsc sg) (rsc sg)).mul (x^2*W x))).eq fun w => ?_]
    --> ⊢ ∑ i ∈ range (L * L), J i x ≤ x ^ 2 * ip (δ x) (δ x) + ∑ i, ip (LL i g) (LL i g) + x ^ 2 * W x * ip (rs g) (rs g)
    · have a := an g (L*L) sg
      --> a : ∑ k ∈ range (L * L), (lam k - lam (L * L)) * ip (Y k) (rs g) ^ 2 + lam (L * L) * ip (rs g) (rs g) ≤ ∑ k, ip (LL k g) (LL k g)
      have b := bes _ (L*L) cδ
      --> b : ∑ k ∈ range (L * L), ip (Y k) (δ x) ^ 2 ≤ ip (δ x) (δ x)
      have d := mul_le_mul_of_nonneg_left (bes _ (L*L) (cφ s x)) (h2 x hx.1)
      --> d : (↑L * (↑L + 1) + x ^ 2 * W x) * ∑ k ∈ range (L * L), ip (Y k) (φ f x) ^ 2 ≤ (↑L * (↑L + 1) + x ^ 2 * W x) * ip (φ f x) (φ f x)
      rw [show rs g = φ f x from rfl] at a ⊢
      --> a : ∑ k ∈ range (L * L), (lam k - lam (L * L)) * ip (Y k) (φ f x) ^ 2 + lam (L * L) * ip (φ f x) (φ f x) ≤ ∑ k, ip (LL k g) (LL k g)
      --> ⊢ ∑ i ∈ range (L * L), J i x ≤ … + x ^ 2 * W x * ip (φ f x) (φ f x)
      rw [show lam (L*L) = L*(L+1) by simp [lam]] at a
      --> a : ∑ k ∈ range (L * L), (lam k - ↑L * (↑L + 1)) * ip (Y k) (φ f x) ^ 2 + ↑L * (↑L + 1) * ip (φ f x) (φ f x) ≤ ∑ k, ip (LL k g) (LL k g)
      simp only [J, add_mul, sub_mul, sum_add_distrib, sum_sub_distrib, ← mul_sum] at a ⊢
      --> a : ∑ x_1 ∈ range (L * L), lam x_1 * ip (Y x_1) (φ f x) ^ 2 - ↑L * (↑L + 1) * ∑ i ∈ range (L * L), ip (Y i) (φ f x) ^ 2 + ↑L * (↑L + 1) * ip (φ f x) (φ f x) ≤ ∑ k, ip (LL k g) (LL k g)
      --> ⊢ x ^ 2 * ∑ i ∈ range (L * L), ip (Y i) (δ x) ^ 2 + (∑ x_1 ∈ range (L * L), lam x_1 * ip (Y x_1) (φ f x) ^ 2 + x ^ 2 * W x * ∑ i ∈ range (L * L), ip (Y i) (φ f x) ^ 2) ≤ …
      linear_combination a + d + x^2*b
    --> w : S2
    --> ⊢ x ^ 2 * G (c + x • ↑w) = x ^ 2 * (δ x w * δ x w) + ∑ i, LL i g w * LL i g w + x ^ 2 * W x * (rs g w * rs g w)
    · have e : δ x w = ∑ k, w.1 k * D (ee k) f (c + x • w.1) := by
        have : w.1 = ∑ k, w.1 k • ee k := by ext i; /-> i : Fin 3  ⊢ (↑w).ofLp i = (∑ k, (↑w).ofLp k • ee k).ofLp i -/ simp [ee_ap]
        simpa [δ, D] using congrArg (fderiv ℝ f (c + x • w.1)) this
      simp only [LLe, dg, e]
      --> ⊢ x ^ 2 * G (c + x • ↑w) = x ^ 2 * ((∑ x_1, (↑w).ofLp x_1 * D (ee x_1) f (c + x • ↑w)) * ∑ x_1, (↑w).ofLp x_1 * D (ee x_1) f (c + x • ↑w)) + ∑ x_1, ((↑w).ofLp x_1 * (x * D (ee (x_1 + 1)) f (c + x • ↑w)) - (↑w).ofLp (x_1 + 1) * (x * D (ee x_1) f (c + x • ↑w))) * ((↑w).ofLp x_1 * (x * D (ee (x_1 + 1)) f (c + x • ↑w)) - (↑w).ofLp (x_1 + 1) * (x * D (ee x_1) f (c + x • ↑w))) + x ^ 2 * W x * (rs g w * rs g w)
      simp [G, Fin.sum_univ_three, norm_smul, abs_of_nonneg hx.1, rs, g]
      linear_combination -x^2 * (D (ee 0) f (c + x • w.1)^2 + D (ee 1) f (c + x • w.1)^2 + D (ee 2) f (c + x • w.1)^2) * s2 w
end
end
section
open MeasureTheory Finset Numerics
noncomputable section
def g1 (a b : ℝ) (n : ℕ) (t : ℝ) := t^n * Real.exp (-a*t^2+b*t)
def Mo (a b : ℝ) (n : ℕ) := ∫ t, g1 a b n t
variable {a b c : ℝ}
lemma g1i (h : 0 < a) (b n) : HI (g1 a b n) (Mo a b n) := …  -- left out, as it's proved elsewhere
lemma g1d (a b n t) : HasDerivAt (g1 a b n) (n * g1 a b (n-1) t + b * g1 a b n t + (-2*a) * g1 a b (n+1) t) t :=
  ((hasDerivAt_pow n t).fun_mul (((hasDerivAt_pow 2 t).const_mul (-a)).fun_add ((hasDerivAt_id' t).const_mul b)).exp).congr_deriv (by simp [g1]; /-> ⊢ ↑n * t ^ (n - 1) * Real.exp (-(a * t ^ 2) + b * t) + t ^ n * (Real.exp (-(a * t ^ 2) + b * t) * (-(a * (2 * t)) + b)) = ↑n * (t ^ (n - 1) * Real.exp (-(a * t ^ 2) + b * t)) + b * (t ^ n * Real.exp (-(a * t ^ 2) + b * t)) + -(2 * a * (t ^ (n + 1) * Real.exp (-(a * t ^ 2) + b * t))) -/ ring)
lemma g1m (a b n a' b' m t) : g1 (a+a') (b+b') (n+m) t = g1 a b n t * g1 a' b' m t := by
  simp only [g1]; rw [mul_mul_mul_comm, ← Real.exp_add]; /-> ⊢ t ^ (n + m) * Real.exp (-(a + a') * t ^ 2 + (b + b') * t) = t ^ n * t ^ m * Real.exp (-a * t ^ 2 + b * t + (-a' * t ^ 2 + b' * t)) -/ congr 1 <;> ring_nf
lemma Mo0 (h : 0 < a) (b) : Mo a b 0 = √(Real.pi/a) * Real.exp (b*b/(4*a)) := by
  rw [Mo, ← integral_add_right_eq_self _ (b/(2*a)), ← integral_gaussian, ← integral_mul_const]; congr 1; ext t
  rw [g1, pow_zero, one_mul, ← Real.exp_add]; congr 1; field_simp; ring
lemma Mor (h : 0 < a) (b n) : Mo a b (n+1) = b/(2*a) * Mo a b n + n * (1/(2*a)) * Mo a b (n-1) := by
  have i := (((g1i h b (n-1)).mul n).add ((g1i h b n).mul b)).add ((g1i h b (n+1)).mul (-2*a))
  --> i : HI (fun x => ↑n * g1 a b (n - 1) x + b * g1 a b n x + -2 * a * g1 a b (n + 1) x) (↑n * Mo a b (n - 1) + b * Mo a b n + -2 * a * Mo a b (n + 1))
  have := i.2.symm.trans (integral_eq_zero_of_hasDerivAt_of_integrable (g1d a b n) i.1 (g1i h b n).1)
  --> this : ↑n * Mo a b (n - 1) + b * Mo a b n + -2 * a * Mo a b (n + 1) = 0
  field_simp; /-> ⊢ Mo a b (n + 1) * 2 * a = b * Mo a b n + ↑n * Mo a b (n - 1) -/ linarith
lemma hm0 (j u s p q) : hm 0 j u s p q = p := by rw [hm]; /-> ⊢ (if 0 = 0 then p else hm (0 - 1) (j + 1) u s (u * p + ↑j * s * q) p) = p -/ simp
lemma Moh (h : 0 < a) (b n) : Mo a b n = Mo a b 0 * hm n 0 (b/(2*a)) (1/(2*a)) 1 0 := by
  have : ∀ (n j : ℕ) p q, Mo a b j = Mo a b 0 * p → j * Mo a b (j-1) = j * Mo a b 0 * q → Mo a b (j+n) = Mo a b 0 * hm n j (b/(2*a)) (1/(2*a)) p q := by
    intro n
    --> ⊢ ∀ (j : ℕ) (p q : ℝ), …
    induction n with
    --> ⊢ ∀ (j : ℕ) (p q : ℝ), Mo a b j = Mo a b 0 * p → … → Mo a b (j + 0) = Mo a b 0 * hm 0 j (b / (2 * a)) (1 / (2 * a)) p q
    | zero => intro j p q x y; /-> j : ℕ;  p q : ℝ;  x : Mo a b j = Mo a b 0 * p;  y : ↑j * Mo a b (j - 1) = ↑j * Mo a b 0 * q -/ rwa [hm0]
    | succ n ih =>
      --> ih : ∀ (j : ℕ) (p q : ℝ), Mo a b j = Mo a b 0 * p → ↑j * Mo a b (j - 1) = ↑j * Mo a b 0 * q → Mo a b (j + n) = Mo a b 0 * hm n j (b / (2 * a)) (1 / (2 * a)) p q
      --> ⊢ ∀ (j : ℕ) (p q : ℝ), Mo a b j = Mo a b 0 * p → … → Mo a b (j + (n + 1)) = Mo a b 0 * hm (n + 1) j (b / (2 * a)) (1 / (2 * a)) p q
      intro j p q x y
      --> j : ℕ;  p q : ℝ;  x : Mo a b j = Mo a b 0 * p;  y : ↑j * Mo a b (j - 1) = ↑j * Mo a b 0 * q
      rw [hm, if_neg (by simp), show j+(n+1) = j+1+n by omega]
      --> ⊢ Mo a b (j + 1 + n) = Mo a b 0 * hm (n + 1 - 1) (j + 1) (b / (2 * a)) (1 / (2 * a)) (b / (2 * a) * p + ↑j * (1 / (2 * a)) * q) p
      exact ih _ _ _ (by rw [Mor h, x]; linear_combination 1/(2*a) * y) (by simp [x, mul_assoc])
  simpa using this n 0 1 0 (by simp) (by simp)
lemma Mog (h : 0 < a) (n) : Mo a 0 n = √Real.pi * gg n * (1/√a)^(n+1) := by
  have e : Mo 1 0 n = √Real.pi * gg n := by rw [Moh one_pos, Mo0 one_pos]; /-> ⊢ √(Real.pi / 1) * Real.exp (0 * 0 / (4 * 1)) * hm n 0 (0 / (2 * 1)) (1 / (2 * 1)) 1 0 = √Real.pi * gg n -/ simp [gg]
  have p := Real.sqrt_pos.2 h
  --> p : 0 < √a
  have k := Measure.integral_comp_mul_left (g1 1 0 n) √a
  --> k : ∫ (x : ℝ), g1 1 0 n (√a * x) = |(√a)⁻¹| • ∫ (y : ℝ), g1 1 0 n y
  have : ∀ t, g1 1 0 n (√a*t) = √a^n * g1 a 0 n t := fun t => by simp [g1, mul_pow, h.le, mul_assoc]
  simp only [this, integral_const_mul, abs_inv, abs_of_pos p, smul_eq_mul] at k
  --> k : √a ^ n * ∫ (a_1 : ℝ), g1 a 0 n a_1 = (√a)⁻¹ * ∫ (y : ℝ), g1 1 0 n y
  apply mul_left_cancel₀ (pow_pos p n).ne'
  --> ⊢ √a ^ n * Mo a 0 n = √a ^ n * (√Real.pi * gg n * (1 / √a) ^ (n + 1))
  rw [← e, Mo, k, Mo, one_div_pow, pow_succ]; /-> ⊢ (√a)⁻¹ * ∫ (y : ℝ), g1 1 0 n y = √a ^ n * ((∫ (t : ℝ), g1 1 0 n t) * (1 / (√a ^ n * √a))) -/ field_simp
lemma Moo (h : 0 < a) {n} (o : n % 2 = 1) : Mo a 0 n = 0 := by
  have := integral_neg_eq_self (g1 a 0 n) volume
  --> this : ∫ (x : ℝ), g1 a 0 n (-x) = ∫ (x : ℝ), g1 a 0 n x
  simp [g1, (Nat.odd_iff.2 o).neg_pow, integral_neg, Mo] at this ⊢; /-> this : -∫ (a_1 : ℝ), a_1 ^ n * Real.exp (-(a * a_1 ^ 2)) = ∫ (x : ℝ), x ^ n * Real.exp (-(a * x ^ 2))  ⊢ ∫ (t : ℝ), t ^ n * Real.exp (-(a * t ^ 2)) = 0 -/ linarith
def t3 (f g h : ℝ → ℝ) (x : Space) := f (x 0) * g (x 1) * h (x 2 - 0.195)
lemma t3i {f g h u v w} (a : HI f u) (b : HI g v) (c : HI h w) : HI (t3 f g h) (u*v*w) := by
  have c' : HI (fun t => h (t-0.195)) w := ⟨c.1.comp_sub_right _, (integral_sub_right_eq_self _ _).trans c.2⟩
  have k := HI.pi (f := ![f,g,fun t => h (t-0.195)]) (c := ![u,v,w]) (by intro i; fin_cases i; /-> ⊢ HI (![f, g, fun t => h (t - 0.195)] ((fun i => i) ⟨0, ⋯⟩)) (![u, v, w] ((fun i => i) ⟨0, ⋯⟩)) -/ exacts [a,b,c'])
  --> k : HI (fun x => ∏ i, ![f, g, fun t => h (t - 0.195)] i (x i)) (∏ i, ![u, v, w] i)
  simp only [Fin.prod_univ_three] at k
  --> k : HI (fun x => ![f, g, fun t => h (t - 0.195)] 0 (x 0) * ![f, g, fun t => h (t - 0.195)] 1 (x 1) * ![f, g, fun t => h (t - 0.195)] 2 (x 2)) (![u, v, w] 0 * ![u, v, w] 1 * ![u, v, w] 2)
  have m := EuclideanSpace.volume_preserving_symm_measurableEquiv_toLp (Fin 3)
  --> m : MeasurePreserving (⇑(MeasurableEquiv.toLp 2 (Fin 3 → ℝ)).symm) volume volume
  exact ⟨m.integrable_comp_of_integrable k.1, (m.integral_comp' _).trans k.2⟩
def pr (a b c : ℝ) (i j k : ℕ) := t3 (g1 a 0 i) (g1 a b j) (g1 a c k)
lemma prm (a b c i j k a' b' c' i' j' k' x) : pr (a+a') (b+b') (c+c') (i+i') (j+j') (k+k') x = pr a b c i j k x * pr a' b' c' i' j' k' x := by
  have := g1m a 0 i a' 0 i' (x 0)
  --> this : g1 (a + a') (0 + 0) (i + i') (x.ofLp 0) = g1 a 0 i (x.ofLp 0) * g1 a' 0 i' (x.ofLp 0)
  rw [add_zero] at this
  --> this : g1 (a + a') 0 (i + i') (x.ofLp 0) = g1 a 0 i (x.ofLp 0) * g1 a' 0 i' (x.ofLp 0)
  simp only [pr, t3, this, g1m]; /-> ⊢ g1 a 0 i (x.ofLp 0) * g1 a' 0 i' (x.ofLp 0) * (g1 a b j (x.ofLp 1) * g1 a' b' j' (x.ofLp 1)) * (g1 a c k (x.ofLp 2 - 0.195) * g1 a' c' k' (x.ofLp 2 - 0.195)) = g1 a 0 i (x.ofLp 0) * g1 a b j (x.ofLp 1) * g1 a c k (x.ofLp 2 - 0.195) * (g1 a' 0 i' (x.ofLp 0) * g1 a' b' j' (x.ofLp 1) * g1 a' c' k' (x.ofLp 2 - 0.195)) -/ ring
lemma m3e (h : 0 < a) (b c i j k) : m3 a b c i j k = Mo a 0 i * Mo a b j * Mo a c k := by
  rw [Moh h _ i, Moh h _ j, Moh h _ k]; simp only [m3, Mo0 h]
  rw [show (b*b+c*c)*(1/(2*a))/2 = b*b/(4*a)+c*c/(4*a) by ring, Real.exp_add]
  simp only [mul_one_div, zero_div, mul_zero, Real.exp_zero]; /-> ⊢ √(Real.pi / a) ^ 3 * (Real.exp (b * b / (4 * a)) * Real.exp (c * c / (4 * a))) * hm i 0 0 (1 / (2 * a)) 1 0 * hm j 0 (b / (2 * a)) (1 / (2 * a)) 1 0 * hm k 0 (c / (2 * a)) (1 / (2 * a)) 1 0 = √(Real.pi / a) * 1 * hm i 0 0 (1 / (2 * a)) 1 0 * (√(Real.pi / a) * Real.exp (b * b / (4 * a)) * hm j 0 (b / (2 * a)) (1 / (2 * a)) 1 0) * (√(Real.pi / a) * Real.exp (c * c / (4 * a)) * hm k 0 (c / (2 * a)) (1 / (2 * a)) 1 0) -/ ring
lemma pri (h : 0 < a) (b c i j k) : HI (pr a b c i j k) (m3 a b c i j k) := m3e h .. ▸ t3i (g1i h ..) (g1i h ..) (g1i h ..)
lemma prs (a b c i j k) : Sm (pr a b c i j k) := by
  have g (a b n) : Sm (g1 a b n) := by unfold Sm g1; /-> ⊢ ContDiff ℝ ↑⊤ fun t => t ^ n * Real.exp (-a * t ^ 2 + b * t) -/ fun_prop
  exact (((g ..).comp (smk 0)).mul ((g ..).comp (smk 1))).mul ((g ..).comp ((smk 2).sub contDiff_const))
lemma prq (h : 0 < a) (b c i j k) : Sq (pr a b c i j k) := (memLp_two_iff_integrable_sq (prs ..).continuous.aestronglyMeasurable).2 (by
  --> ⊢ Integrable (fun x => pr a b c i j k x ^ 2) volume
  simp only [sq, ← prm]; /-> ⊢ Integrable (fun x => pr (a + a) (b + b) (c + c) (i + i) (j + j) (k + k) x) volume -/ exact (pri (add_pos h h) ..).1)
lemma prd (a b c i j k) :
    D (ee 0) (pr a b c i j k) = (i:ℝ) • pr a b c (i-1) j k + (0:ℝ) • pr a b c i j k + (-2*a) • pr a b c (i+1) j k ∧
    D (ee 1) (pr a b c i j k) = (j:ℝ) • pr a b c i (j-1) k + b • pr a b c i j k + (-2*a) • pr a b c i (j+1) k ∧
    D (ee 2) (pr a b c i j k) = (k:ℝ) • pr a b c i j (k-1) + c • pr a b c i j k + (-2*a) • pr a b c i j (k+1) := by
  have l (x v : Space) (i) := ((hasDerivAt_id' (0:ℝ)).mul_const (v i)).const_add (x i)
  --> l : ∀ (x v : Space) (i : Fin 3), HasDerivAt (fun x_1 => x.ofLp i + x_1 * v.ofLp i) (1 * v.ofLp i) 0
  have h (v x : Space) := D_eq (prs a b c i j k) (v := v) (x := x) ((((g1d a 0 i _).comp 0 (l x v 0)).fun_mul ((g1d a b j _).comp 0 (l x v 1))).fun_mul ((g1d a c k _).comp 0 ((l x v 2).sub_const 0.195)))
  refine ⟨?_,?_,?_⟩ <;> ext x <;> rw [h] <;> simp [ee_ap, pr, t3] <;> ring
lemma prg (h : 0 < a) (b c i j k) : pr a b c i j k ∈ Good := ⟨prs .., prq h .., fun x => by
  --> ⊢ Sq (D (ee x) (pr a b c i j k))
  obtain ⟨p,q,r⟩ := prd a b c i j k
  --> p : D (ee 0) (pr a b c i j k) = ↑i • pr a b c (i - 1) j k + 0 • pr a b c i j k + (-2 * a) • pr a b c (i + 1) j k
  --> q : D (ee 1) (pr a b c i j k) = ↑j • pr a b c i (j - 1) k + b • pr a b c i j k + (-2 * a) • pr a b c i (j + 1) k
  --> r : D (ee 2) (pr a b c i j k) = ↑k • pr a b c i j (k - 1) + c • pr a b c i j k + (-2 * a) • pr a b c i j (k + 1)
  obtain rfl | rfl | rfl : x = 0 ∨ x = 1 ∨ x = 2 := by omega
  --> ⊢ Sq (D (ee 0) (pr a b c i j k))
  all_goals simp only [p,q,r]; exact (((prq h ..).const_smul _).add ((prq h ..).const_smul _)).add ((prq h ..).const_smul _)⟩
/-- `t` is minus half the Laplacian of `f` -/
def IsT (f t : Space → ℝ) := f ∈ Good ∧ t ∈ Good ∧ ∀ g ∈ Good, ∑ k, ip (D (ee k) g) (D (ee k) f) = 2 * ip g t
lemma IsT.lc {ι} (s : Finset ι) (c : ι → ℝ) {f t : ι → Space → ℝ} (h : ∀ i, IsT (f i) (t i)) : IsT (∑ i ∈ s, c i • f i) (∑ i ∈ s, c i • t i) :=
  ⟨mem_lc fun i => (h i).1, mem_lc fun i => (h i).2.1, fun g G => by
    --> ⊢ ∑ k, ip (D (ee k) g) (D (ee k) (∑ i ∈ s, c i • f i)) = 2 * ip g (∑ i ∈ s, c i • t i)
    simp only [D_lc fun i => (h i).1.1, ip_lc' (fun i => (h i).1.2.2 _) (G.2.2 _), ip_lc' (fun i => (h i).2.1.2.1) G.2.1]
    --> ⊢ ∑ x, ∑ i ∈ s, c i * ip (D (ee x) g) (D (ee x) (f i)) = 2 * ∑ i ∈ s, c i * ip g (t i)
    rw [sum_comm, mul_sum]; refine sum_congr rfl fun i _ => ?_
    --> i : ι;  x✝ : i ∈ s  ⊢ ∑ x, c i * ip (D (ee x) g) (D (ee x) (f i)) = 2 * (c i * ip g (t i))
    rw [← mul_sum, (h i).2.2 g G]; /-> ⊢ c i * (2 * ip g (t i)) = 2 * (c i * ip g (t i)) -/ ring⟩
lemma lap1 {F : ℕ → Space → ℝ} {k} (G : ∀ n, F n ∈ Good) (d : ∀ n, D (ee k) (F n) = (n:ℝ) • F (n-1) + b • F n + (-2*a) • F (n+1)) {g} (hg : g ∈ Good) (n) :
    ip (D (ee k) g) (D (ee k) (F n)) = - ∑ m ∈ range 5, lap a b n m * ip g (F (n+m-2)) := by
  have q (c : ℝ) (n) := (G n).2.1.const_smul c
  --> q : ∀ (c : ℝ) (n : ℕ), MemLp (c • F n) 2 volume
  have e {g} (h : Sq g) (n) : ip g (D (ee k) (F n)) = n * ip g (F (n-1)) + b * ip g (F n) + (-2*a) * ip g (F (n+1)) := by
    rw [d, ip_add' ((q ..).add (q ..)) (q ..) h, ip_add' (q ..) (q ..) h]; /-> ⊢ ip g (↑n • F (n - 1)) + ip g (b • F n) + ip g ((-2 * a) • F (n + 1)) = … -/ simp only [ip_smul']
  have i (n) : ip (D (ee k) g) (F n) = - ip g (D (ee k) (F n)) := by rw [ibp hg.1 (G n).1 hg.2.1 (G n).2.1 (hg.2.2 k) ((G n).2.2 k), neg_neg]
  rw [e (hg.2.2 k)]; simp only [i, e hg.2.1]
  --> ⊢ ↑n * -(↑(n - 1) * ip g (F (n - 1 - 1)) + b * ip g (F (n - 1)) + -2 * a * ip g (F (n - 1 + 1))) + b * -(↑n * ip g (F (n - 1)) + b * ip g (F n) + -2 * a * ip g (F (n + 1))) + -2 * a * -(↑(n + 1) * ip g (F (n + 1 - 1)) + b * ip g (F (n + 1)) + -2 * a * ip g (F (n + 1 + 1))) = …
  rcases n with _|_|n <;> simp [sum_range_succ, lap] <;> ring_nf
lemma prT (h : 0 < a) (b : ℕ → ℝ) (b0 : b 0 = 0) (n : ℕ → ℕ) : IsT (pr a (b 1) (b 2) (n 0) (n 1) (n 2))
    (∑ t ∈ range 15, (-lap a (b (t/5)) (n (t/5)) (t%5)/2) • pr a (b 1) (b 2) (if 0 = t/5 then n 0+t%5-2 else n 0) (if 1 = t/5 then n 1+t%5-2 else n 1) (if 2 = t/5 then n 2+t%5-2 else n 2)) := by
  refine ⟨prg h .., mem_lc fun _ => prg h .., fun g G => ?_⟩
  --> g : Space → ℝ;  G : g ∈ Good  ⊢ ∑ k, ip (D (ee k) g) (D (ee k) …) = 2 * ip g …
  rw [ip_lc' (fun _ => prq h ..) G.2.1, Fin.sum_univ_three, lap1 (fun i => prg h _ _ i _ _) (fun _ => (prd ..).1) G,
    lap1 (fun i => prg h _ _ _ i _) (fun _ => (prd ..).2.1) G, lap1 (fun i => prg h _ _ _ _ i) (fun _ => (prd ..).2.2) G]
  simp [sum_range_succ, b0]; ring
def Rc (c : ℕ) : Space := !₂[0, cy c, cz c + 0.195]
def Ga (a r : ℝ) := Real.exp (-a*r^2)
lemma Gab (h : 0 ≤ a) : BC (Ga a) := ⟨by unfold Ga; fun_prop, 1, fun r => by simp [Ga]; /-> ⊢ 0 ≤ a * r ^ 2 -/ positivity⟩
lemma Gap (a c x) : Ga a ‖x - Rc c‖ = kk a c * pr a (2*a*cy c) (2*a*cz c) 0 0 0 x := by
  simp only [Ga, nsq, kk, pr, t3, g1, pow_zero, one_mul, ← Real.exp_add]; congr 1; simp [Rc]; /-> ⊢ -(a * (x.ofLp 0 ^ 2 + (x.ofLp 1 - cy c) ^ 2 + (x.ofLp 2 - (cz c + 0.195)) ^ 2)) = -(a * (cy c ^ 2 + cz c ^ 2)) + (-(a * x.ofLp 0 ^ 2) + (-(a * x.ofLp 1 ^ 2) + 2 * a * cy c * x.ofLp 1) + (-(a * (x.ofLp 2 - 0.195) ^ 2) + 2 * a * cz c * (x.ofLp 2 - 0.195))) -/ ring
lemma Rcd (c d) : ‖Rc c - Rc d‖^2 = (cy c-cy d)^2+(cz c-cz d)^2 := by simp [nsq, Rc]
lemma ovi (ha : 0 < a) (hb : 0 < b) (x y : Space) : HI (fun z => Ga a ‖z-x‖ * Ga b ‖z-y‖) (ov a b (‖x-y‖^2)) := by
  have h := add_pos ha hb
  --> h : 0 < a + b
  have k := (pri h 0 0 0 0 0).mul (Real.exp (-(a*b/(a+b))*‖x-y‖^2))
  --> k : HI (fun x_1 => Real.exp (-(a * b / (a + b)) * ‖x - y‖ ^ 2) * pr (a + b) 0 0 0 0 0 x_1) (Real.exp (-(a * b / (a + b)) * ‖x - y‖ ^ 2) * m3 (a + b) 0 0 0 0 0)
  let v := (a/(a+b)) • x + (b/(a+b)) • y - Rc 0
  refine HI.cg ⟨k.1.comp_sub_right v, (integral_sub_right_eq_self _ v).trans k.2⟩ (fun z => ?_) (by simp [ov, m3, hm0, mul_comm])
  --> z : Space
  --> ⊢ Ga a ‖z - x‖ * Ga b ‖z - y‖ = Real.exp (-(a * b / (a + b)) * ‖x - y‖ ^ 2) * pr (a + b) 0 0 0 0 0 (z - v)
  simp only [Ga, nsq, pr, t3, g1, pow_zero, one_mul, ← Real.exp_add]; congr 1; simp [v, Rc, cy, cz]; field_simp; ring
lemma Gaq (ha : 0 < a) (x : Space) : Sq fun z => Ga a ‖z-x‖ :=
  (memLp_two_iff_integrable_sq (by unfold Ga; fun_prop)).2 (by simpa only [sq] using (ovi ha ha x x).1)
lemma ov_eq (a b r) : ov a b (r^2) = ov a b 0 * Ga (a*b/(a+b)) r := by simp [ov, Ga]
lemma ov_pos (ha : 0 < a) (hb : 0 < b) (d) : 0 < ov a b d := by unfold ov; /-> ⊢ 0 < √(Real.pi / (a + b)) ^ 3 * Real.exp (-(a * b / (a + b)) * d) -/ positivity

def HE (u : Space → Space → ℝ) (f g : Space → ℝ) (v : ℝ) := HI (fun p : Space × Space => u p.1 p.2 * f p.1 * g p.2) v
lemma HE.eq {u f g v} (h : HE u f g v) : eri u f g = v := (integral_prod_symm _ h.1).symm.trans h.2
lemma HE.of {u f g} (b : BC2 u) (x : Integrable f) (y : Integrable g) : HE u f g (eri u f g) := by
  have : Integrable fun p : Space × Space => u p.1 p.2 * f p.1 * g p.2 := by simpa only [mul_assoc] using b.int (x.mul_prod y)
  exact ⟨this, integral_prod_symm _ this⟩
def J1 (α A b B c : ℝ) (n m : ℕ) := ∑ k ∈ range (n+1), ch n k * (α/(A+α))^k * Mo (A+α) b (n-k) * Mo (B+A*(α/(A+α))) (c+b*(α/(A+α))) (m+k)
variable {α A B : ℝ}
lemma J1i (h : 0 ≤ α) (hA : 0 < A) (hB : 0 < B) (b c n m) : ∃ F : ℝ → ℝ, (∀ z, HI (fun y => Ga α (y-z) * g1 A b n y * g1 B c m z) (F z)) ∧ HI F (J1 α A b B c n m) := by
  have p : 0 < A+α := by linarith
  refine ⟨_, fun z => ?_, HI.sum _ fun k => (g1i (by positivity) _ _).mul _⟩
  --> z : ℝ
  --> ⊢ HI … (∑ i ∈ range (n + 1), ch n i * (α / (A + α)) ^ i * Mo (A + α) b (n - i) * g1 (B + A * (α / (A + α))) (c + b * (α / (A + α))) (m + i) z)
  have e : α/(A+α) * (A+α) = α := by field_simp
  generalize α/(A+α) = τ at e ⊢
  --> τ : ℝ;  e : τ * (A + α) = α
  --> ⊢ HI … (∑ i ∈ range (n + 1), ch n i * τ ^ i * Mo (A + α) b (n - i) * g1 (B + A * τ) (c + b * τ) (m + i) z)
  have k := HI.sum (range (n+1)) fun k => (g1i p b (n-k)).mul (ch n k * τ^k * g1 (B+A*τ) (c+b*τ) (m+k) z)
  --> k : HI (fun x => ∑ i ∈ range (n + 1), ch n i * τ ^ i * g1 (B + A * τ) (c + b * τ) (m + i) z * g1 (A + α) b (n - i) x) (∑ i ∈ range (n + 1), ch n i * τ ^ i * g1 (B + A * τ) (c + b * τ) (m + i) z * Mo (A + α) b (n - i))
  refine HI.cg ⟨k.1.comp_sub_right (τ*z), (integral_sub_right_eq_self _ (τ*z)).trans k.2⟩ (fun y => ?_) (by sc; /-> x✝ : x✝¹ ∈ range (n + 1)  ⊢ ch n x✝¹ * τ ^ x✝¹ * Mo (A + α) b (n - x✝¹) * g1 (B + A * τ) (c + b * τ) (m + x✝¹) z = ch n x✝¹ * τ ^ x✝¹ * g1 (B + A * τ) (c + b * τ) (m + x✝¹) z * Mo (A + α) b (n - x✝¹) -/ ring)
  --> y : ℝ  ⊢ … = ∑ i ∈ range (n + 1), ch n i * τ ^ i * … * g1 (A + α) b (n - i) (y - τ * z)
  obtain ⟨y,rfl⟩ : ∃ w, y = τ*z+w := ⟨y-τ*z, by ring⟩
  --> ⊢ Ga α (τ * z + y - z) * g1 A b n (τ * z + y) * g1 B c m z = ∑ i ∈ range (n + 1), … * g1 (A + α) b (n - i) (τ * z + y - τ * z)
  simp only [add_sub_cancel_left, g1, add_pow _ _ n, sum_mul, mul_sum, ch, Ga]
  --> ⊢ ∑ i ∈ range (n + 1), Real.exp (-α * (τ * z + y - z) ^ 2) * ((τ * z) ^ i * y ^ (n - i) * ↑(n.choose i) * Real.exp (-A * (τ * z + y) ^ 2 + b * (τ * z + y))) * (z ^ m * Real.exp (-B * z ^ 2 + c * z)) = ∑ i ∈ range (n + 1), ↑(n.choose i) * τ ^ i * (z ^ (m + i) * Real.exp (-(B + A * τ) * z ^ 2 + (c + b * τ) * z)) * (y ^ (n - i) * Real.exp (-(A + α) * y ^ 2 + b * y))
  refine sum_congr rfl fun k _ => ?_
  --> k : ℕ;  x✝ : k ∈ range (n + 1)
  --> ⊢ Real.exp (-α * (τ * z + y - z) ^ 2) * ((τ * z) ^ k * y ^ (n - k) * ↑(n.choose k) * …) * … = ↑(n.choose k) * τ ^ k * (z ^ (m + k) * …) * (y ^ (n - k) * Real.exp (-(A + α) * y ^ 2 + b * y))
  have : Real.exp (-α*(τ*z+y-z)^2) * Real.exp (-A*(τ*z+y)^2+b*(τ*z+y)) * Real.exp (-B*z^2+c*z) = Real.exp (-(B+A*τ)*z^2+(c+b*τ)*z) * Real.exp (-(A+α)*y^2+b*y) := by
    simp only [← Real.exp_add]; congr 1; /-> ⊢ -α * (τ * z + y - z) ^ 2 + … + (-B * z ^ 2 + c * z) = -(B + A * τ) * z ^ 2 + (c + b * τ) * z + (-(A + α) * y ^ 2 + b * y) -/ linear_combination (z^2-τ*z^2-2*z*y) * e
  linear_combination (τ*z)^k * y^(n-k) * (n.choose k) * z^m * this
lemma prE (h : 0 ≤ α) (hA : 0 < A) (hB : 0 < B) (b c i j k b' c' i' j' k') :
    HE (fun x y => Ga α ‖x-y‖) (pr A b c i j k) (pr B b' c' i' j' k') (J1 α A 0 B 0 i i' * J1 α A b B b' j j' * J1 α A c B c' k k') := by
  obtain ⟨F,f,f'⟩ := J1i h hA hB 0 0 i i'
  --> F : ℝ → ℝ;  f : ∀ (z : ℝ), HI (fun y => Ga α (y - z) * g1 A 0 i y * g1 B 0 i' z) (F z)
  --> f' : HI F (J1 α A 0 B 0 i i')
  obtain ⟨G,g,g'⟩ := J1i h hA hB b b' j j'
  --> G : ℝ → ℝ;  g : ∀ (z : ℝ), HI (fun y => Ga α (y - z) * g1 A b j y * g1 B b' j' z) (G z)
  --> g' : HI G (J1 α A b B b' j j')
  obtain ⟨H,l,l'⟩ := J1i h hA hB c c' k k'
  --> H : ℝ → ℝ;  l : ∀ (z : ℝ), HI (fun y => Ga α (y - z) * g1 A c k y * g1 B c' k' z) (H z)
  --> l' : HI H (J1 α A c B c' k k')
  refine HI.cg (HE.of (u := fun x y => Ga α ‖x-y‖) ((Gab h).comp (by fun_prop)) (pri hA b c i j k).1 (pri hB b' c' i' j' k').1) (fun _ => rfl) ((t3i f' g' l').eq fun z => (t3i (f _) (g _) (l _)).eq fun y => ?_).symm
  --> z y : Space
  --> ⊢ (fun x y => Ga α ‖x - y‖) y z * pr A b c i j k y * pr B b' c' i' j' k' z = t3 (fun y => Ga α (y - z.ofLp 0) * g1 A 0 i y * g1 B 0 i' (z.ofLp 0)) (fun y => Ga α (y - z.ofLp 1) * g1 A b j y * g1 B b' j' (z.ofLp 1)) (fun y => Ga α (y - (z.ofLp 2 - 0.195)) * g1 A c k y * g1 B c' k' (z.ofLp 2 - 0.195)) y
  simp only [Ga, nsq, pr, t3, mul_add, Real.exp_add, PiLp.sub_apply, sub_sub_sub_cancel_right]; ring
lemma HE.ker {ι} (s : Finset ι) (c : ι → ℝ) {u : ι → Space → Space → ℝ} {f g} {v : ι → ℝ} (h : ∀ i ∈ s, HE (u i) f g (v i)) :
    HE (fun x y => ∑ i ∈ s, c i * u i x y) f g (∑ i ∈ s, c i * v i) :=
  (HI.sum' s fun i k => HI.mul (h i k) (c i)).cg (fun p => by simp only [sum_mul, mul_assoc]) rfl
lemma HE.four {u} (s1 s2 s3 s4 : Finset ℕ) (c1 c2 c3 c4 : ℕ → ℝ) {f1 f2 f3 f4 : ℕ → Space → ℝ} {v : ℕ → ℕ → ℕ → ℕ → ℝ}
    (h : ∀ a ∈ s1, ∀ b ∈ s2, ∀ c ∈ s3, ∀ d ∈ s4, HE u (f1 a * f2 b) (f3 c * f4 d) (v a b c d)) :
    HE u ((∑ i ∈ s1, c1 i • f1 i) * ∑ i ∈ s2, c2 i • f2 i) ((∑ i ∈ s3, c3 i • f3 i) * ∑ i ∈ s4, c4 i • f4 i)
      (∑ a ∈ s1, ∑ b ∈ s2, ∑ c ∈ s3, ∑ d ∈ s4, c1 a * c2 b * c3 c * c4 d * v a b c d) := by
  refine (HI.sum' _ fun a x => HI.sum' _ fun b y => HI.sum' _ fun c z => HI.sum' _ fun d w => HI.mul (h a x b y c z d w) _).cg (fun p => ?_) rfl
  --> p : Space × Space
  --> ⊢ u p.1 p.2 * … p.1 * … p.2 = ∑ i ∈ s1, ∑ i_1 ∈ s2, ∑ i_2 ∈ s3, ∑ i_3 ∈ s4, c1 i * c2 i_1 * c3 i_2 * c4 i_3 * (u p.1 p.2 * (f1 i * f2 i_1) p.1 * (f3 i_2 * f4 i_3) p.2)
  simp only [Pi.mul_apply, Finset.sum_apply, Pi.smul_apply, smul_eq_mul, sum_mul_sum]
  --> ⊢ (u p.1 p.2 * ∑ i ∈ s1, ∑ j ∈ s2, c1 i * f1 i p.1 * (c2 j * f2 j p.1)) * ∑ i ∈ s3, ∑ j ∈ s4, c3 i * f3 i p.2 * (c4 j * f4 j p.2) = ∑ x ∈ s1, ∑ x_1 ∈ s2, ∑ x_2 ∈ s3, ∑ x_3 ∈ s4, c1 x * c2 x_1 * c3 x_2 * c4 x_3 * (u p.1 p.2 * (f1 x p.1 * f2 x_1 p.1) * (f3 x_2 p.2 * f4 x_3 p.2))
  rw [mul_assoc]; simp only [sum_mul]; simp only [mul_sum]; sc; /-> x✝⁷ : ℕ;  x✝⁶ : x✝⁷ ∈ s1;  x✝⁵ : ℕ;  x✝⁴ : x✝⁵ ∈ s2;  x✝³ : ℕ;  x✝² : x✝³ ∈ s3;  x✝¹ : ℕ;  x✝ : x✝¹ ∈ s4  ⊢ u p.1 p.2 * (c1 x✝⁷ * f1 x✝⁷ p.1 * (c2 x✝⁵ * f2 x✝⁵ p.1) * (c3 x✝³ * f3 x✝³ p.2 * (c4 x✝¹ * f4 x✝¹ p.2))) = c1 x✝⁷ * c2 x✝⁵ * c3 x✝³ * c4 x✝¹ * (u p.1 p.2 * (f1 x✝⁷ p.1 * f2 x✝⁵ p.1) * (f3 x✝³ p.2 * f4 x✝¹ p.2)) -/ ring
lemma prm' (a b c i j k a' b' c' i' j' k') : pr a b c i j k * pr a' b' c' i' j' k' = pr (a+a') (b+b') (c+c') (i+i') (j+j') (k+k') := funext fun x => (prm ..).symm
lemma sum5 {ι} (s1 s2 s3 s4 : Finset ℕ) (s : Finset ι) (F : ι → ℕ → ℕ → ℕ → ℕ → ℝ) :
    ∑ i ∈ s, ∑ a ∈ s1, ∑ b ∈ s2, ∑ c ∈ s3, ∑ d ∈ s4, F i a b c d = ∑ a ∈ s1, ∑ b ∈ s2, ∑ c ∈ s3, ∑ d ∈ s4, ∑ i ∈ s, F i a b c d := by
  rw [sum3]; /-> ⊢ ∑ b ∈ s1, ∑ c ∈ s2, ∑ a ∈ s, ∑ c_1 ∈ s3, ∑ d ∈ s4, F a b c c_1 d = … -/ exact sum_congr rfl fun _ _ => sum_congr rfl fun _ _ => sum3 ..
lemma J1h (h : 0 ≤ α) (hA : 0 < A) (hB : 0 < B) (n m) (hn : n ≤ 10) : J1 α A 0 B 0 n m = Real.pi * (1/√(A+α))^(n+1) * (1/√(B+A*(α/(A+α))))^(m+1) *
    ∑ k ∈ range 11, cg n k * gg (m+k) * (α/(A+α)*√(A+α)*(1/√(B+A*(α/(A+α)))))^k := by
  have p : 0 < A+α := by linarith
  have q : 0 < B+A*(α/(A+α)) := by positivity
  rw [← sum_subset (range_mono (show n+1 ≤ 11 by omega)) fun k _ b => by simp [cg, ch, Nat.choose_eq_zero_of_lt (show n < k by simpa using b)], J1, mul_sum]
  --> ⊢ ∑ k ∈ range (n + 1), ch n k * (α / (A + α)) ^ k * Mo (A + α) 0 (n - k) * Mo (B + A * (α / (A + α))) (0 + 0 * (α / (A + α))) (m + k) = ∑ i ∈ range (n + 1), … * (cg n i * gg (m + i) * … ^ i)
  refine sum_congr rfl fun k hk => ?_
  --> k : ℕ;  hk : k ∈ range (n + 1)  ⊢ … = … * (cg n k * gg (m + k) * … ^ k)
  obtain ⟨d,rfl⟩ := Nat.exists_eq_add_of_le (mem_range_succ_iff.1 hk)
  --> d : ℕ;  hn : k + d ≤ 10;  hk : k ∈ range (k + d + 1)
  --> ⊢ ch (k + d) k * (α / (A + α)) ^ k * Mo (A + α) 0 (k + d - k) * … = Real.pi * (1 / √(A + α)) ^ (k + d + 1) * … * (cg (k + d) k * gg (m + k) * …)
  simp only [zero_mul, add_zero, Mog p, Mog q, cg, Nat.add_sub_cancel_left]
  --> ⊢ ch (k + d) k * (α / (A + α)) ^ k * (√Real.pi * gg d * (1 / √(A + α)) ^ (d + 1)) * (√Real.pi * gg (m + k) * (1 / √(B + A * (α / (A + α)))) ^ (m + k + 1)) = … * (ch (k + d) k * gg d * gg (m + k) * …)
  have := Real.sqrt_pos.2 p
  --> this : 0 < √(A + α)
  conv_rhs => rw [← Real.mul_self_sqrt Real.pi_pos.le]
  --> ⊢ … = √Real.pi * √Real.pi * (1 / √(A + α)) ^ (k + d + 1) * … * …
  generalize 1/√(B+A*(α/(A+α))) = x; generalize α/(A+α) = y
  --> x y : ℝ
  --> ⊢ ch (k + d) k * y ^ k * … * (√Real.pi * gg (m + k) * x ^ (m + k + 1)) = … * x ^ (m + 1) * (ch (k + d) k * gg d * gg (m + k) * (y * √(A + α) * x) ^ k)
  simp only [one_div_pow, mul_pow, pow_add]; /-> ⊢ ch (k + d) k * y ^ k * (√Real.pi * gg d * (1 / √(A + α) ^ d * (1 / √(A + α) ^ 1))) * (√Real.pi * gg (m + k) * (x ^ m * x ^ k * x ^ 1)) = √Real.pi * √Real.pi * (1 / √(A + α) ^ k * (1 / √(A + α) ^ d) * (1 / √(A + α) ^ 1)) * (x ^ m * x ^ 1) * (ch (k + d) k * gg d * gg (m + k) * (y ^ k * √(A + α) ^ k * x ^ k)) -/ field_simp
lemma tri (F : ℕ → ℕ → ℕ → ℝ) (h : ∀ i j k, 10 < i+j+k → F i j k = 0) :
    ∑ i ∈ range 11, ∑ j ∈ range 11, ∑ k ∈ range 11, F i j k = ∑ j ∈ range 11, ∑ i ∈ range (j+1), ∑ k ∈ range (j+1-i), F i k (j-i-k) := by
  simp only [sum_sigma']
  --> ⊢ ∑ x ∈ (range 11).sigma fun a => (range 11).sigma fun a => range 11, F x.fst x.snd.fst x.snd.snd = ∑ x ∈ (range 11).sigma fun a => (range (a + 1)).sigma fun a_1 => range (a + 1 - a_1), F x.snd.fst x.snd.snd (x.fst - x.snd.fst - x.snd.snd)
  symm; refine sum_bij_ne_zero (fun x _ _ => ⟨x.2.1,x.2.2,x.1-x.2.1-x.2.2⟩) ?_ ?_ ?_ (fun _ _ _ => rfl)
  --> ⊢ ∀ a ∈ …, F a.snd.fst a.snd.snd (a.fst - a.snd.fst - a.snd.snd) ≠ 0 → ⟨a.snd.fst, ⟨a.snd.snd, a.fst - a.snd.fst - a.snd.snd⟩⟩ ∈ (range 11).sigma fun a => (range 11).sigma fun a => range 11
  · rintro ⟨a,b,c⟩ x _; simp at x ⊢; /-> a b c : ℕ;  h₂✝ : F ⟨a, ⟨b, c⟩⟩.snd.fst ⟨a, ⟨b, c⟩⟩.snd.snd (⟨a, ⟨b, c⟩⟩.fst - ⟨a, ⟨b, c⟩⟩.snd.fst - ⟨a, ⟨b, c⟩⟩.snd.snd) ≠ 0;  x : a < 11 ∧ b ≤ a ∧ c < a + 1 - b  ⊢ b < 11 ∧ c < 11 ∧ a - b - c < 11 -/ omega
  --> ⊢ ∀ a₁ ∈ …, F a₁.snd.fst a₁.snd.snd (a₁.fst - a₁.snd.fst - a₁.snd.snd) ≠ 0 → ∀ a₂ ∈ (range 11).sigma fun a => (range (a + 1)).sigma fun a_1 => range (a + 1 - a_1), F a₂.snd.fst a₂.snd.snd (a₂.fst - a₂.snd.fst - a₂.snd.snd) ≠ 0 → ⟨a₁.snd.fst, ⟨a₁.snd.snd, a₁.fst - a₁.snd.fst - a₁.snd.snd⟩⟩ = ⟨a₂.snd.fst, ⟨a₂.snd.snd, a₂.fst - a₂.snd.fst - a₂.snd.snd⟩⟩ → a₁ = a₂
  · rintro ⟨a,b,c⟩ x _ ⟨d,e,f⟩ y _ z; simp at x y z ⊢; /-> a b c : ℕ;  h₁₂✝ : F ⟨a, ⟨b, c⟩⟩.snd.fst ⟨a, ⟨b, c⟩⟩.snd.snd (⟨a, ⟨b, c⟩⟩.fst - ⟨a, ⟨b, c⟩⟩.snd.fst - ⟨a, ⟨b, c⟩⟩.snd.snd) ≠ 0;  d e f : ℕ;  h₂₂✝ : F ⟨d, ⟨e, f⟩⟩.snd.fst ⟨d, ⟨e, f⟩⟩.snd.snd (⟨d, ⟨e, f⟩⟩.fst - ⟨d, ⟨e, f⟩⟩.snd.fst - ⟨d, ⟨e, f⟩⟩.snd.snd) ≠ 0;  x : a < 11 ∧ b ≤ a ∧ c < a + 1 - b;  y : d < 11 ∧ e ≤ d ∧ f < d + 1 - e;  z : b = e ∧ c = f ∧ a - b - c = d - e - f  ⊢ a = d ∧ b = e ∧ c = f -/ omega
  --> ⊢ ∀ b ∈ …, F b.fst b.snd.fst b.snd.snd ≠ 0 → ∃ a, ∃ (_ : a ∈ …) (_ : F a.snd.fst a.snd.snd (a.fst - a.snd.fst - a.snd.snd) ≠ 0), ⟨a.snd.fst, ⟨a.snd.snd, a.fst - a.snd.fst - a.snd.snd⟩⟩ = b
  · rintro ⟨a,b,c⟩ x n
    --> a b c : ℕ;  x : ⟨a, ⟨b, c⟩⟩ ∈ (range 11).sigma fun a => (range 11).sigma fun a => range 11
    --> n : F ⟨a, ⟨b, c⟩⟩.fst ⟨a, ⟨b, c⟩⟩.snd.fst ⟨a, ⟨b, c⟩⟩.snd.snd ≠ 0
    --> ⊢ ∃ a_1, ∃ (_ : a_1 ∈ (range 11).sigma fun a => (range (a + 1)).sigma fun a_2 => range (a + 1 - a_2)) (_ : F a_1.snd.fst a_1.snd.snd (a_1.fst - a_1.snd.fst - a_1.snd.snd) ≠ 0), ⟨a_1.snd.fst, ⟨a_1.snd.snd, a_1.fst - a_1.snd.fst - a_1.snd.snd⟩⟩ = ⟨a, ⟨b, c⟩⟩
    have := mt (h a b c) n
    --> this : ¬10 < a + b + c
    have e : a+b+c-a-b = c := by omega
    exact ⟨⟨a+b+c,a,b⟩, by simp; omega, by simpa [e] using n, by simp [e]⟩
def rd0 (α A B : ℝ) (n m j : ℕ) := Real.pi^3 * (1/√(A+α))^(n+3) * (α/(A+α)*√(A+α))^j * (1/√(B+A*(α/(A+α))))^(m+3+j)
lemma prH (h : 0 ≤ α) (hA : 0 < A) (hB : 0 < B) (a b c d e f n m : ℕ) (hn : a+b+c = n) (hm : d+e+f = m) (l : n ≤ 10) :
    HE (fun x y => Ga α ‖x-y‖) (pr A 0 0 a b c) (pr B 0 0 d e f) (∑ j ∈ range 11, ∑ i ∈ range (j+1), ∑ k ∈ range (j+1-i),
      rd0 α A B n m j * (cg a i * cg b k * cg c (j-i-k)) * (gg (d+i) * gg (e+k) * gg (f+(j-i-k)))) := by
  refine HI.cg (prE h hA hB 0 0 a b c 0 0 d e f) (fun _ => rfl) ?_
  --> ⊢ ∑ j ∈ range 11, … = J1 α A 0 B 0 a d * J1 α A 0 B 0 b e * J1 α A 0 B 0 c f
  have := tri (fun i j k => rd0 α A B n m (i+j+k) * (cg a i * cg b j * cg c k) * (gg (d+i) * gg (e+j) * gg (f+k))) fun i j k h => by
    --> i j k : ℕ;  h : 10 < i + j + k
    --> ⊢ rd0 α A B n m (i + j + k) * (cg a i * cg b j * cg c k) * (gg (d + i) * gg (e + j) * gg (f + k)) = 0
    obtain h | h | h : a < i ∨ b < j ∨ c < k := by omega
    all_goals simp [cg, ch, Nat.choose_eq_zero_of_lt h]
  --> this : ∑ i ∈ range 11, ∑ j ∈ range 11, ∑ k ∈ range 11, rd0 α A B n m (i + j + k) * (cg a i * cg b j * cg c k) * (gg (d + i) * gg (e + j) * gg (f + k)) = ∑ j ∈ range 11, ∑ i ∈ range (j + 1), ∑ k ∈ range (j + 1 - i), rd0 α A B n m (i + k + (j - i - k)) * (cg a i * cg b k * cg c (j - i - k)) * (gg (d + i) * gg (e + k) * gg (f + (j - i - k)))
  refine Eq.trans (sum_congr rfl fun j _ => sum_congr rfl fun i x => sum_congr rfl fun k y => by rw [show i+k+(j-i-k) = j by simp at x y; omega]) (this.symm.trans ?_)
  --> ⊢ ∑ i ∈ range 11, ∑ j ∈ range 11, ∑ k ∈ range 11, rd0 α A B n m (i + j + k) * (cg a i * cg b j * cg c k) * (gg (d + i) * gg (e + j) * gg (f + k)) = …
  rw [J1h h hA hB a _ (by omega), J1h h hA hB b _ (by omega), J1h h hA hB c _ (by omega), mul_sum _ _ (Real.pi * _ * _), mul_sum _ _ (Real.pi * _ * _), mul_sum _ _ (Real.pi * _ * _), sum_mul_sum]
  simp only [sum_mul]; simp only [mul_sum, rd0, ← hn, ← hm]; sc
  --> x✝⁴ : x✝⁵ ∈ range 11;  x✝² : x✝³ ∈ range 11;  x✝ : x✝¹ ∈ range 11  ⊢ (long)
  generalize 1/√(B+A*(α/(A+α))) = x; generalize α/(A+α)*√(A+α) = y; generalize 1/√(A+α) = z; /-> x y z : ℝ  ⊢ (long) -/ ring
def hg (a : ℕ) (A : ℝ) : Space → ℝ := ∑ t ∈ range (pn a), (hn a * pco a t) • pr A 0 0 (px a t 0) (px a t 1) (px a t 2)
lemma hgG (h : 0 < A) (a) : hg a A ∈ Good := mem_lc fun _ => prg h ..
lemma hgo (F : Facts) {a b} (x : a < 36) (y : b < 36) (hA : 0 < A) (hB : 0 < B) : ip (hg a A) (hg b B) = dl a b * (√Real.pi^3 * (1/√(A+B))^(hl a+hl b+3)) := by
  obtain ⟨-,p,d,o⟩ := F.1 a x
  --> p : 0 < ao a a;  d : ∀ t < pn a, px a t 0 + px a t 1 + px a t 2 = hl a
  --> o : ∀ b < 36, a = b ∨ ao a b = 0
  have e : dl a b = hn a * hn b * ao a b := by
    by_cases h : a = b
    --> h : a = b
    · subst h; rw [hn, div_mul_div_comm, Real.mul_self_sqrt p.le]; /-> y : a < 36  ⊢ dl a a = 1 * 1 / ao a a * ao a a -/ simp [dl, p.ne']
    --> h : ¬a = b
    · simp [dl, h, (o b y).resolve_left h]
  rw [e, hg, ip_lc (fun _ => prq hA ..) (hgG hB b).2.1]; simp only [hg, ip_lc' (fun _ => prq hB ..) (prq hA ..), ao, mul_sum, sum_mul]
  --> ⊢ ∑ x ∈ range (pn a), ∑ i ∈ range (pn b), hn a * pco a x * (hn b * pco b i * ip (pr A 0 0 (px a x 0) (px a x 1) (px a x 2)) (pr B 0 0 (px b i 0) (px b i 1) (px b i 2))) = ∑ x ∈ range (pn a), ∑ i ∈ range (pn b), hn a * hn b * (pco a x * pco b i * (gg (px a x 0 + px b i 0) * gg (px a x 1 + px b i 1) * gg (px a x 2 + px b i 2))) * …
  refine sum_congr rfl fun t ht => sum_congr rfl fun u hu => ?_
  --> t : ℕ;  ht : t ∈ range (pn a);  u : ℕ;  hu : u ∈ range (pn b)
  --> ⊢ hn a * pco a t * (hn b * pco b u * ip (pr A 0 0 (px a t 0) (px a t 1) (px a t 2)) (pr B 0 0 (px b u 0) (px b u 1) (px b u 2))) = hn a * hn b * (pco a t * pco b u * (gg (px a t 0 + px b u 0) * gg (px a t 1 + px b u 1) * gg (px a t 2 + px b u 2))) * …
  have h := add_pos hA hB
  --> h : 0 < A + B
  rw [ip, (pri h ..).eq fun x => (prm ..).symm, m3e h, ← d t (mem_range.1 ht), ← (F.1 b y).2.2.1 u (mem_range.1 hu)]
  --> ⊢ hn a * pco a t * (hn b * pco b u * (Mo (A + B) 0 (px a t 0 + px b u 0) * Mo (A + B) (0 + 0) (px a t 1 + px b u 1) * Mo (A + B) (0 + 0) (px a t 2 + px b u 2))) = … * (√Real.pi ^ 3 * (1 / √(A + B)) ^ (px a t 0 + px a t 1 + px a t 2 + (px b u 0 + px b u 1 + px b u 2) + 3))
  simp only [add_zero, Mog h]; generalize 1/√(A+B) = z; /-> z : ℝ  ⊢ hn a * pco a t * (hn b * pco b u * (√Real.pi * gg (px a t 0 + px b u 0) * z ^ (px a t 0 + px b u 0 + 1) * (√Real.pi * gg (px a t 1 + px b u 1) * z ^ (px a t 1 + px b u 1 + 1)) * (√Real.pi * gg (px a t 2 + px b u 2) * z ^ (px a t 2 + px b u 2 + 1)))) = … * (√Real.pi ^ 3 * z ^ …) -/ ring
lemma hgE (F : Facts) {a b c d} (x : a < 36) (y : b < 36) (z : c < 36) (w : d < 36) {C E : ℝ} (h : 0 ≤ α) (hA : 0 < A) (hB : 0 < B) (hC : 0 < C) (hE : 0 < E) :
    HE (fun x y => Ga α ‖x-y‖) (hg a A * hg b B) (hg c C * hg d E) (∑ j ∈ range 11, Ang a b c d j * rd0 α (A+B) (C+E) (hl a+hl b) (hl c+hl d) j) := by
  have k {a} (x : a < 36) {t} (h : t ∈ range (pn a)) := (F.1 a x).2.2.1 t (mem_range.1 h)
  --> k : ∀ {a : ℕ}, a < 36 → ∀ {t : ℕ}, t ∈ range (pn a) → px a t 0 + px a t 1 + px a t 2 = hl a
  have := HE.four (u := fun x y => Ga α ‖x-y‖) (range (pn a)) (range (pn b)) (range (pn c)) (range (pn d)) (hn a * pco a ·) (hn b * pco b ·) (hn c * pco c ·) (hn d * pco d ·)
    (f1 := fun t => pr A 0 0 (px a t 0) (px a t 1) (px a t 2)) (f2 := fun t => pr B 0 0 (px b t 0) (px b t 1) (px b t 2)) (f3 := fun t => pr C 0 0 (px c t 0) (px c t 1) (px c t 2)) (f4 := fun t => pr E 0 0 (px d t 0) (px d t 1) (px d t 2))
    fun p p' q q' r r' s s' => HI.cg (prH h (add_pos hA hB) (add_pos hC hE) (px a p 0+px b q 0) (px a p 1+px b q 1) (px a p 2+px b q 2) (px c r 0+px d s 0) (px c r 1+px d s 1) (px c r 2+px d s 2) (hl a+hl b) (hl c+hl d)
      (by linarith [k x p', k y q']) (by linarith [k z r', k w s']) (by linarith [(F.1 a x).1, (F.1 b y).1])) (fun _ => by simp only [prm', add_zero]) rfl
  refine HI.cg this (fun _ => rfl) ?_
  simp only [Ang, mul_sum, sum_mul]
  iterate 3 (rw [← sum5 (range (pn a))]; refine sum_congr rfl fun _ _ => ?_)
  --> x✝⁴ : x✝⁵ ∈ range 11;  x✝² : x✝³ ∈ range (x✝⁵ + 1);  x✝ : x✝¹ ∈ range (x✝⁵ + 1 - x✝³)  ⊢ (long)
  rw [Lf]; simp only [sum_mul, mul_sum]; simp only [Rt, sum_mul, mul_sum]; sc; /-> x✝¹² : x✝¹³ ∈ range 11;  x✝¹⁰ : x✝¹¹ ∈ range (x✝¹³ + 1);  x✝⁸ : x✝⁹ ∈ range (x✝¹³ + 1 - x✝¹¹);  x✝⁶ : x✝⁷ ∈ range (pn a);  x✝⁴ : x✝⁵ ∈ range (pn b);  x✝² : x✝³ ∈ range (pn c);  x✝ : x✝¹ ∈ range (pn d)  ⊢ (long) -/ ring
lemma bazley {P : Space → Space → ℝ} (bP : BC2 P) (pos : ∀ x y, 0 < P x y) {M} {f : ℕ → Space → ℝ} (hf : ∀ p, Continuous (f p)) {K S : ℕ × ℕ → ℕ × ℕ → ℝ}
    (hS : ∀ a ∈ PP M, ∀ b ∈ PP M, HE P (f a.1 * f b.1) (f a.2 * f b.2) (S a b))
    (H : ∀ m, ∃ t : ℕ × ℕ → ℝ, QF (PP M) K m ≤ 2 * ∑ a ∈ PP M, t a * m a - QF (PP M) S t) : TB (fun x y => 1/P x y) M f K := by
  intro g cg sg
  --> g : Space × Space → ℝ;  cg : Continuous g;  sg : HasCompactSupport g
  --> ⊢ (QF (PP M) K fun a => ∫ (z : Space), f a.2 z * ∫ (y : Space), f a.1 y * g (y, z)) ≤ ∫ (z : Space) (y : Space), (fun x y => 1 / P x y) y z * g (y, z) ^ 2
  obtain ⟨t,h⟩ := H fun a => ∫ z, f a.2 z * ∫ y, f a.1 y * g (y,z)
  --> t : ℕ × ℕ → ℝ
  --> h : (QF (PP M) K fun a => ∫ (z : Space), f a.2 z * ∫ (y : Space), f a.1 y * g (y, z)) ≤ (2 * ∑ a ∈ PP M, t a * ∫ (z : Space), f a.2 z * ∫ (y : Space), f a.1 y * g (y, z)) - QF (PP M) S t
  have k {F : Space × Space → ℝ} (c : Continuous F) : HI (fun p => F p * g p) (∫ z, ∫ y, F (y,z) * g (y,z)) :=
    have i : Integrable fun p => F p * g p := (c.mul cg).integrable_of_hasCompactSupport sg.mul_left
    ⟨i, integral_prod_symm _ i⟩
  have a (a : ℕ × ℕ) := k (F := fun p => f a.2 p.2 * f a.1 p.1) (by fun_prop)
  --> a : ∀ (a : ℕ × ℕ), HI (fun p => f a.2 p.2 * f a.1 p.1 * g p) (∫ (z : Space) (y : Space), f a.2 (y, z).2 * f a.1 (y, z).1 * g (y, z))
  simp only [mul_assoc, integral_const_mul] at a
  --> a : ∀ (a : ℕ × ℕ), HI (fun p => f a.2 p.2 * (f a.1 p.1 * g p)) (∫ (z : Space), f a.2 z * ∫ (a_1 : Space), f a.1 a_1 * g (a_1, z))
  have b := k (F := fun p => 1/P p.1 p.2 * g p) ((continuous_const.div bP.1 fun _ => (pos ..).ne').mul cg)
  --> b : HI (fun p => 1 / P p.1 p.2 * g p * g p) (∫ (z : Space) (y : Space), 1 / P (y, z).1 (y, z).2 * g (y, z) * g (y, z))
  simp only [mul_assoc, ← sq] at b
  --> b : HI (fun p => 1 / P p.1 p.2 * g p ^ 2) (∫ (z : Space) (y : Space), 1 / P y z * g (y, z) ^ 2)
  have c : HI (fun p : Space × Space => P p.1 p.2 * (∑ a ∈ PP M, t a * (f a.2 p.2 * f a.1 p.1))^2) (QF (PP M) S t) :=
    (HI.sum' _ fun a x => HI.sum' _ fun b y => HI.mul (hS a x b y) (t a * t b)).cg (fun p => by rw [sq, sum_mul_sum]; simp only [mul_sum, Pi.mul_apply]; sc; ring) (by unfold QF; sc; /-> x✝³ : ℕ × ℕ;  x✝² : x✝³ ∈ PP M;  x✝¹ : ℕ × ℕ;  x✝ : x✝¹ ∈ PP M  ⊢ t x✝³ * S x✝³ x✝¹ * t x✝¹ = t x✝³ * t x✝¹ * S x✝³ x✝¹ -/ ring)
  refine h.trans ((((HI.sum _ fun i => (a i).mul (t i)).mul 2).sub c).le b fun p => ?_)
  --> p : Space × Space
  --> ⊢ 2 * ∑ i ∈ PP M, t i * (f i.2 p.2 * (f i.1 p.1 * g p)) - P p.1 p.2 * (∑ a ∈ PP M, t a * (f a.2 p.2 * f a.1 p.1)) ^ 2 ≤ 1 / P p.1 p.2 * g p ^ 2
  simp only [← mul_assoc, ← sum_mul]; generalize ∑ a ∈ PP M, t a * f a.2 p.2 * f a.1 p.1 = x
  --> x : ℝ  ⊢ 2 * x * g p - P p.1 p.2 * x ^ 2 ≤ 1 / P p.1 p.2 * g p ^ 2
  rw [one_div_mul_eq_div, le_div_iff₀ (pos ..)]; /-> ⊢ (2 * x * g p - P p.1 p.2 * x ^ 2) * P p.1 p.2 ≤ g p ^ 2 -/ linarith [sq_nonneg (P p.1 p.2 * x - g p)]
end
end
section
open MeasureTheory Finset Numerics
noncomputable section
lemma kd_eq (i j) : kd i j = dl i j := by simp [kd, dl]
def BF (s : Finset ℕ) (G : ℕ → ℕ → ℝ) (x y : ℕ → ℝ) := ∑ i ∈ s, ∑ j ∈ s, x i * G i j * y j
lemma BF_comm {s G} (h : ∀ i j, G i j = G j i) (x y) : BF s G x y = BF s G y x := by
  rw [BF, sum_comm]; /-> ⊢ ∑ y_1 ∈ s, ∑ x_1 ∈ s, x x_1 * G x_1 y_1 * y y_1 = BF s G y x -/ refine sum_congr rfl fun i _ => sum_congr rfl fun j _ => by rw [h]; /-> i : ℕ;  x✝¹ : i ∈ s;  j : ℕ;  x✝ : j ∈ s  ⊢ x j * G i j * y i = y i * G i j * x j -/ ring
lemma sum4 {ι κ} (s : Finset ι) (t : Finset κ) (F : ι → ι → κ → κ → ℝ) : ∑ a ∈ s, ∑ b ∈ s, ∑ c ∈ t, ∑ d ∈ t, F a b c d = ∑ c ∈ t, ∑ d ∈ t, ∑ a ∈ s, ∑ b ∈ s, F a b c d := by
  rw [← sum3 s t t]; exact sum_congr rfl fun _ _ => sum3 ..
lemma BF_comp {ι} (t : Finset ι) (s G) (R : ι → ℕ → ℝ) (x y : ι → ℝ) :
    BF s G (fun e => ∑ j ∈ t, x j * R j e) (fun e => ∑ j ∈ t, y j * R j e) = ∑ i ∈ t, ∑ j ∈ t, x i * BF s G (R i) (R j) * y j := by
  simp only [BF, sum_mul]; simp only [mul_sum, sum_mul]; rw [sum4]; sc; /-> x✝⁷ : ι;  x✝⁶ : x✝⁷ ∈ t;  x✝⁵ : ι;  x✝⁴ : x✝⁵ ∈ t;  x✝³ : ℕ;  x✝² : x✝³ ∈ s;  x✝¹ : ℕ;  x✝ : x✝¹ ∈ s  ⊢ x x✝⁷ * R x✝⁷ x✝³ * G x✝³ x✝¹ * (y x✝⁵ * R x✝⁵ x✝¹) = x x✝⁷ * (R x✝⁷ x✝³ * G x✝³ x✝¹ * R x✝⁵ x✝¹) * y x✝⁵ -/ ring
lemma gschmidt {n G} (sy : ∀ i j, G i j = G j i) (T : ℕ → ℕ → ℕ → ℝ)
    (st : ∀ k i, T (k+1) i = if i < k+1 then T k i else fun j => T k i j - BF (range n) G (T k i) (T k k) / BF (range n) G (T k k) (T k k) * T k k j)
    (p : ∀ i < n, 0 < BF (range n) G (T i i) (T i i) ∧ 0 < BF (range n) G (T n i) (T n i)) {i j} (hi : i < n) (hj : j < n) :
    BF (range n) G (fun a => T n i a / √(BF (range n) G (T n i) (T n i))) (fun a => T n j a / √(BF (range n) G (T n j) (T n j))) = dl i j := by
  have l (x y z : ℕ → ℝ) (c : ℝ) : BF (range n) G (fun j => x j - c * y j) z = BF (range n) G x z - c * BF (range n) G y z := by
    simp only [BF, mul_sum, ← sum_sub_distrib]; sc; /-> x✝² : x✝³ ∈ range n;  x✝ : x✝¹ ∈ range n  ⊢ (x x✝³ - c * y x✝³) * G x✝³ x✝¹ * z x✝¹ = x x✝³ * G x✝³ x✝¹ * z x✝¹ - c * (y x✝³ * G x✝³ x✝¹ * z x✝¹) -/ ring
  have m (x y : ℕ → ℝ) (c d : ℝ) : BF (range n) G (fun j => x j / c) (fun j => y j / d) = BF (range n) G x y / (c*d) := by
    simp only [BF, sum_div]; sc; /-> x✝² : x✝³ ∈ range n;  x✝ : x✝¹ ∈ range n  ⊢ x x✝³ / c * G x✝³ x✝¹ * (y x✝¹ / d) = x x✝³ * G x✝³ x✝¹ * y x✝¹ / (c * d) -/ ring
  have o : ∀ k ≤ n, ∀ i j, j < k → j < i → BF (range n) G (T k i) (T k j) = 0 := by
    intro k h
    --> k : ℕ;  h : k ≤ n
    induction k with
    --> h : 0 ≤ n  ⊢ ∀ (i j : ℕ), j < 0 → j < i → BF (range n) G (T 0 i) (T 0 j) = 0
    | zero => simp
    | succ k ih =>
      --> ih : k ≤ n → ∀ (i j : ℕ), j < k → j < i → BF (range n) G (T k i) (T k j) = 0;  h : k + 1 ≤ n
      --> ⊢ ∀ (i j : ℕ), j < k + 1 → j < i → BF (range n) G (T (k + 1) i) (T (k + 1) j) = 0
      intro i j a b
      --> hi : i✝ < n;  hj : j✝ < n;  a : j < k + 1;  b : j < i
      have ih := ih (by omega)
      --> ih : ∀ (i j : ℕ), j < k → j < i → BF (range n) G (T k i) (T k j) = 0
      rw [st, st, if_pos a]; split_ifs
      --> h✝ : i < k + 1  ⊢ BF (range n) G (T k i) (T k j) = 0
      · exact ih _ _ (by omega) b
      --> h✝ : ¬i < k + 1
      --> ⊢ BF (range n) G (fun j => T k i j - BF (range n) G (T k i) (T k k) / BF (range n) G (T k k) (T k k) * T k k j) (T k j) = 0
      rw [l]; obtain rfl | c : j = k ∨ j < k := by omega
      --> ⊢ BF (range n) G (T j i) (T j j) - BF (range n) G (T j i) (T j j) / BF (range n) G (T j j) (T j j) * BF (range n) G (T j j) (T j j) = 0
      · simp [(p j h).1.ne']
      --> ⊢ BF (range n) G (T k i) (T k j) - … * BF (range n) G (T k k) (T k j) = 0
      · simp [ih i j c b, ih k j c c]
  rw [m]; rcases lt_trichotomy i j with h | rfl | h
  --> h : i < j
  --> ⊢ BF (range n) G (T n i) (T n j) / (√(BF (range n) G (T n i) (T n i)) * √(BF (range n) G (T n j) (T n j))) = dl i j
  · rw [BF_comm sy, o n le_rfl _ _ hi h]; /-> ⊢ 0 / (√(BF (range n) G (T n i) (T n i)) * √(BF (range n) G (T n j) (T n j))) = dl i j -/ simp [dl, h.ne]
  --> hj : i < n
  --> ⊢ BF (range n) G (T n i) (T n i) / (√(BF (range n) G (T n i) (T n i)) * √(BF (range n) G (T n i) (T n i))) = dl i i
  · rw [Real.mul_self_sqrt (p i hi).2.le]; /-> ⊢ BF (range n) G (T n i) (T n i) / BF (range n) G (T n i) (T n i) = dl i i -/ simp [dl, (p i hi).2.ne']
  --> h : j < i
  --> ⊢ BF (range n) G (T n i) (T n j) / (√(BF (range n) G (T n i) (T n i)) * √(BF (range n) G (T n j) (T n j))) = dl i j
  · rw [o n le_rfl _ _ hj h]; simp [dl, h.ne']
lemma ip_bf {s x y} {F G : ℕ → Space → ℝ} (hF : ∀ i, Sq (F i)) (hG : ∀ i, Sq (G i)) {t : Finset ℕ} :
    ip (∑ i ∈ s, (x : ℕ → ℝ) i • F i) (∑ i ∈ t, (y : ℕ → ℝ) i • G i) = ∑ i ∈ s, ∑ j ∈ t, x i * ip (F i) (G j) * y j := by
  rw [ip_lc hF (sq_lc hG)]; simp only [ip_lc' hG (hF _), mul_sum]; sc; /-> x✝³ : ℕ;  x✝² : x✝³ ∈ s;  x✝¹ : ℕ;  x✝ : x✝¹ ∈ t  ⊢ x x✝³ * (y x✝¹ * ip (F x✝³) (G x✝¹)) = x x✝³ * ip (F x✝³) (G x✝¹) * y x✝¹ -/ ring
lemma sum_blk (s w : ℕ → ℕ) (n) (z : s 0 = 0) (h : ∀ e < n, s (e+1) = s e + w e) {M} [AddCommMonoid M] (F : ℕ → M) : ∑ a ∈ range (s n), F a = ∑ e ∈ range n, ∑ a ∈ range (w e), F (s e+a) := by
  induction n with
  --> h : ∀ e < 0, s (e + 1) = s e + w e
  --> ⊢ ∑ a ∈ range (s 0), F a = ∑ e ∈ range 0, ∑ a ∈ range (w e), F (s e + a)
  | zero => simp [z]
  --> ih : (∀ e < n, s (e + 1) = s e + w e) → ∑ a ∈ range (s n), F a = ∑ e ∈ range n, ∑ a ∈ range (w e), F (s e + a)
  --> h : ∀ e < n + 1, s (e + 1) = s e + w e
  --> ⊢ ∑ a ∈ range (s (n + 1)), F a = ∑ e ∈ range (n + 1), ∑ a ∈ range (w e), F (s e + a)
  | succ n ih => rw [h n (by omega), sum_range_add, ih fun e x => h e (by omega), sum_range_succ]

/-! block tensors -/
section
variable {ι : Type} [DecidableEq ι] (s : Finset ι) (C : ℕ → ℕ → ι → ℝ) (ix : ℕ → ι → ℕ)
def Ten (t : ℕ → ℕ → ℕ → ℝ) (a b : ι) := ∑ w ∈ range 21, (∑ m ∈ range (nM w), C w m a * C w m b) * t w (ix w a) (ix w b)
lemma Ten_ps {G} (h : PS s G) (r : ℕ → ℕ) (F : ℕ → ℕ → ℕ → ℝ) : 0 ≤ ∑ a ∈ s, ∑ b ∈ s, Ten C ix (fun w i j => ∑ k ∈ range (r w), F w i k * F w j k) a b * G a b := by
  simp only [Ten, sum_mul_sum]; simp only [sum_mul]
  --> ⊢ 0 ≤ ∑ x ∈ s, ∑ x_1 ∈ s, ∑ x_2 ∈ range 21, ∑ x_3 ∈ range (nM x_2), ∑ i ∈ range (r x_2), C x_2 x_3 x * C x_2 x_3 x_1 * (F x_2 (ix x_2 x) i * F x_2 (ix x_2 x_1) i) * G x x_1
  rw [← sum3]; refine sum_nonneg fun w _ => ?_
  --> w : ℕ;  x✝ : w ∈ range 21
  --> ⊢ 0 ≤ ∑ b ∈ s, ∑ c ∈ s, ∑ x ∈ range (nM w), ∑ i ∈ range (r w), C w x b * C w x c * (F w (ix w b) i * F w (ix w c) i) * G b c
  rw [← sum3]; refine sum_nonneg fun m _ => ?_
  --> m : ℕ;  x✝ : m ∈ range (nM w)
  --> ⊢ 0 ≤ ∑ b ∈ s, ∑ c ∈ s, ∑ i ∈ range (r w), C w m b * C w m c * (F w (ix w b) i * F w (ix w c) i) * G b c
  rw [← sum3]; refine sum_nonneg fun k _ => ?_
  --> k : ℕ;  x✝ : k ∈ range (r w)
  --> ⊢ 0 ≤ ∑ b ∈ s, ∑ c ∈ s, C w m b * C w m c * (F w (ix w b) k * F w (ix w c) k) * G b c
  exact (h fun a => C w m a * F w (ix w a) k).trans_eq (by unfold QF; sc; /-> x✝³ : ι;  x✝² : x✝³ ∈ s;  x✝¹ : ι;  x✝ : x✝¹ ∈ s  ⊢ (fun a => C w m a * F w (ix w a) k) x✝³ * G x✝³ x✝¹ * (fun a => C w m a * F w (ix w a) k) x✝¹ = C w m x✝³ * C w m x✝¹ * (F w (ix w x✝³) k * F w (ix w x✝¹) k) * G x✝³ x✝¹ -/ ring)
lemma QF_near {A B : ι → ι → ℝ} {e : ℝ} (e0 : 0 ≤ e) (h : ∀ a ∈ s, ∀ b ∈ s, |A a b - B a b| ≤ e) (x) : |QF s A x - QF s B x| ≤ e * s.card * ∑ a ∈ s, x a^2 := by
  rw [← QF_sub]
  --> ⊢ |QF s (fun i j => A i j - B i j) x| ≤ e * ↑(#s) * ∑ a ∈ s, x a ^ 2
  refine (abs_sum_le_sum_abs _ _).trans ((sum_le_sum fun a ha => (abs_sum_le_sum_abs _ _).trans (sum_le_sum (g := fun b => e/2*(x a^2+x b^2)) fun b hb => ?_)).trans ?_)
  --> a : ι;  ha : a ∈ s;  b : ι;  hb : b ∈ s
  --> ⊢ |x a * (fun i j => A i j - B i j) a b * x b| ≤ e / 2 * (x a ^ 2 + x b ^ 2)
  · rw [abs_mul, abs_mul, ← sq_abs (x a), ← sq_abs (x b)]
    --> ⊢ |x a| * |(fun i j => A i j - B i j) a b| * |x b| ≤ e / 2 * (|x a| ^ 2 + |x b| ^ 2)
    linear_combination |x a| * |x b| * h a ha b hb + e/2 * sq_nonneg (|x a|-|x b|)
  --> ⊢ ∑ i ∈ s, ∑ i_1 ∈ s, e / 2 * (x i ^ 2 + x i_1 ^ 2) ≤ e * ↑(#s) * ∑ a ∈ s, x a ^ 2
  · simp [← mul_sum, sum_add_distrib]; /-> ⊢ e / 2 * (↑(#s) * ∑ x_1 ∈ s, x x_1 ^ 2 + ↑(#s) * ∑ x_1 ∈ s, x x_1 ^ 2) ≤ e * ↑(#s) * ∑ x_1 ∈ s, x x_1 ^ 2 -/ linarith
lemma surj {κ : Type} (t : Finset κ) (A : κ → ι → ℝ) (c : t.card ≤ s.card) (h : ∀ x : ι → ℝ, (∀ k ∈ t, ∑ a ∈ s, x a * A k a = 0) → ∑ a ∈ s, x a^2 ≤ 0) (y : κ → ℝ) :
    ∃ x : ι → ℝ, ∀ k ∈ t, ∑ a ∈ s, x a * A k a = y k := by
  let L := Matrix.vecMulLinear (Matrix.of fun (a : s) (k : t) => A k a)
  let E (x : s → ℝ) (a) := if h : a ∈ s then x ⟨a,h⟩ else 0
  have e (x) (k : t) : ∑ a ∈ s, E x a * A k a = L x k := by rw [← sum_coe_sort]; /-> ⊢ ∑ i, E x ↑i * A ↑k ↑i = L x k -/ simp [E, L, Matrix.vecMul, dotProduct]
  have i : Function.Injective L := (injective_iff_map_eq_zero L).2 fun x z => funext fun a => by
    --> x : ↥s → ℝ;  z : L x = 0;  a : ↥s  ⊢ x a = 0 a
    have := (single_le_sum (f := fun a => E x a^2) (fun _ _ => sq_nonneg _) a.2).trans (h (E x) fun k hk => (e x ⟨k,hk⟩).trans (congrFun z _))
    --> this : E x ↑a ^ 2 ≤ 0
    simpa [E] using this
  obtain ⟨x,z⟩ := (LinearMap.injective_iff_surjective_of_finrank_eq_finrank (le_antisymm (L.finrank_le_finrank_of_injective i) (by simpa))).1 i fun k => y k
  --> x : ↥s → ℝ;  z : L x = fun k => y ↑k
  exact ⟨E x, fun k hk => (e x ⟨k,hk⟩).trans (congrFun z _)⟩
lemma QF_cg {A : ι → ι → ℝ} {x y : ι → ℝ} (h : ∀ i ∈ s, x i = y i) : QF s A x = QF s A y := sum_congr rfl fun i a => sum_congr rfl fun j b => by rw [h i a, h j b]
lemma blockinv {d : ℕ} {z k Z K : ℕ → ℕ → ℝ} {e : ℝ} (e0 : 0 < e) (hZ : ∀ i j, Z i j = z i j + e * dl i j) (hK : ∀ i j, K i j = k i j + e * dl i j)
    (p : PS (range d) z) (q : PS (range d) fun i j => Z i j - BF (range d) K (Z · i) (Z · j)) (μ : ℕ → ℝ) :
    ∃ y, QF (range d) k μ + QF (range d) z y + QF (range d) dl (y-μ) ≤ (1-e) * (QF (range d) dl μ + QF (range d) dl y) := by
  have a (x) : QF (range d) Z x = QF (range d) z x + e * QF (range d) dl x := by rw [← QF_mul, ← QF_add]; /-> ⊢ QF (range d) Z x = QF (range d) (fun i j => z i j + e * dl i j) x -/ simp only [← hZ]
  have b (x) : QF (range d) K x = QF (range d) k x + e * QF (range d) dl x := by rw [← QF_mul, ← QF_add]; /-> ⊢ QF (range d) K x = QF (range d) (fun i j => k i j + e * dl i j) x -/ simp only [← hK]
  have c (x) : QF (range d) Z x = ∑ i ∈ range d, x i * ∑ j ∈ range d, x j * Z i j := by simp only [QF, mul_sum]; sc; /-> x✝² : x✝³ ∈ range d;  x✝ : x✝¹ ∈ range d  ⊢ x x✝³ * Z x✝³ x✝¹ * x x✝¹ = x x✝³ * (x x✝¹ * Z x✝³ x✝¹) -/ ring
  obtain ⟨y,h⟩ := surj (range d) (range d) Z le_rfl (fun x h => by
    --> x : ℕ → ℝ;  h : ∀ k ∈ range d, ∑ a ∈ range d, x a * Z k a = 0  ⊢ ∑ a ∈ range d, x a ^ 2 ≤ 0
    have := a x
    --> this : QF (range d) Z x = QF (range d) z x + e * QF (range d) dl x
    rw [c, sum_eq_zero fun i k => by rw [h i k, mul_zero], QF_dl] at this; nlinarith [p x]) μ
  --> y : ℕ → ℝ;  h : ∀ k ∈ range d, ∑ a ∈ range d, y a * Z k a = μ k
  have q := q y
  --> q : 0 ≤ QF (range d) (fun i j => Z i j - BF (range d) K (fun x => Z x i) fun x => Z x j) y
  have r : QF (range d) (fun i j => BF (range d) K (Z · i) (Z · j)) y = QF (range d) K μ := (BF_comp _ _ _ _ _ _).symm.trans (QF_cg _ h)
  have u : QF (range d) dl (y-μ) = QF (range d) dl μ + QF (range d) dl y - 2 * QF (range d) Z y := by
    rw [c, mul_sum]; simp only [QF_dl, ← sum_add_distrib, ← sum_sub_distrib]; /-> ⊢ ∑ i ∈ range d, (y - μ) i ^ 2 = ∑ x ∈ range d, (μ x ^ 2 + y x ^ 2 - 2 * (y x * ∑ j ∈ range d, y j * Z x j)) -/ exact sum_congr rfl fun i k => by rw [h i k, Pi.sub_apply]; /-> hK : ∀ (i j : ℕ), K i j = k✝ i j + e * dl i j;  b : ∀ (x : ℕ → ℝ), QF (range d) K x = QF (range d) k✝ x + e * QF (range d) dl x;  i : ℕ;  k : i ∈ range d  ⊢ (y i - μ i) ^ 2 = μ i ^ 2 + y i ^ 2 - 2 * (y i * μ i) -/ ring
  rw [QF_sub, r] at q
  --> q : 0 ≤ QF (range d) Z y - QF (range d) K μ
  exact ⟨y, by linarith [a y, b μ]⟩
lemma blocks (d : ℕ → ℕ) (hx : ∀ w < 21, ∀ a ∈ s, ix w a < d w) (c1 : s.card ≤ 57600) (c2 : ∑ w ∈ range 21, nM w * d w ≤ s.card)
    {K S : ι → ι → ℝ} {k z : ℕ → ℕ → ℕ → ℝ}
    (h1 : ∀ a ∈ s, ∀ b ∈ s, |K a b - Ten C ix k a b| ≤ 0.0000000000001) (h2 : ∀ a ∈ s, ∀ b ∈ s, |S a b - Ten C ix z a b| ≤ 0.0000000000001)
    (h3 : ∀ a ∈ s, ∀ b ∈ s, |dl a b - Ten C ix (fun _ => dl) a b| ≤ 0.0000000000001)
    (H : ∀ w < 21, ∀ μ, ∃ y, QF (range (d w)) (k w) μ + QF (range (d w)) (z w) y + QF (range (d w)) dl (y-μ) ≤ (1-0.00000005) * (QF (range (d w)) dl μ + QF (range (d w)) dl y)) (m) :
    ∃ t : ι → ℝ, QF s K m ≤ 2 * ∑ a ∈ s, t a * m a - QF s S t := by
  let U (x : ι → ℝ) (w m i) := ∑ a ∈ s, x a * (C w m a * dl (ix w a) i)
  have q (t x) : QF s (Ten C ix t) x = ∑ w ∈ range 21, ∑ m ∈ range (nM w), QF (range (d w)) (t w) (U x w m) := by
    unfold Ten; simp only [sum_mul, QF_sum]
    --> ⊢ ∑ x_1 ∈ range 21, ∑ k ∈ range (nM x_1), QF s (fun i j => C x_1 k i * C x_1 k j * t x_1 (ix x_1 i) (ix x_1 j)) x = …
    refine sum_congr rfl fun w hw => sum_congr rfl fun m _ => Eq.trans (QF_congr fun a ha b hb => ?_) (BF_comp s _ _ _ _ _).symm
    --> w : ℕ;  hw : w ∈ range 21;  m : ℕ;  x✝ : m ∈ range (nM w);  a : ι;  ha : a ∈ s;  b : ι;  hb : b ∈ s
    --> ⊢ C w m a * C w m b * t w (ix w a) (ix w b) = BF (range (d w)) (t w) (fun i => C w m a * dl (ix w a) i) fun i => C w m b * dl (ix w b) i
    simp [BF, dl, hx w (mem_range.1 hw), ha, hb]; /-> ⊢ C w m a * C w m b * t w (ix w a) (ix w b) = C w m a * t w (ix w a) (ix w b) * C w m b -/ ring
  have nn (x : ι → ℝ) : 0 ≤ ∑ a ∈ s, x a^2 := by positivity
  have nr {A B : ι → ι → ℝ} (h : ∀ a ∈ s, ∀ b ∈ s, |A a b - B a b| ≤ 0.0000000000001) (x) : |QF s A x - QF s B x| ≤ 0.0000000000001 * 57600 * ∑ a ∈ s, x a^2 :=
    (QF_near s (by norm_num) h x).trans (by gcongr; /-> A B : ι → ι → ℝ;  h : ∀ a ∈ s, ∀ b ∈ s, |A a b - B a b| ≤ 1e-13;  x : ι → ℝ  ⊢ ↑(#s) ≤ 57600 -/ exact_mod_cast c1)
  simp only [abs_le] at nr h1 h2 h3
  --> nr : ∀ {A B : ι → ι → ℝ}, (∀ a ∈ s, ∀ b ∈ s, -1e-13 ≤ A a b - B a b ∧ A a b - B a b ≤ 1e-13) → ∀ (x : ι → ℝ), -(1e-13 * 57600 * ∑ a ∈ s, x a ^ 2) ≤ QF s A x - QF s B x ∧ QF s A x - QF s B x ≤ 1e-13 * 57600 * ∑ a ∈ s, x a ^ 2
  --> h1 : ∀ a ∈ s, ∀ b ∈ s, -1e-13 ≤ K a b - Ten C ix k a b ∧ K a b - Ten C ix k a b ≤ 1e-13
  --> h2 : ∀ a ∈ s, ∀ b ∈ s, -1e-13 ≤ S a b - Ten C ix z a b ∧ S a b - Ten C ix z a b ≤ 1e-13
  --> h3 : ∀ a ∈ s, ∀ b ∈ s, -1e-13 ≤ dl a b - Ten C ix (fun x => dl) a b ∧ dl a b - Ten C ix (fun x => dl) a b ≤ 1e-13
  have n3 := nr h3
  --> n3 : ∀ (x : ι → ℝ), -(1e-13 * 57600 * ∑ a ∈ s, x a ^ 2) ≤ QF s dl x - QF s (Ten C ix fun x => dl) x ∧ QF s dl x - QF s (Ten C ix fun x => dl) x ≤ 1e-13 * 57600 * ∑ a ∈ s, x a ^ 2
  simp only [QF_dl] at n3
  --> n3 : ∀ (x : ι → ℝ), -(1e-13 * 57600 * ∑ a ∈ s, x a ^ 2) ≤ ∑ a ∈ s, x a ^ 2 - QF s (Ten C ix fun x => dl) x ∧ ∑ a ∈ s, x a ^ 2 - QF s (Ten C ix fun x => dl) x ≤ 1e-13 * 57600 * ∑ a ∈ s, x a ^ 2
  choose! y H using H
  --> y : ℕ → (ℕ → ℝ) → ℕ → ℝ
  --> H : ∀ w < 21, ∀ (μ : ℕ → ℝ), QF (range (d w)) (k w) μ + QF (range (d w)) (z w) (y w μ) + QF (range (d w)) dl (y w μ - μ) ≤ (1 - 5e-8) * (QF (range (d w)) dl μ + QF (range (d w)) dl (y w μ))
  obtain ⟨t,h⟩ := surj s ((range 21).sigma fun w => range (nM w) ×ˢ range (d w)) (fun k a => C k.1 k.2.1 a * dl (ix k.1 a) k.2.2) (by simpa using c2) (fun x h => by
    --> x : ι → ℝ
    --> h : ∀ k ∈ (range 21).sigma fun w => range (nM w) ×ˢ range (d w), ∑ a ∈ s, x a * (C k.fst k.snd.1 a * dl (ix k.fst a) k.snd.2) = 0
    --> ⊢ ∑ a ∈ s, x a ^ 2 ≤ 0
    have : QF s (Ten C ix fun _ => dl) x = 0 := by
      simp only [q, QF_dl]
      --> ⊢ ∑ x_1 ∈ range 21, ∑ x_2 ∈ range (nM x_1), ∑ i ∈ range (d x_1), U x x_1 x_2 i ^ 2 = 0
      exact sum_eq_zero fun w a => sum_eq_zero fun m b => sum_eq_zero fun i c => sq_eq_zero_iff.2 (h ⟨w,m,i⟩ (mem_sigma.2 ⟨a, mem_product.2 ⟨b,c⟩⟩))
    --> this : QF s (Ten C ix fun x => dl) x = 0
    linarith [(n3 x).2]) fun k => y k.1 (U m k.1 k.2.1) k.2.2
  --> t : ι → ℝ
  --> h : ∀ k ∈ (range 21).sigma fun w => range (nM w) ×ˢ range (d w), ∑ a ∈ s, t a * (C k.fst k.snd.1 a * dl (ix k.fst a) k.snd.2) = y k.fst (U m k.fst k.snd.1) k.snd.2
  have A : QF s (Ten C ix k) m + QF s (Ten C ix z) t + QF s (Ten C ix fun _ => dl) (t-m) ≤ (1-0.00000005) * (QF s (Ten C ix fun _ => dl) m + QF s (Ten C ix fun _ => dl) t) := by
    simp only [q, ← sum_add_distrib, mul_sum]
    --> ⊢ ∑ x ∈ range 21, ∑ x_1 ∈ range (nM x), (QF (range (d x)) (k x) (U m x x_1) + QF (range (d x)) (z x) (U t x x_1) + QF (range (d x)) dl (U (t - m) x x_1)) ≤ ∑ x ∈ range 21, ∑ i ∈ range (nM x), (1 - 5e-8) * (QF (range (d x)) dl (U m x i) + QF (range (d x)) dl (U t x i))
    refine sum_le_sum fun w a => sum_le_sum fun j b => ?_
    --> w : ℕ;  a : w ∈ range 21;  j : ℕ;  b : j ∈ range (nM w)
    --> ⊢ QF (range (d w)) (k w) (U m w j) + QF (range (d w)) (z w) (U t w j) + QF (range (d w)) dl (U (t - m) w j) ≤ (1 - 5e-8) * (QF (range (d w)) dl (U m w j) + QF (range (d w)) dl (U t w j))
    have e (i) (c : i ∈ range (d w)) : U t w j i = y w (U m w j) i := h ⟨w,j,i⟩ (mem_sigma.2 ⟨a, mem_product.2 ⟨b,c⟩⟩)
    rw [QF_cg _ e, QF_cg _ e, QF_cg (x := U (t-m) w j) (y := y w (U m w j) - U m w j) _ fun i c => by rw [Pi.sub_apply, ← e i c]; /-> i : ℕ;  c : i ∈ range (d w)  ⊢ U (t - m) w j i = U t w j i - U m w j i -/ simp [U, sub_mul]]
    --> ⊢ QF (range (d w)) (k w) (U m w j) + QF (range (d w)) (z w) (y w (U m w j)) + QF (range (d w)) dl (y w (U m w j) - U m w j) ≤ (1 - 5e-8) * (QF (range (d w)) dl (U m w j) + QF (range (d w)) dl (y w (U m w j)))
    exact H w (mem_range.1 a) _
  --> A : QF s (Ten C ix k) m + QF s (Ten C ix z) t + QF s (Ten C ix fun x => dl) (t - m) ≤ (1 - 5e-8) * (QF s (Ten C ix fun x => dl) m + QF s (Ten C ix fun x => dl) t)
  have a := (n3 (t-m)).2
  --> a : ∑ a ∈ s, (t - m) a ^ 2 - QF s (Ten C ix fun x => dl) (t - m) ≤ 1e-13 * 57600 * ∑ a ∈ s, (t - m) a ^ 2
  have b := nn (t+m)
  --> b : 0 ≤ ∑ a ∈ s, (t + m) a ^ 2
  simp only [Pi.sub_apply, Pi.add_apply, sub_sq, add_sq, sum_add_distrib, sum_sub_distrib, mul_assoc, ← mul_sum] at a b
  --> a : ∑ x ∈ s, t x ^ 2 - 2 * ∑ i ∈ s, t i * m i + ∑ x ∈ s, m x ^ 2 - QF s (Ten C ix fun x => dl) (t - m) ≤ 1e-13 * (57600 * (∑ x ∈ s, t x ^ 2 - 2 * ∑ i ∈ s, t i * m i + ∑ x ∈ s, m x ^ 2))
  --> b : 0 ≤ ∑ x ∈ s, t x ^ 2 + 2 * ∑ i ∈ s, t i * m i + ∑ x ∈ s, m x ^ 2
  exact ⟨t, by linarith [(nr h1 m).2, (nr h2 t).2, (n3 m).1, (n3 t).1, nn m, nn t]⟩
end
lemma sos {M γ Γ} (R : RDM M γ Γ) (T : ℕ → ℕ → ℕ → ℕ → ℕ → ℝ) (m : ℕ → ℕ → ℝ) (sy : ∀ p < M, ∀ q < M, ∀ r < M, ∀ s < M, T 1 p q r s = T 1 r s p q)
    (h : ∀ f G, PS (PP M) G → 0 ≤ ∑ a ∈ PP M, ∑ b ∈ PP M, T f a.1 a.2 b.1 b.2 * G a b) (g : ℕ → ℕ → ℝ) (hg : ∀ x y, g x y = ∑ r ∈ range M, ∑ s ∈ range M, T 1 x y r s * m r s)
    (K : ℕ → ℕ → ℕ → ℕ → ℝ) (hK : ∀ p q r s, K p q r s = T 0 p q r s + T 1 r p q s - T 2 r p q s - 2 * T 2 s p q r) :
    ∑ p ∈ range M, ∑ q ∈ range M, (2 * T 0 p q q p - 4 * T 0 p q p q - g p q * m p q) +
    ∑ x ∈ range M, ∑ y ∈ range M, (∑ p ∈ range M, (2 * T 0 p x p y + 2 * T 0 x p y p - T 0 p x y p - T 0 x p p y - T 1 p x p y - 3 * T 2 p x p y) + 2 * g x y) * γ x y ≤
    1/2 * ∑ a ∈ PP M, ∑ b ∈ PP M, (K a.1 a.2 b.1 b.2 + K a.2 a.1 b.2 b.1) * Γ a.1 a.2 b.1 b.2 := by
  have a := h 0 _ R.q
  --> a : 0 ≤ ∑ a ∈ PP M, ∑ b ∈ PP M, T 0 a.1 a.2 b.1 b.2 * (4 * dl a.1 b.1 * dl a.2 b.2 - 2 * dl a.1 b.2 * dl a.2 b.1 - 2 * dl a.1 b.1 * γ a.2 b.2 - 2 * dl a.2 b.2 * γ a.1 b.1 + dl a.1 b.2 * γ a.2 b.1 + dl a.2 b.1 * γ a.1 b.2 + Γ a.1 a.2 b.1 b.2)
  have b := h 1 _ (R.g m)
  --> b : 0 ≤ ∑ a ∈ PP M, ∑ b ∈ PP M, T 1 a.1 a.2 b.1 b.2 * (dl a.1 b.1 * γ a.2 b.2 + Γ a.2 b.1 a.1 b.2 - m a.1 a.2 * γ b.1 b.2 - m b.1 b.2 * γ a.1 a.2 + m a.1 a.2 * m b.1 b.2)
  have c := h 2 _ R.t
  --> c : 0 ≤ ∑ a ∈ PP M, ∑ b ∈ PP M, T 2 a.1 a.2 b.1 b.2 * (3 * dl a.1 b.1 * γ a.2 b.2 - 2 * Γ a.2 b.1 b.2 a.1 - Γ a.2 b.1 a.1 b.2)
  let S (F : Fin M → Fin M → Fin M → Fin M → ℝ) := ∑ p, ∑ q, ∑ r, ∑ s, F p q r s
  have s1 (F) : S F = S fun p q r s => F q p r s := sum_comm
  have s2 (F) : S F = S fun p q r s => F p r q s := sum_congr rfl fun _ _ => sum_comm
  have s3 (F) : S F = S fun p q r s => F p q s r := sum_congr rfl fun _ _ => sum_congr rfl fun _ _ => sum_comm
  have e0 : S (fun p q r s => K q p s r * Γ p q r s) = S fun p q r s => K p q r s * Γ p q r s := by rw [s1, s3]; congr; ext p q r s; /-> p q r s : Fin M  ⊢ K ↑p ↑q ↑r ↑s * Γ ↑q ↑p ↑s ↑r = K ↑p ↑q ↑r ↑s * Γ ↑p ↑q ↑r ↑s -/ rw [R.s]
  have e1 := fun f => ((s1 fun p q r s => T f p q r s * Γ q r p s).trans (s2 _))
  --> e1 : ∀ (f : ℕ), (S fun p q r s => T f ↑p ↑q ↑r ↑s * Γ ↑q ↑r ↑p ↑s) = S fun p q r s => T f ↑r ↑p ↑q ↑s * Γ ↑p ↑q ↑r ↑s
  have e2 := ((s1 fun p q r s => T 2 p q r s * Γ q r s p).trans (s2 _)).trans (s3 _)
  --> e2 : (S fun p q r s => T 2 ↑p ↑q ↑r ↑s * Γ ↑q ↑r ↑s ↑p) = S fun p q r s => T 2 ↑s ↑p ↑q ↑r * Γ ↑p ↑q ↑r ↑s
  have e3 : S (fun p q r s => T 1 p q r s * (m p q * γ r s)) = S fun p q r s => T 1 p q r s * (m r s * γ p q) := by
    simp only [S]; rw [sum4]; sc; /-> x✝⁷ : Fin M;  x✝⁶ : x✝⁷ ∈ univ;  x✝⁵ : Fin M;  x✝⁴ : x✝⁵ ∈ univ;  x✝³ : Fin M;  x✝² : x✝³ ∈ univ;  x✝¹ : Fin M;  x✝ : x✝¹ ∈ univ  ⊢ T 1 ↑x✝³ ↑x✝¹ ↑x✝⁷ ↑x✝⁵ * (m ↑x✝³ ↑x✝¹ * γ ↑x✝⁷ ↑x✝⁵) = T 1 ↑x✝⁷ ↑x✝⁵ ↑x✝³ ↑x✝¹ * (m ↑x✝³ ↑x✝¹ * γ ↑x✝⁷ ↑x✝⁵) -/ rw [sy] <;> exact Fin.is_lt _
  have e4 : S (fun p q r s => T 1 p q r s * (m p q * m r s)) = S fun p q r s => T 1 p q r s * (m r s * m p q) := by simp only [S]; sc; /-> x✝⁷ : Fin M;  x✝⁶ : x✝⁷ ∈ univ;  x✝⁵ : Fin M;  x✝⁴ : x✝⁵ ∈ univ;  x✝³ : Fin M;  x✝² : x✝³ ∈ univ;  x✝¹ : Fin M;  x✝ : x✝¹ ∈ univ  ⊢ T 1 ↑x✝⁷ ↑x✝⁵ ↑x✝³ ↑x✝¹ * (m ↑x✝⁷ ↑x✝⁵ * m ↑x✝³ ↑x✝¹) = T 1 ↑x✝⁷ ↑x✝⁵ ↑x✝³ ↑x✝¹ * (m ↑x✝³ ↑x✝¹ * m ↑x✝⁷ ↑x✝⁵) -/ ring
  have f1 := fun f => sum3 univ univ univ fun p x y : Fin M => T f p x p y * γ x y
  --> f1 : ∀ (f : ℕ), ∑ a, ∑ b, ∑ c, T f ↑a ↑b ↑a ↑c * γ ↑b ↑c = ∑ b, ∑ c, ∑ a, T f ↑a ↑b ↑a ↑c * γ ↑b ↑c
  have f2 := sum3 univ univ univ fun p x y : Fin M => T 0 p x y p * γ x y
  --> f2 : ∑ a, ∑ b, ∑ c, T 0 ↑a ↑b ↑c ↑a * γ ↑b ↑c = ∑ b, ∑ c, ∑ a, T 0 ↑a ↑b ↑c ↑a * γ ↑b ↑c
  have f3 := sum_congr (s₁ := univ) rfl fun (x : Fin M) _ => sum_comm (s := univ) (t := univ) (f := fun p y : Fin M => T 0 x p y p * γ x y)
  --> f3 : ∑ x, ∑ x_1, ∑ y, T 0 ↑x ↑x_1 ↑y ↑x_1 * γ ↑x ↑y = ∑ x, ∑ y, ∑ x_1, T 0 ↑x ↑x_1 ↑y ↑x_1 * γ ↑x ↑y
  have f4 := sum_congr (s₁ := univ) rfl fun (x : Fin M) _ => sum_comm (s := univ) (t := univ) (f := fun p y : Fin M => T 0 x p p y * γ x y)
  --> f4 : ∑ x, ∑ x_1, ∑ y, T 0 ↑x ↑x_1 ↑x_1 ↑y * γ ↑x ↑y = ∑ x, ∑ y, ∑ x_1, T 0 ↑x ↑x_1 ↑x_1 ↑y * γ ↑x ↑y
  simp only [S] at e0 e1 e2 e3 e4
  --> e0 : ∑ x, ∑ x_1, ∑ x_2, ∑ x_3, K ↑x_1 ↑x ↑x_3 ↑x_2 * Γ ↑x ↑x_1 ↑x_2 ↑x_3 = ∑ x, ∑ x_1, ∑ x_2, ∑ x_3, K ↑x ↑x_1 ↑x_2 ↑x_3 * Γ ↑x ↑x_1 ↑x_2 ↑x_3
  --> e1 : ∀ (f : ℕ), ∑ x, ∑ x_1, ∑ x_2, ∑ x_3, T f ↑x ↑x_1 ↑x_2 ↑x_3 * Γ ↑x_1 ↑x_2 ↑x ↑x_3 = ∑ x, ∑ x_1, ∑ x_2, ∑ x_3, T f ↑x_2 ↑x ↑x_1 ↑x_3 * Γ ↑x ↑x_1 ↑x_2 ↑x_3
  --> e2 : ∑ x, ∑ x_1, ∑ x_2, ∑ x_3, T 2 ↑x ↑x_1 ↑x_2 ↑x_3 * Γ ↑x_1 ↑x_2 ↑x_3 ↑x = ∑ x, ∑ x_1, ∑ x_2, ∑ x_3, T 2 ↑x_3 ↑x ↑x_1 ↑x_2 * Γ ↑x ↑x_1 ↑x_2 ↑x_3
  --> e3 : ∑ x, ∑ x_1, ∑ x_2, ∑ x_3, T 1 ↑x ↑x_1 ↑x_2 ↑x_3 * (m ↑x ↑x_1 * γ ↑x_2 ↑x_3) = ∑ x, ∑ x_1, ∑ x_2, ∑ x_3, T 1 ↑x ↑x_1 ↑x_2 ↑x_3 * (m ↑x_2 ↑x_3 * γ ↑x ↑x_1)
  --> e4 : ∑ x, ∑ x_1, ∑ x_2, ∑ x_3, T 1 ↑x ↑x_1 ↑x_2 ↑x_3 * (m ↑x ↑x_1 * m ↑x_2 ↑x_3) = ∑ x, ∑ x_1, ∑ x_2, ∑ x_3, T 1 ↑x ↑x_1 ↑x_2 ↑x_3 * (m ↑x_2 ↑x_3 * m ↑x ↑x_1)
  simp only [PP, sum_product, sum_range, hg] at a b c ⊢
  --> a : 0 ≤ ∑ i, ∑ i_1, ∑ x, ∑ x_1, T 0 ↑i ↑i_1 ↑x ↑x_1 * (4 * dl ↑i ↑x * dl ↑i_1 ↑x_1 - 2 * dl ↑i ↑x_1 * dl ↑i_1 ↑x - 2 * dl ↑i ↑x * γ ↑i_1 ↑x_1 - 2 * dl ↑i_1 ↑x_1 * γ ↑i ↑x + dl ↑i ↑x_1 * γ ↑i_1 ↑x + dl ↑i_1 ↑x * γ ↑i ↑x_1 + Γ ↑i ↑i_1 ↑x ↑x_1)
  --> b : 0 ≤ ∑ i, ∑ i_1, ∑ x, ∑ x_1, T 1 ↑i ↑i_1 ↑x ↑x_1 * (dl ↑i ↑x * γ ↑i_1 ↑x_1 + Γ ↑i_1 ↑x ↑i ↑x_1 - m ↑i ↑i_1 * γ ↑x ↑x_1 - m ↑x ↑x_1 * γ ↑i ↑i_1 + m ↑i ↑i_1 * m ↑x ↑x_1)
  --> c : 0 ≤ ∑ i, ∑ i_1, ∑ x, ∑ x_1, T 2 ↑i ↑i_1 ↑x ↑x_1 * (3 * dl ↑i ↑x * γ ↑i_1 ↑x_1 - 2 * Γ ↑i_1 ↑x ↑x_1 ↑i - Γ ↑i_1 ↑x ↑i ↑x_1)
  --> ⊢ (long)
  simp only [add_mul, sum_add_distrib, e0]
  simp only [hK, dl, Fin.val_inj, mul_add, mul_sub, add_mul, sub_mul, sum_mul, sum_add_distrib, sum_sub_distrib, mul_ite, ite_mul, mul_one, mul_zero, zero_mul, one_mul,
    sum_ite_irrel, sum_const_zero, sum_ite_eq, mem_univ, if_true, mul_assoc, mul_left_comm (T ..) (2:ℝ), mul_left_comm (T ..) (3:ℝ), mul_comm (T ..) (2:ℝ), mul_comm (T ..) (4:ℝ), ← mul_sum] at a b c ⊢
  --> a : 0 ≤ 4 * ∑ i, ∑ i_1, T 0 ↑i ↑i_1 ↑i ↑i_1 - 2 * ∑ i, ∑ i_1, T 0 ↑i ↑i_1 ↑i_1 ↑i - 2 * ∑ i, ∑ i_1, ∑ i_2, T 0 ↑i ↑i_1 ↑i ↑i_2 * γ ↑i_1 ↑i_2 - 2 * ∑ i, ∑ i_1, ∑ i_2, T 0 ↑i ↑i_1 ↑i_2 ↑i_1 * γ ↑i ↑i_2 + ∑ x, ∑ x_1, ∑ x_2, T 0 ↑x ↑x_1 ↑x_2 ↑x * γ ↑x_1 ↑x_2 + ∑ x, ∑ x_1, ∑ x_2, T 0 ↑x ↑x_1 ↑x_1 ↑x_2 * γ ↑x ↑x_2 + ∑ x, ∑ x_1, ∑ x_2, ∑ x_3, T 0 ↑x ↑x_1 ↑x_2 ↑x_3 * Γ ↑x ↑x_1 ↑x_2 ↑x_3
  --> b : 0 ≤ ∑ x, ∑ x_1, ∑ x_2, T 1 ↑x ↑x_1 ↑x ↑x_2 * γ ↑x_1 ↑x_2 + ∑ x, ∑ x_1, ∑ x_2, ∑ x_3, T 1 ↑x ↑x_1 ↑x_2 ↑x_3 * Γ ↑x_1 ↑x_2 ↑x ↑x_3 - ∑ x, ∑ x_1, ∑ x_2, ∑ x_3, T 1 ↑x ↑x_1 ↑x_2 ↑x_3 * (m ↑x ↑x_1 * γ ↑x_2 ↑x_3) - ∑ x, ∑ x_1, ∑ x_2, ∑ x_3, T 1 ↑x ↑x_1 ↑x_2 ↑x_3 * (m ↑x_2 ↑x_3 * γ ↑x ↑x_1) + ∑ x, ∑ x_1, ∑ x_2, ∑ x_3, T 1 ↑x ↑x_1 ↑x_2 ↑x_3 * (m ↑x ↑x_1 * m ↑x_2 ↑x_3)
  --> c : 0 ≤ 3 * ∑ i, ∑ i_1, ∑ i_2, T 2 ↑i ↑i_1 ↑i ↑i_2 * γ ↑i_1 ↑i_2 - 2 * ∑ i, ∑ i_1, ∑ i_2, ∑ i_3, T 2 ↑i ↑i_1 ↑i_2 ↑i_3 * Γ ↑i_1 ↑i_2 ↑i_3 ↑i - ∑ x, ∑ x_1, ∑ x_2, ∑ x_3, T 2 ↑x ↑x_1 ↑x_2 ↑x_3 * Γ ↑x_1 ↑x_2 ↑x ↑x_3
  --> ⊢ (long)
  linarith only [a,b,c,e1 1,e1 2,e2,e3,e4,f1 0,f1 1,f1 2,f2,f3,f4]

/-! one-body -/
def qf (θ : ℝ) (V f : Space → ℝ) := θ/2 * kin f + pot V f
def opr (θ : ℝ) (V f t : Space → ℝ) : Space → ℝ := θ • t + fun x => V x * f x
section
variable {θ : ℝ} {V f t g : Space → ℝ}
lemma oprq (b : BC V) (h : IsT f t) : Sq (opr θ V f t) := (h.2.1.2.1.const_smul _).add (b.sq h.1.2.1)
lemma opr_ip (b : BC V) (h : IsT f t) (G : Sq g) : ip g (opr θ V f t) = θ * ip g t + ip g fun x => V x * f x := by
  rw [opr, ip_add' (h.2.1.2.1.const_smul _) (b.sq h.1.2.1) G, ip_smul']
lemma opr_lc (s : Finset ℕ) (c : ℕ → ℝ) (f t : ℕ → Space → ℝ) : opr θ V (∑ i ∈ s, c i • f i) (∑ i ∈ s, c i • t i) = ∑ i ∈ s, c i • opr θ V (f i) (t i) := by
  ext x; simp only [opr, Pi.add_apply, Pi.smul_apply, Finset.sum_apply, smul_eq_mul, mul_sum, ← sum_add_distrib]; sc; /-> x : Space;  x✝¹ : ℕ;  x✝ : x✝¹ ∈ s  ⊢ θ * (c x✝¹ * t x✝¹ x) + V x * (c x✝¹ * f x✝¹ x) = c x✝¹ * (θ * t x✝¹ x + V x * f x✝¹ x) -/ ring
lemma qf_self (b : BC V) (h : IsT f t) : qf θ V f = ip f (opr θ V f t) := by
  rw [opr_ip b h h.1.2.1, qf, kin, h.2.2 f h.1]; congr 1; ring; unfold pot ip; congr 1; ext; /-> x✝ : Space  ⊢ V x✝ * f x✝ ^ 2 = f x✝ * (fun x => V x * f x) x✝ -/ ring
lemma qf_add (b : BC V) (h : IsT f t) (G : g ∈ Good) (x y : ℝ) : qf θ V (x • f + y • g) = x^2 * qf θ V f + 2*x*y * ip g (opr θ V f t) + y^2 * qf θ V g := by
  have F := h.1
  --> F : f ∈ Good
  have k (k) : ip (D (ee k) (x • f + y • g)) (D (ee k) (x • f + y • g)) = x^2 * ip (D (ee k) f) (D (ee k) f) + 2*x*y * ip (D (ee k) g) (D (ee k) f) + y^2 * ip (D (ee k) g) (D (ee k) g) := by
    rw [D_add (Good.smul_mem x F).1 (Good.smul_mem y G).1, D_smul F.1, D_smul G.1]
    --> ⊢ ip (x • D (ee k) f + y • D (ee k) g) (x • D (ee k) f + y • D (ee k) g) = …
    exact ((((hip (F.2.2 k) (F.2.2 k)).mul _).add ((hip (G.2.2 k) (F.2.2 k)).mul _)).add ((hip (G.2.2 k) (G.2.2 k)).mul _)).eq fun _ => by simp; /-> x✝ : Space  ⊢ (x * D (ee k) f x✝ + y * D (ee k) g x✝) * (x * D (ee k) f x✝ + y * D (ee k) g x✝) = x ^ 2 * (D (ee k) f x✝ * D (ee k) f x✝) + 2 * x * y * (D (ee k) g x✝ * D (ee k) f x✝) + y ^ 2 * (D (ee k) g x✝ * D (ee k) g x✝) -/ ring
  have p : pot V (x • f + y • g) = _ := ((((hpot b F.2.1).mul (x^2)).add ((hip G.2.1 (b.sq F.2.1)).mul (2*x*y))).add ((hpot b G.2.1).mul (y^2))).eq fun _ => by simp; /-> x✝ : Space  ⊢ V x✝ * (x * f x✝ + y * g x✝) ^ 2 = x ^ 2 * (V x✝ * f x✝ ^ 2) + 2 * x * y * (g x✝ * (V x✝ * f x✝)) + y ^ 2 * (V x✝ * g x✝ ^ 2) -/ ring
  --> p : pot V (x • f + y • g) = (x ^ 2 * pot V f + 2 * x * y * ip g fun x => V x * f x) + y ^ 2 * pot V g
  simp only [qf, kin, k, p, sum_add_distrib, ← mul_sum, h.2.2 g G, opr_ip b h G.2.1]; /-> ⊢ θ / 2 * (x ^ 2 * ∑ i, ip (D (ee i) f) (D (ee i) f) + 2 * x * y * (2 * ip g t) + y ^ 2 * ∑ i, ip (D (ee i) g) (D (ee i) g)) + ((x ^ 2 * pot V f + 2 * x * y * ip g fun x => V x * f x) + y ^ 2 * pot V g) = x ^ 2 * (θ / 2 * ∑ k, ip (D (ee k) f) (D (ee k) f) + pot V f) + 2 * x * y * (θ * ip g t + ip g fun x => V x * f x) + y ^ 2 * (θ / 2 * ∑ k, ip (D (ee k) g) (D (ee k) g) + pot V g) -/ ring
lemma stage1 {W : ℝ → ℝ} {n} (p : 0 < θ) (bW : BC W) (S : Sturm (fun r => 2/θ * W r) n) (c : Space) (hV : V = fun x => W ‖x-c‖) {f t : ℕ → Space → ℝ} (h : ∀ i, IsT (f i) (t i))
    (P : PS (range n) fun i j => -ip (f i) (opr θ V (f j) (t j)) - dl i j) (G : g ∈ Good) : 0 ≤ qf θ V g + ∑ j ∈ range n, ip (opr θ V (f j) (t j)) g^2 := by
  have b : BC V := hV ▸ bW.comp (by fun_prop)
  obtain ⟨x,⟨i,i1,i2⟩,H⟩ := sturm ((BC.const _).mul bW) S c (fun i => if i < n then f i else g) fun i => by split_ifs; /-> i : ℕ;  h✝ : i < n  ⊢ f i ∈ Good -/ exacts [(h i).1, G]
  --> x : ℕ → ℝ
  --> H : 0 ≤ kin (∑ i ∈ range (n + 1), x i • if i < n then f i else g) + pot (fun x => 2 / θ * W ‖x - c‖) (∑ i ∈ range (n + 1), x i • if i < n then f i else g)
  --> i : ℕ;  i1 : i < n + 1;  i2 : x i ≠ 0
  have e (f) : qf θ V f = θ/2 * (kin f + pot (fun x => 2/θ * W ‖x-c‖) f) := by simp only [qf, pot, hV, mul_assoc, integral_const_mul]; /-> ⊢ θ / 2 * kin f + ∫ (x : Space), W ‖x - c‖ * f x ^ 2 = θ / 2 * (kin f + 2 / θ * ∫ (a : Space), W ‖a - c‖ * f a ^ 2) -/ field_simp
  have H := mul_nonneg (half_pos p).le H
  --> H : 0 ≤ θ / 2 * (… + …)
  have T := IsT.lc (range n) x h
  --> T : IsT (∑ i ∈ range n, x i • f i) (∑ i ∈ range n, x i • t i)
  have q := qf_add (θ := θ) b T G 1 (x n)
  --> q : qf θ V (1 • ∑ i ∈ range n, x i • f i + x n • g) = 1 ^ 2 * qf θ V (∑ i ∈ range n, x i • f i) + 2 * 1 * x n * ip g (opr θ V (∑ i ∈ range n, x i • f i) (∑ i ∈ range n, x i • t i)) + x n ^ 2 * qf θ V g
  rw [one_smul, qf_self b T, opr_lc, ip_qf (fun i => (h i).1.2.1) (fun i => oprq b (h i)), ip_lc' (fun i => oprq b (h i)) G.2.1] at q
  --> q : qf θ V (∑ i ∈ range n, x i • f i + x n • g) = 1 ^ 2 * QF (range n) (fun i j => ip (f i) (opr θ V (f j) (t j))) x + 2 * 1 * x n * ∑ i ∈ range n, x i * ip g (opr θ V (f i) (t i)) + x n ^ 2 * qf θ V g
  rw [← e, sum_range_succ, if_neg (lt_irrefl _), sum_congr rfl fun i h => by rw [if_pos (mem_range.1 h)], q] at H
  --> H : 0 ≤ 1 ^ 2 * QF (range n) (fun i j => ip (f i) (opr θ V (f j) (t j))) x + 2 * 1 * x n * ∑ i ∈ range n, x i * ip g (opr θ V (f i) (t i)) + x n ^ 2 * qf θ V g
  have P := P x
  --> P : 0 ≤ QF (range n) (fun i j => -ip (f i) (opr θ V (f j) (t j)) - dl i j) x
  simp only [← neg_one_mul (ip _ _)] at P
  --> P : 0 ≤ QF (range n) (fun i j => -1 * ip (f i) (opr θ V (f j) (t j)) - dl i j) x
  rw [QF_sub, QF_mul, QF_dl] at P
  --> P : 0 ≤ -1 * QF (range n) (fun i j => ip (f i) (opr θ V (f j) (t j))) x - ∑ i ∈ range n, x i ^ 2
  by_cases z : x n = 0
  --> z : x n = 0
  · have := single_le_sum (f := fun i => x i^2) (fun _ _ => sq_nonneg _) (mem_range.2 i1)
    --> this : x i ^ 2 ≤ ∑ x_1 ∈ range (n + 1), x x_1 ^ 2
    rw [sum_range_succ] at this; rw [z] at H this; /-> H : 0 ≤ … + 2 * 1 * 0 * … + 0 ^ 2 * qf θ V g;  this : x i ^ 2 ≤ ∑ x_1 ∈ range n, x x_1 ^ 2 + 0 ^ 2 -/ linarith [sq_pos_of_ne_zero i2]
  --> z : ¬x n = 0
  apply nonneg_of_mul_nonneg_right _ (sq_pos_of_ne_zero z)
  --> ⊢ 0 ≤ x n ^ 2 * (qf θ V g + ∑ j ∈ range n, ip (opr θ V (f j) (t j)) g ^ 2)
  have : 2 * x n * ∑ j ∈ range n, x j * ip g (opr θ V (f j) (t j)) ≤ ∑ j ∈ range n, x j^2 + x n^2 * ∑ j ∈ range n, ip (opr θ V (f j) (t j)) g^2 := by
    simp only [mul_sum, ← sum_add_distrib, ip_comm g]; /-> ⊢ ∑ i ∈ range n, 2 * x n * (x i * ip (opr θ V (f i) (t i)) g) ≤ ∑ x_1 ∈ range n, (x x_1 ^ 2 + x n ^ 2 * ip (opr θ V (f x_1) (t x_1)) g ^ 2) -/ exact sum_le_sum fun j _ => by linarith [sq_nonneg (x j - x n * ip (opr θ V (f j) (t j)) g)]
  linarith
lemma hardy1 {R : Space → ℝ} (b : BC R) (c : Space) {e : ℝ} (e0 : 0 ≤ e) (h : ∀ x, 0 < ‖x-c‖ → R x ≤ e/‖x-c‖^2) (G : g ∈ Good) : pot R g ≤ 4*e*kin g := by
  obtain ⟨u,x,y⟩ := hardy (.id ℝ Space) c ee (fun _ => rfl) G.1 G.2.1 G.2.2
  --> u : ℝ;  x : HI (fun x => 1 / ‖(ContinuousLinearMap.id ℝ Space) x - c‖ ^ 2 * g x ^ 2) u
  --> y : u ≤ 4 * ∑ k, ip (D (ee k) g) (D (ee k) g)
  have := (hpot b G.2.1).ale (x.mul e) ((aene (.id ℝ Space) c ee fun _ => rfl).mono fun x k => by
    --> x : Space;  k : 0 < ‖(ContinuousLinearMap.id ℝ Space) x - c‖
    --> ⊢ R x * g x ^ 2 ≤ e * (1 / ‖(ContinuousLinearMap.id ℝ Space) x - c‖ ^ 2 * g x ^ 2)
    simp only [ContinuousLinearMap.id_apply]; /-> ⊢ R x * g x ^ 2 ≤ e * (1 / ‖x - c‖ ^ 2 * g x ^ 2) -/ linear_combination g x^2 * h x k)
  --> this : pot R g ≤ e * u
  unfold kin; /-> ⊢ pot R g ≤ 4 * e * ∑ k, ip (D (ee k) g) (D (ee k) g) -/ linear_combination this + e * y
lemma stage2 {R : Space → ℝ} (b : BC V) (bR : BC R) (R0 : ∀ x, 0 ≤ R x) (h : IsT f t) (G : g ∈ Good) {χ} (q : Sq χ) {δ : ℝ} (p : 0 < δ) :
    qf θ V (g-f) - 2 * pot R (g-f) + 2 * ip χ g - ip f (opr θ V f t) - 2 * ip f (opr 0 R f t)
      - 1/δ * (ip (opr θ V f t) (opr θ V f t) - (2 * ip (opr θ V f t) χ - ip χ χ)) ≤ θ/2 * kin g + pot (fun x => V x - R x) g + δ * ip g g := by
  have a := qf_add (θ := θ) b h G (-1) 1
  --> a : qf θ V (-1 • f + 1 • g) = (-1) ^ 2 * qf θ V f + 2 * -1 * 1 * ip g (opr θ V f t) + 1 ^ 2 * qf θ V g
  rw [show (-1:ℝ) • f + (1:ℝ) • g = g-f by module, qf_self b h] at a
  --> a : qf θ V (g - f) = (-1) ^ 2 * ip f (opr θ V f t) + 2 * -1 * 1 * ip g (opr θ V f t) + 1 ^ 2 * qf θ V g
  have s := G.2.1
  --> s : Sq g
  have o := oprq (θ := θ) b h
  --> o : Sq (opr θ V f t)
  have c : pot (fun x => V x - R x) g = _ := ((hpot b s).sub (hpot bR s)).eq fun _ => sub_mul ..
  --> c : pot (fun x => V x - R x) g = pot V g - pot R g
  have d := (hpot bR s).le (((hpot bR (s.sub h.1.2.1)).add (hpot bR h.1.2.1)).mul 2) fun x => by
    --> x : Space  ⊢ R x * g x ^ 2 ≤ 2 * (R x * (g - f) x ^ 2 + R x * f x ^ 2)
    rw [Pi.sub_apply]; /-> ⊢ R x * g x ^ 2 ≤ 2 * (R x * (g x - f x) ^ 2 + R x * f x ^ 2) -/ linarith [mul_nonneg (R0 x) (sq_nonneg (g x - 2*f x))]
  --> d : pot R g ≤ 2 * (pot R (g - f) + pot R f)
  have e := (((((hip o o).sub (((hip o q).mul 2).sub (hip q q))).mul (1/δ)).add ((hip s s).mul δ)).add (((hip s o).sub (hip q s)).mul 2)).nn fun x =>
    (show 0 ≤ (opr θ V f t x - χ x + δ * g x)^2/δ by positivity).trans_eq (by field_simp; /-> x : Space  ⊢ (opr θ V f t x - χ x + δ * g x) ^ 2 = opr θ V f t x ^ 2 - χ x * (opr θ V f t x * 2 - χ x) + δ ^ 2 * g x ^ 2 + (opr θ V f t x - χ x) * δ * g x * 2 -/ ring)
  --> e : 0 ≤ 1 / δ * (ip (opr θ V f t) (opr θ V f t) - (2 * ip (opr θ V f t) χ - ip χ χ)) + δ * ip g g + 2 * (ip g (opr θ V f t) - ip χ g)
  rw [← qf_self bR h, a]; simp only [qf]; /-> ⊢ (-1) ^ 2 * ip f (opr θ V f t) + 2 * -1 * 1 * ip g (opr θ V f t) + 1 ^ 2 * (θ / 2 * kin g + pot V g) - 2 * pot R (g - f) + 2 * ip χ g - ip f (opr θ V f t) - 2 * (0 / 2 * kin f + pot R f) - … ≤ … -/ linarith
end

/-! radial estimates -/
lemma ap_exp {a s t : ℝ} (c : ℝ) (h : 0 ≤ a) (l : s ≤ t) : |c * Real.exp (-a*t) - c * Real.exp (-a*s) - -a*c*Real.exp (-a*s) * (t-s)| ≤ a^2 * |c| * Real.exp (-a*s) * (t-s)^2 := by
  have p := mul_nonneg h (sub_nonneg.2 l)
  --> p : 0 ≤ a * (t - s)
  have k {x : ℝ} (p : 0 ≤ x) : |Real.exp (-x) - 1 + x| ≤ x^2 := by
    rcases le_total x 1 with h | h
    --> h : x ≤ 1
    · simpa using Real.abs_exp_sub_one_sub_id_le (x := -x) (by rwa [abs_neg, abs_of_nonneg p])
    --> h : 1 ≤ x
    · rw [abs_of_nonneg (by linarith [Real.exp_pos (-x)])]; /-> ⊢ Real.exp (-x) - 1 + x ≤ x ^ 2 -/ nlinarith [Real.exp_le_one_iff.2 (neg_nonpos.2 p)]
  have := mul_le_mul_of_nonneg_left (k p) (abs_nonneg (c * Real.exp (-a*s)))
  --> this : |c * Real.exp (-a * s)| * |Real.exp (-(a * (t - s))) - 1 + a * (t - s)| ≤ |c * Real.exp (-a * s)| * (a * (t - s)) ^ 2
  rw [← abs_mul, abs_mul c, Real.abs_exp] at this
  --> this : |c * Real.exp (-a * s) * (Real.exp (-(a * (t - s))) - 1 + a * (t - s))| ≤ |c| * Real.exp (-a * s) * (a * (t - s)) ^ 2
  rw [show -a*t = -a*s + -(a*(t-s)) by ring, Real.exp_add]
  --> ⊢ |c * (Real.exp (-a * s) * Real.exp (-(a * (t - s)))) - c * Real.exp (-a * s) - …| ≤ …
  exact (congrArg abs (by ring)).trans_le (this.trans_eq (by ring))
lemma ap_inv {a r : ℝ} (z : ℝ) (h : 0 < a) (l : a ≤ r) : |z/r - z/a - -z/(2*a^3) * (r^2-a^2)| ≤ |z|/a^5 * (r^2-a^2)^2 := by
  have p := h.trans_le l
  --> p : 0 < r
  rw [show z/r - z/a - -z/(2*a^3) * (r^2-a^2) = z * ((r-a)^2*((r+2*a)/(2*a^3*r))) by field_simp; ring, abs_mul, abs_of_nonneg (a := _ * _) (by positivity),
    show |z|/a^5 * (r^2-a^2)^2 = |z| * ((r-a)^2*((r+a)^2/a^5)) by ring]
  --> ⊢ |z| * ((r - a) ^ 2 * ((r + 2 * a) / (2 * a ^ 3 * r))) ≤ |z| * ((r - a) ^ 2 * ((r + a) ^ 2 / a ^ 5))
  gcongr _ * (_ * ?_)
  --> ⊢ (r + 2 * a) / (2 * a ^ 3 * r) ≤ (r + a) ^ 2 / a ^ 5
  rw [div_le_div_iff₀ (by positivity) (by positivity), ← sub_nonneg]
  --> ⊢ 0 ≤ (r + a) ^ 2 * (2 * a ^ 3 * r) - (r + 2 * a) * a ^ 5
  obtain ⟨d,d0,rfl⟩ := exists_nonneg_add_of_le l
  --> d : ℝ;  d0 : 0 ≤ d;  l : a ≤ a + d;  p : 0 < a + d
  --> ⊢ 0 ≤ (a + d + a) ^ 2 * (2 * a ^ 3 * (a + d)) - (a + d + 2 * a) * a ^ 5
  ring_nf; /-> ⊢ 0 ≤ a ^ 3 * d ^ 3 * 2 + a ^ 4 * d ^ 2 * 10 + a ^ 5 * d * 15 + a ^ 6 * 5 -/ positivity
lemma gr0 (r h) : gr r h 0 = 0 := by simp [gr]
lemma grp {r} (p : 0 < r) (h) {i} (n : i ≠ 0) : 0 < gr r h i := by simp [gr, n]; /-> ⊢ 0 < r * Real.exp (h * ↑i) -/ positivity
lemma grn {r} (p : 0 < r) (h i) : 0 ≤ gr r h i := by unfold gr; /-> ⊢ 0 ≤ if i = 0 then 0 else r * Real.exp (h * ↑i) -/ positivity
lemma grm {r h} (p : 0 < r) (q : 0 < h) (i) : gr r h i < gr r h (i+1) := by
  by_cases n : i = 0
  --> n : i = 0
  · rw [n, gr0]; /-> ⊢ 0 < gr r h (0 + 1) -/ exact grp p _ (by simp)
  --> n : ¬i = 0
  · simp [gr, n, p, q]
lemma cover (r h n) {x : ℝ} (p : 0 ≤ x) : ∃ i < n+1, gr r h i ≤ x ∧ (i ≠ n → x ≤ gr r h (i+1)) := by
  induction n with
  --> ⊢ ∃ i < 0 + 1, gr r h i ≤ x ∧ (i ≠ 0 → x ≤ gr r h (i + 1))
  | zero => exact ⟨0, by simpa [gr0]⟩
  | succ n ih =>
    --> ih : ∃ i < n + 1, gr r h i ≤ x ∧ (i ≠ n → x ≤ gr r h (i + 1))
    --> ⊢ ∃ i < n + 1 + 1, gr r h i ≤ x ∧ (i ≠ n + 1 → x ≤ gr r h (i + 1))
    obtain ⟨i,a,b,c⟩ := ih
    --> i : ℕ;  a : i < n + 1;  b : gr r h i ≤ x;  c : i ≠ n → x ≤ gr r h (i + 1)
    rcases le_total x (gr r h (n+1)) with k | k
    --> k : x ≤ gr r h (n + 1)
    · exact ⟨i, by omega, b, fun _ => by by_cases e : i = n; rwa [e]; /-> x✝ : i ≠ n + 1;  e : ¬i = n  ⊢ x ≤ gr r h (i + 1) -/ exact c e⟩
    --> k : gr r h (n + 1) ≤ x
    · exact ⟨n+1, by simpa⟩
lemma ons1 {ι} (s : Finset ι) (c b : ι → ℝ) (R : ι → Space) {a : ℝ} (p : 0 < a) (q : ∀ j ∈ s, 0 < b j) (x : Cf) :
    2 * ∑ i, ∑ j ∈ s, c j * ov (2*a) (b j) (‖x i-R j‖^2) - QF s (fun i j => ov (b i) (b j) (‖R i-R j‖^2)) c ≤ ov (2*a) (2*a) 0 * (∑ p ∈ off, Ga a ‖x p.1-x p.2‖ + 18) := by
  have p2 : 0 < 2*a := by linarith
  have A := HI.sum univ fun i => HI.sum univ fun j => ovi p2 p2 (x i) (x j)
  --> A : HI (fun x_1 => ∑ i, ∑ i_1, Ga (2 * a) ‖x_1 - x i‖ * Ga (2 * a) ‖x_1 - x i_1‖) (∑ i, ∑ i_1, ov (2 * a) (2 * a) (‖x i - x i_1‖ ^ 2))
  have B := HI.sum univ fun i => HI.sum' s fun j h => (ovi p2 (q j h) (x i) (R j)).mul (c j)
  --> B : HI (fun x_1 => ∑ i, ∑ i_1 ∈ s, c i_1 * (Ga (2 * a) ‖x_1 - x i‖ * Ga (b i_1) ‖x_1 - R i_1‖)) (∑ i, ∑ i_1 ∈ s, c i_1 * ov (2 * a) (b i_1) (‖x i - R i_1‖ ^ 2))
  have C := HI.sum' s fun i k => HI.sum' s fun j h => (ovi (q i k) (q j h) (R i) (R j)).mul (c i * c j)
  --> C : HI (fun x => ∑ i ∈ s, ∑ i_1 ∈ s, c i * c i_1 * (Ga (b i) ‖x - R i‖ * Ga (b i_1) ‖x - R i_1‖)) (∑ i ∈ s, ∑ i_1 ∈ s, c i * c i_1 * ov (b i) (b i_1) (‖R i - R i_1‖ ^ 2))
  have := ((B.mul 2).sub C).le A fun z => by
    --> z : Space
    --> ⊢ 2 * ∑ i, ∑ i_1 ∈ s, c i_1 * (Ga (2 * a) ‖z - x i‖ * Ga (b i_1) ‖z - R i_1‖) - ∑ i ∈ s, ∑ i_1 ∈ s, c i * c i_1 * (Ga (b i) ‖z - R i‖ * Ga (b i_1) ‖z - R i_1‖) ≤ ∑ i, ∑ i_1, Ga (2 * a) ‖z - x i‖ * Ga (2 * a) ‖z - x i_1‖
    simp only [mul_mul_mul_comm (c _) (c _)]; simp only [← sum_mul_sum]
    --> ⊢ … - (∑ i ∈ s, c i * Ga (b i) ‖z - R i‖) * ∑ i ∈ s, c i * Ga (b i) ‖z - R i‖ ≤ (∑ i, Ga (2 * a) ‖z - x i‖) * ∑ i, Ga (2 * a) ‖z - x i‖
    simp only [mul_left_comm (c _) (Ga (2*a) _), ← sum_mul_sum]
    --> ⊢ 2 * ((∑ i, Ga (2 * a) ‖z - x i‖) * ∑ j ∈ s, c j * Ga (b j) ‖z - R j‖) - (∑ j ∈ s, c j * Ga (b j) ‖z - R j‖) * ∑ j ∈ s, c j * Ga (b j) ‖z - R j‖ ≤ …
    linarith [sq_nonneg (∑ i, Ga (2*a) ‖z-x i‖ - ∑ j ∈ s, c j * Ga (b j) ‖z-R j‖)]
  --> this : 2 * ∑ i, ∑ i_1 ∈ s, c i_1 * ov (2 * a) (b i_1) (‖x i - R i_1‖ ^ 2) - ∑ i ∈ s, ∑ i_1 ∈ s, c i * c i_1 * ov (b i) (b i_1) (‖R i - R i_1‖ ^ 2) ≤ ∑ i, ∑ i_1, ov (2 * a) (2 * a) (‖x i - x i_1‖ ^ 2)
  refine le_trans (le_of_eq (by simp only [QF, mul_right_comm])) (this.trans_eq ?_)
  --> ⊢ ∑ i, ∑ i_1, ov (2 * a) (2 * a) (‖x i - x i_1‖ ^ 2) = …
  simp only [ov_eq, show 2*a*(2*a)/(2*a+2*a) = a by field_simp; ring, ← mul_sum, sum_off]; /-> ⊢ ov (2 * a) (2 * a) 0 * ∑ i, ∑ i_1, Ga a ‖x i - x i_1‖ = ov (2 * a) (2 * a) 0 * (∑ x_1, ∑ x_2, Ga a ‖x x_1 - x x_2‖ - ∑ x_1, Ga a ‖x x_1 - x x_1‖ + 18) -/ simp [Ga]
def EE (Z : ℕ → ℝ) (ψ : Cf → ℝ) := 1/2 * KK ψ + 1/2 * rep ψ - ∑ c ∈ range 3, Z c * att (Rc c) ψ
end
end
section
open MeasureTheory Finset Numerics
noncomputable section
namespace PA
variable (F : Facts)
def FL (t : ℕ) (r : ℝ) := ∑ k ∈ range (ln_A t), lc_A t k * Ga |la_A t k| r
lemma FLb (t) : BC (FL t) := BC.sum fun _ => (BC.const _).mul (Gab (abs_nonneg _))
@[fun_prop] lemma FLc (t) : Continuous (FL t) := (FLb t).1
def WL (t : ℕ) (x : Space) := FL t ‖x - Rc (lcen_A t)‖
lemma WLb (t) : BC (WL t) := (FLb t).comp (by fun_prop)
lemma gap (e) : 0 < ga_A e := by unfold ga_A; split_ifs with h; /-> h : 0 < gx_A e  ⊢ 0 < gx_A e -/ exacts [h, one_pos]
def gp (e i j k : ℕ) := gk_A e • pr (ga_A e) (gb_A e 1) (gb_A e 2) i j k
lemma gb0 (e) : gb_A e 0 = 0 := by simp [gb_A]
scoped macro "memo" a:ident b:ident : tactic => `(tactic| (simp only [$a:ident, $b:ident]; split_ifs with h; simp only [h]; rfl))
lemma mom1e (s t e f i j k) : mom1_A s t e f i j k = mom0_A s t e f i j k := by
  simp only [mom1_A]; split_ifs; /-> h✝ : qh_A (mid1_A s t e f) = 0  ⊢ mom0_A s t e f i j k = mom0_A s t e f i j k -/ rfl
  --> h✝ : ¬qh_A (mid1_A s t e f) = 0
  --> ⊢ gk_A e * gk_A f * ∑ u ∈ range (ln_A s), ∑ v ∈ range (ln_A t), mt_A s t e f u v i j k (qo_A (mid1_A s t e f) + u * ln_A t + v) = mom0_A s t e f i j k
  unfold mom0_A; refine congrArg _ (sum_congr rfl fun u _ => sum_congr rfl fun v _ => ?_)
  --> u : ℕ;  x✝¹ : u ∈ range (ln_A s);  v : ℕ;  x✝ : v ∈ range (ln_A t)
  --> ⊢ … = wk_A s u * wk_A t v * m3 (wa_A s u + wa_A t v + (ga_A e + ga_A f)) (wy_A s u + wy_A t v + (gb_A e 1 + gb_A f 1)) (wz_A s u + wz_A t v + (gb_A e 2 + gb_A f 2)) i j k
  unfold mt_A; split_ifs with h
  --> ⊢ HX_A (i / 2) … * HY_A j (qo_A (mid1_A s t e f) + u * ln_A t + v) * HZ_A k (qo_A (mid1_A s t e f) + u * ln_A t + v) = …
  · simp only [HX_A, HY_A, HZ_A, yw_A, ys_A, ya_A, yb_A, yc_A, h, if_true, m3, hm0, mul_one, mul_assoc]
  --> ⊢ … = wk_A s u * wk_A t v * m3 (wa_A s u + wa_A t v + (ga_A e + ga_A f)) (wy_A s u + wy_A t v + (gb_A e 1 + gb_A f 1)) (wz_A s u + wz_A t v + (gb_A e 2 + gb_A f 2)) i j k
  · rfl
lemma moi (s t e f i j k i' j' k') : HI (fun x => WL s x * WL t x * (gp e i j k x * gp f i' j' k' x)) (mom_A s t e f (i+i') (j+j') (k+k')) := by
  have p (s t u v e f) : 0 < wa_A s u + wa_A t v + (ga_A e + ga_A f) := by have := gap e; have := gap f; unfold wa_A; /-> this✝ : 0 < ga_A e;  this : 0 < ga_A f  ⊢ 0 < |la_A s u| + |la_A t v| + (ga_A e + ga_A f) -/ positivity
  have a (s t e f n) : mo_A s t e f n = moD_A s t e f n := by memo mo_A moT_A
  have b (s t e f i j k) : mom0_A (min s t) (max s t) (min e f) (max e f) i j k = mom0_A s t e f i j k := by
    have x (e f) : mom0_A t s e f i j k = mom0_A s t e f i j k := by unfold mom0_A; rw [sum_comm]; congr 1; sc; ring_nf
    have y : mom0_A s t f e i j k = mom0_A s t e f i j k := by simp only [mom0_A, mul_comm (gk_A f), add_comm (ga_A f), add_comm (gb_A f _)]
    rcases le_total s t with h | h <;> rcases le_total e f with k | k <;> simp [h,k,x,y]
  have c (i j k) : mom_A s t e f i j k = mom0_A s t e f i j k := by
    simp only [mom_A]; split_ifs with h g
    --> h : i % 2 = 1  ⊢ 0 = mom0_A s t e f i j k
    · simp [mom0_A, m3e (p ..), Moo (p ..) h]
    --> h : ¬i % 2 = 1;  g : mx (rk i j k) 0 = i ∧ mx (rk i j k) 1 = j ∧ mx (rk i j k) 2 = k
    --> ⊢ mo_A (min s t) (max s t) (min e f) (max e f) (rk i j k) = mom0_A s t e f i j k
    · simp only [a, moD_A, mom1e, g, b]
    --> h : ¬i % 2 = 1;  g : ¬(mx (rk i j k) 0 = i ∧ mx (rk i j k) 1 = j ∧ mx (rk i j k) 2 = k)
    --> ⊢ mom0_A s t e f i j k = mom0_A s t e f i j k
    · rfl
  rw [c]
  --> ⊢ HI (fun x => WL s x * WL t x * (gp e i j k x * gp f i' j' k' x)) (mom0_A s t e f (i + i') (j + j') (k + k'))
  refine ((HI.sum _ fun u => HI.sum _ fun v => (pri (p s t u v e f) ..).mul _).mul _).cg (fun x => ?_) rfl
  --> x : Space
  --> ⊢ … = gk_A e * gk_A f * ∑ i_1 ∈ range (ln_A s), ∑ i_2 ∈ range (ln_A t), wk_A s i_1 * wk_A t i_2 * pr (wa_A s i_1 + wa_A t i_2 + (ga_A e + ga_A f)) (wy_A s i_1 + wy_A t i_2 + (gb_A e 1 + gb_A f 1)) (wz_A s i_1 + wz_A t i_2 + (gb_A e 2 + gb_A f 2)) (i + i') (j + j') (k + k') x
  simp only [WL, FL, Gap, sum_mul_sum]; simp only [sum_mul, mul_sum]
  rw [show i+i' = 0+0+(i+i') by simp, show j+j' = 0+0+(j+j') by simp, show k+k' = 0+0+(k+k') by simp]
  sc; rw [prm, prm, prm]; simp only [gp, wk_A, wy_A, wz_A, wa_A, Pi.smul_apply, smul_eq_mul]; /-> x✝² : x✝³ ∈ range (ln_A s);  x✝ : x✝¹ ∈ range (ln_A t)  ⊢ (long) -/ ring
def el (u j : ℕ) : Space → ℝ := ∑ t ∈ range (tn_A u j), tc_A u j t • gp (eg_A j) (tp_A u j t 0) (tp_A u j t 1) (tp_A u j t 2)
lemma el0 (j) : el 0 j = ∑ t ∈ range (pn (ep_A j)), (pco (ep_A j) t * gk_A (eg_A j)) • pr (ga_A (eg_A j)) (gb_A (eg_A j) 1) (gb_A (eg_A j) 2) (px (ep_A j) t 0) (px (ep_A j) t 1) (px (ep_A j) t 2) :=
  sum_congr (by simp [tn_A]) fun t h => by simp [tc_A, tp_A, tn_A, (mem_range.1 h).not_ge, gp, smul_smul]
lemma elT (j) : IsT (el 0 j) (el 1 j) := by
  have := IsT.lc (range (pn (ep_A j))) (fun t => pco (ep_A j) t * gk_A (eg_A j)) fun t => prT (gap (eg_A j)) (gb_A (eg_A j)) (gb0 _) (px (ep_A j) t)
  rw [← el0] at this; convert this using 1
  rw [el, tn_A, if_neg (by simp), sum_blk (·*15) (fun _ => 15) _ rfl (by intros; /-> a✝ : e✝ < pn (ep_A j)  ⊢ (e✝ + 1) * 15 = e✝ * 15 + 15 -/ ring)]
  refine sum_congr rfl fun t a => ?_
  --> t : ℕ;  a : t ∈ range (pn (ep_A j))  ⊢ (long)
  rw [smul_sum]; refine sum_congr rfl fun u b => ?_
  --> u : ℕ;  b : u ∈ range 15  ⊢ (long)
  rw [mem_range] at a b
  --> a : t < pn (ep_A j);  b : u < 15  ⊢ (long)
  simp only [tc_A, tp_A, tn_A, one_ne_zero, if_false, show ¬ pn (ep_A j)*15 ≤ t*15+u by omega, show (t*15+u)/15 = t by omega, show (t*15+u)%15 = u by omega, gp, smul_smul]
  congr 1; /-> ⊢ -pco (ep_A j) t / 2 * lap (ga_A (eg_A j)) (gb_A (eg_A j) (u / 5)) (px (ep_A j) t (u / 5)) (u % 5) * gk_A (eg_A j) = pco (ep_A j) t * gk_A (eg_A j) * (-lap (ga_A (eg_A j)) (gb_A (eg_A j) (u / 5)) (px (ep_A j) t (u / 5)) (u % 5) / 2) -/ ring
lemma rawi0 (u s j v t k) : HI (fun x => WL s x * el u j x * (WL t x * el v k x)) (raw0_A u s j v t k) := by
  have z (u j a) (x : ℝ) : (if tz_A u j a = 0 then 0 else tc_A u j a * x) = tc_A u j a * x := by by_cases h : tc_A u j a = 0 <;> simp [tz_A, h]
  simp only [raw0_A, z]
  --> ⊢ HI … (∑ x ∈ range (tn_A u j), tc_A u j x * ∑ x_1 ∈ range (tn_A v k), tc_A v k x_1 * mom_A s t (eg_A j) (eg_A k) (tp_A u j x 0 + tp_A v k x_1 0) (tp_A u j x 1 + tp_A v k x_1 1) (tp_A u j x 2 + tp_A v k x_1 2))
  refine (HI.sum _ fun a => (HI.sum _ fun b => (moi ..).mul _).mul _).cg (fun x => ?_) rfl
  --> x : Space
  --> ⊢ … = ∑ i ∈ range (tn_A u j), tc_A u j i * ∑ i_1 ∈ range (tn_A v k), tc_A v k i_1 * (WL s x * WL t x * (gp (eg_A j) (tp_A u j i 0) (tp_A u j i 1) (tp_A u j i 2) x * gp (eg_A k) (tp_A v k i_1 0) (tp_A v k i_1 1) (tp_A v k i_1 2) x))
  rw [mul_mul_mul_comm]; simp only [el, Finset.sum_apply, Pi.smul_apply, smul_eq_mul, sum_mul_sum]; simp only [mul_sum]; sc; ring
lemma rawi (u s j v t k) : HI (fun x => WL s x * el u j x * (WL t x * el v k x)) (raw_A u s j v t k) := by
  have sy (u s j v t k) : raw0_A u s j v t k = raw0_A v t k u s j := (rawi0 u s j v t k).2.symm.trans ((rawi0 v t k u s j).eq fun _ => mul_comm ..)
  have e (u s j v t k) : raw1_A u s j v t k = raw0_A u s j v t k := by
    unfold raw1_A; split_ifs with a b c
    --> a : j < t0_A ∨ k < t0_A ∨ u ≠ 1 ∨ s ≠ 3  ⊢ raw0_A u s j v t k = raw0_A u s j v t k
    · rfl
    --> a : ¬(j < t0_A ∨ k < t0_A ∨ u ≠ 1 ∨ s ≠ 3);  b : v = 1 ∧ t = 3
    --> ⊢ RT_A (max j k) (min j k) = raw0_A u s j v t k
    · obtain ⟨rfl,rfl,rfl,rfl⟩ : u = 1 ∧ s = 3 ∧ v = 1 ∧ t = 3 := by omega
      --> ⊢ RT_A (max j k) (min j k) = raw0_A 1 3 j 1 3 k
      rw [RT_A, if_pos (by omega)]; rcases le_total j k with h | h
      --> h : j ≤ k  ⊢ raw0_A 1 3 (max j k) 1 3 (min j k) = raw0_A 1 3 j 1 3 k
      · rw [max_eq_right h, min_eq_left h, sy]
      --> h : k ≤ j  ⊢ raw0_A 1 3 (max j k) 1 3 (min j k) = raw0_A 1 3 j 1 3 k
      · rw [max_eq_left h, min_eq_right h]
    --> a : ¬(j < t0_A ∨ k < t0_A ∨ u ≠ 1 ∨ s ≠ 3);  b : ¬(v = 1 ∧ t = 3);  c : v = 0 ∧ t < 4
    --> ⊢ RW_A j k t = raw0_A u s j v t k
    · obtain ⟨rfl,rfl,rfl⟩ : u = 1 ∧ s = 3 ∧ v = 0 := by omega
      --> ⊢ RW_A j k t = raw0_A 1 3 j 0 t k
      rw [RW_A, if_pos (by omega)]
    --> a : ¬(j < t0_A ∨ k < t0_A ∨ u ≠ 1 ∨ s ≠ 3);  b : ¬(v = 1 ∧ t = 3);  c : ¬(v = 0 ∧ t < 4)
    --> ⊢ raw0_A u s j v t k = raw0_A u s j v t k
    · rfl
  rw [raw_A, e, e, sy v, ite_self]; /-> ⊢ HI (fun x => WL s x * el u j x * (WL t x * el v k x)) (raw0_A u s j v t k) -/ exact rawi0 ..
def VO (o : ℕ) (x : Space) := ∑ s ∈ range (no_A o), WL (so_A o+s) x
lemma VOb (o) : BC (VO o) := BC.sum fun _ => WLb _
def oe (o j : ℕ) := opr (al_A o) (VO o) (el 0 j) (el 1 j)
lemma oeq (o j) : Sq (oe o j) := oprq (VOb o) (elT j)
lemma zm (a x : ℝ) : (if a = 0 then 0 else a * x) = a * x := by split_ifs with h <;> simp [h]
def ors (i : ℕ) : Space → ℝ := ∑ e ∈ range (nb_A 6), RR_A 6 i e • el 0 e
def fP (p : ℕ) : Space → ℝ := ∑ e ∈ range (nb_A (hl (an_A p))), RR_A (hl (an_A p)) (ra_A p) e • hg (an_A p) (ex_A (hl (an_A p)) e)
lemma exp' (l e) : 0 < ex_A l e := gap _
lemma fPG (p) : fP p ∈ Good := mem_lc fun _ => hgG (exp' ..) _
include F
lemma lan {t k} (h : t < 17) (a : k ∈ range (ln_A t)) : 0 ≤ la_A t k := (F.2.2.2.2.2.2.2.2.2.2.2.2.2.2.2.2.2.2.2.2.2.2.1).1 t h k (mem_range.1 a)
lemma FLe {t} (h : t < 17) (r) : FL t r = ∑ k ∈ range (ln_A t), lc_A t k * Ga (la_A t k) r := sum_congr rfl fun k a => by rw [abs_of_nonneg (lan F h a)]
lemma FL16 (r) : FL 16 r = 0 := by simp [FL, (F.2.2.2.2.2.2.2.2.2.2.2.2.2.2.2.2.2.2.2.2.2.2.1).2.1]
lemma WL3 (x) : WL 3 x = 1 := by simp [WL, FL, (F.2.2.2.2.2.2.2.2.2.2.2.2.2.2.2.2.2.2.2.2.2.2.1).2.2, Ga]
lemma oge (o j p k) : og_A o j p k = ip (oe o j) (oe p k) := by
  have a : og_A o j p k = ogD_A o j p k := by memo og_A ogT_A
  have b (u s) : HI (fun x => WL s x * el u j x * oe p k x) (oh_A u s j p k) := by
    rw [oh_A, zm]
    --> ⊢ HI … (al_A p * raw_A u s j 1 3 k + ∑ t ∈ range (no_A p), raw_A u s j 0 (so_A p + t) k)
    exact (((rawi ..).mul _).add (HI.sum _ fun t => rawi ..)).cg (fun x => by simp [oe, opr, VO, WL3 F, ← mul_sum, ← sum_mul]; ring) rfl
  rw [a, ogD_A, zm]
  --> ⊢ al_A o * oh_A 1 3 j p k + ∑ s ∈ range (no_A o), oh_A 0 (so_A o + s) j p k = ip (oe o j) (oe p k)
  exact ((((b ..).mul _).add (HI.sum _ fun t => b ..)).eq fun x => by generalize oe p k = g; simp [oe, opr, VO, WL3 F, ← sum_mul]; ring).symm
lemma op4 (f t) : opr (al_A 4) (VO 4) f t = f := by simp [opr, VO, (F.2.2.2.2.2.2.2.2.2.2.2.2.2.2.2.2.2.2.2.2.2.2.2.1).2, WL3 F]
lemma oe4 (j) : oe 4 j = el 0 j := op4 F ..
lemma RRo {t i j} (h : t < 7) (a : i < nr_A t) (b : j < nr_A t) : BF (range (nb_A t)) (S0_A t) (RR_A t i) (RR_A t j) = dl i j := by
  have s (e f) : S0_A t e f = S0_A t f e := by simp only [S0_A, oge F, ip_comm, add_comm]
  exact (BF_comp _ _ _ _ _ _).trans (gschmidt (G := GM_A t) (fun _ _ => BF_comm s _ _) (GS_A · t) (fun k i => by
    --> a : i✝ < nr_A t;  k : ℕ
    --> ⊢ GS_A (k + 1) t i = if i < k + 1 then GS_A k t i else fun j => GS_A k t i j - BF (range (nr_A t)) (GM_A t) (GS_A k t i) (GS_A k t k) / BF (range (nr_A t)) (GM_A t) (GS_A k t k) (GS_A k t k) * GS_A k t k j
    ext j; rw [GS_A]; simp only [Nat.add_one_ne_zero, if_false, Nat.add_sub_cancel]; split_ifs <;> rfl) ((F.2.2.2.2.2.2.2.2.2.2.2.2.2.2.2.2.2.2.2.2.2.2.2.2.2.2.2.2.2.2.2.1) t h) a b)
lemma fPo : ∀ p < M_A, ∀ q < M_A, ip (fP p) (fP q) = dl p q := fun p a q b => by
  --> ⊢ ip (fP p) (fP q) = dl p q
  obtain ⟨x,y,z⟩ := (F.2.2.2.2.2.2.2.2.2.2.2.2.2.2.2.2.2.2.2.2.2.2.2.2.2.2.2.2.2.2.2.2.1) p a
  --> x : an_A p < 36;  y : ra_A p < nr_A (hl (an_A p))
  --> z : ∀ q < M_A, p = q ∨ an_A p ≠ an_A q ∨ ra_A p ≠ ra_A q
  obtain ⟨u,v,-⟩ := (F.2.2.2.2.2.2.2.2.2.2.2.2.2.2.2.2.2.2.2.2.2.2.2.2.2.2.2.2.2.2.2.2.1) q b
  --> u : an_A q < 36;  v : ra_A q < nr_A (hl (an_A q))
  rw [fP, fP, ip_bf (fun _ => (hgG (exp' ..) _).2.1) (fun _ => (hgG (exp' ..) _).2.1)]; simp only [hgo F x u (exp' ..) (exp' ..)]
  --> ⊢ ∑ x ∈ range (nb_A (hl (an_A p))), ∑ x_1 ∈ range (nb_A (hl (an_A q))), RR_A (hl (an_A p)) (ra_A p) x * (dl (an_A p) (an_A q) * (√Real.pi ^ 3 * (1 / √(ex_A (hl (an_A p)) x + ex_A (hl (an_A q)) x_1)) ^ (hl (an_A p) + hl (an_A q) + 3))) * RR_A (hl (an_A q)) (ra_A q) x_1 = dl p q
  by_cases e : an_A p = an_A q
  --> e : an_A p = an_A q
  · rw [← e] at v ⊢
    --> v : ra_A q < nr_A (hl (an_A p))
    --> ⊢ ∑ x ∈ range (nb_A (hl (an_A p))), ∑ x_1 ∈ range (nb_A (hl (an_A p))), RR_A (hl (an_A p)) (ra_A p) x * (dl (an_A p) (an_A p) * (√Real.pi ^ 3 * (1 / √(ex_A (hl (an_A p)) x + ex_A (hl (an_A p)) x_1)) ^ (hl (an_A p) + hl (an_A p) + 3))) * RR_A (hl (an_A p)) (ra_A q) x_1 = dl p q
    have l := (F.1 _ x).1
    --> l : hl (an_A p) < 6
    have : dl p q = dl (ra_A p) (ra_A q) := if_congr ⟨congrArg _, by have := z q b; omega⟩ rfl rfl
    rw [this, ← RRo F (by omega) y v]; /-> ⊢ … = BF (range (nb_A (hl (an_A p)))) (S0_A (hl (an_A p))) (RR_A (hl (an_A p)) (ra_A p)) (RR_A (hl (an_A p)) (ra_A q)) -/ simp [BF, S0_A, l.ne, dl]
  --> e : ¬an_A p = an_A q
  · simp [dl, e, mt (congrArg an_A) e]
lemma lowe {z e r h x : ℝ} {t u v n i} (a : t < 17) (b : u < 17) (c : v < 17) (p : 0 < r) (e0 : 0 ≤ e) (e1 : 0 ≤ e + min z 0 * gr r h 1) (n0 : n ≠ 0)
    (x0 : 0 < x ∨ z = 0 ∧ e = 0) (l : gr r h i ≤ x) (m : i ≠ n → x ≤ gr r h (i+1)) : low_A z e t u v r h n i ≤ z/x + e/x^2 + FL t x - FL u x + FL v x := by
  have xn := (grn p h i).trans l
  --> xn : 0 ≤ x
  unfold low_A; split_ifs with i0 i1
  --> i0 : i = 0  ⊢ head_A z e t u v (gr r h 1) ≤ z / x + e / x ^ 2 + FL t x - FL u x + FL v x
  · subst i0
    --> l : gr r h 0 ≤ x;  m : 0 ≠ n → x ≤ gr r h (0 + 1)
    have m := m n0.symm
    --> m : x ≤ gr r h (0 + 1)
    have g := grp p h (i := 1) (by simp)
    --> g : 0 < gr r h 1
    generalize gr r h 1 = y at *
    --> y : ℝ;  e1 : 0 ≤ e + min z 0 * y;  m✝ : 0 ≠ n → x ≤ y;  m : x ≤ y;  g : 0 < y
    --> ⊢ head_A z e t u v y ≤ z / x + e / x ^ 2 + FL t x - FL u x + FL v x
    have k {t} (a : t < 17) (g) : hd_A t g (y^2) ≤ g * FL t x := by
      rw [FLe F a, mul_sum]; refine sum_le_sum fun k h => ?_
      --> l : gr r h✝ 0 ≤ x;  k : ℕ;  h : k ∈ range (ln_A t)
      --> ⊢ min (g * lc_A t k) (g * lc_A t k * Real.exp (-la_A t k * y ^ 2)) ≤ g * (lc_A t k * Ga (la_A t k) x)
      have := lan F a h
      --> this : 0 ≤ la_A t k
      have A : Ga (la_A t k) x ≤ 1 := by simp [Ga]; /-> ⊢ 0 ≤ la_A t k * x ^ 2 -/ positivity
      have B : Real.exp (-la_A t k * y^2) ≤ Ga (la_A t k) x := by simp only [Ga, neg_mul]; /-> ⊢ Real.exp (-(la_A t k * y ^ 2)) ≤ Real.exp (-(la_A t k * x ^ 2)) -/ gcongr
      rw [min_le_iff]; rcases le_total 0 (g * lc_A t k) with q | q
      --> q : 0 ≤ g * lc_A t k
      --> ⊢ g * lc_A t k ≤ g * (lc_A t k * Ga (la_A t k) x) ∨ g * lc_A t k * Real.exp (-la_A t k * y ^ 2) ≤ g * (lc_A t k * Ga (la_A t k) x)
      · right; /-> ⊢ g * lc_A t k * Real.exp (-la_A t k * y ^ 2) ≤ g * (lc_A t k * Ga (la_A t k) x) -/ nlinarith only [q,B]
      --> q : g * lc_A t k ≤ 0
      --> ⊢ g * lc_A t k ≤ g * (lc_A t k * Ga (la_A t k) x) ∨ g * lc_A t k * Real.exp (-la_A t k * y ^ 2) ≤ g * (lc_A t k * Ga (la_A t k) x)
      · left; /-> ⊢ g * lc_A t k ≤ g * (lc_A t k * Ga (la_A t k) x) -/ nlinarith only [q,A]
    have : z/y + e/y^2 ≤ z/x + e/x^2 := by
      rcases x0 with q | ⟨rfl,rfl⟩
      --> q : 0 < x
      · have : 0 ≤ e + z*y := by nlinarith only [e1, g, min_le_left z 0]
        have := sub_nonneg.2 m
        --> this : 0 ≤ y - x
        rw [← sub_nonneg]; /-> ⊢ 0 ≤ z / x + e / x ^ 2 - (z / y + e / y ^ 2) -/ exact (show 0 ≤ (y-x)*((e+z*y)*x+e*y)/(x*y)^2 by positivity).trans_eq (by field_simp; /-> ⊢ (y - x) * (x * (e + y * z) + y * e) = y ^ 2 * (x * z + e) - x ^ 2 * (y * z + e) -/ ring)
      --> e0 : 0 ≤ 0;  e1 : 0 ≤ 0 + min 0 0 * y  ⊢ 0 / y + 0 / y ^ 2 ≤ 0 / x + 0 / x ^ 2
      · simp
    unfold head_A; /-> ⊢ z / y + e / y ^ 2 + hd_A t 1 (y ^ 2) + hd_A u (-1) (y ^ 2) + hd_A v 1 (y ^ 2) ≤ … -/ linarith [k a 1, k b (-1), k c 1]
  --> i0 : ¬i = 0;  i1 : i = n  ⊢ tail_A z t u v (gr r h i) ≤ z / x + e / x ^ 2 + FL t x - FL u x + FL v x
  · have g := grp p h i0
    --> g : 0 < gr r h i
    generalize gr r h i = y at *
    --> y : ℝ;  l : y ≤ x;  g : 0 < y  ⊢ tail_A z t u v y ≤ z / x + e / x ^ 2 + FL t x - FL u x + FL v x
    have k {t} (a : t < 17) (g) : tl_A t g (y^2) ≤ g * FL t x := by
      rw [FLe F a, mul_sum]; refine sum_le_sum fun k h => ?_
      --> e1 : 0 ≤ e + min z 0 * gr r h✝ 1;  m : i ≠ n → x ≤ gr r h✝ (i + 1);  k : ℕ;  h : k ∈ range (ln_A t)
      --> ⊢ (if la_A t k = 0 then g * lc_A t k else min (g * lc_A t k) 0 * Real.exp (-la_A t k * y ^ 2)) ≤ g * (lc_A t k * Ga (la_A t k) x)
      have := lan F a h
      --> this : 0 ≤ la_A t k
      split_ifs with q
      --> q : la_A t k = 0  ⊢ g * lc_A t k ≤ g * (lc_A t k * Ga (la_A t k) x)
      · simp [q, Ga]
      --> q : ¬la_A t k = 0
      --> ⊢ min (g * lc_A t k) 0 * Real.exp (-la_A t k * y ^ 2) ≤ g * (lc_A t k * Ga (la_A t k) x)
      have B : Ga (la_A t k) x ≤ Real.exp (-la_A t k * y^2) := by simp only [Ga, neg_mul]; /-> ⊢ Real.exp (-(la_A t k * x ^ 2)) ≤ Real.exp (-(la_A t k * y ^ 2)) -/ gcongr
      rw [← mul_assoc]
      --> ⊢ min (g * lc_A t k) 0 * Real.exp (-la_A t k * y ^ 2) ≤ g * lc_A t k * Ga (la_A t k) x
      exact (mul_le_mul_of_nonpos_left B (min_le_right _ _)).trans (mul_le_mul_of_nonneg_right (min_le_left _ _) (Real.exp_pos _).le)
    have : min z 0/y ≤ z/x := by rw [div_le_div_iff₀ g (g.trans_le l)]; /-> ⊢ min z 0 * x ≤ z * y -/ nlinarith only [min_le_left z 0, min_le_right z 0, g, l]
    unfold tail_A; /-> ⊢ min z 0 / y + tl_A t 1 (y ^ 2) + tl_A u (-1) (y ^ 2) + tl_A v 1 (y ^ 2) ≤ … -/ linarith [k a 1, k b (-1), k c 1, show 0 ≤ e/x^2 by positivity]
  --> i0 : ¬i = 0;  i1 : ¬i = n
  --> ⊢ mid_A z e t u v (gr r h i) (gr r h (i + 1)) ≤ z / x + e / x ^ 2 + FL t x - FL u x + FL v x
  · have g := grp p h i0
    --> g : 0 < gr r h i
    have m := m i1
    --> m : x ≤ gr r h (i + 1)
    generalize gr r h i = y at *; generalize gr r h (i+1) = w at *
    --> y : ℝ;  l : y ≤ x;  g : 0 < y;  w : ℝ;  m✝ : i ≠ n → x ≤ w;  m : x ≤ w
    --> ⊢ mid_A z e t u v y w ≤ z / x + e / x ^ 2 + FL t x - FL u x + FL v x
    have s : y^2 ≤ x^2 := by gcongr
    have k {t} (a : t < 17) : |FL t x - v0_A t (y^2) - v1_A t (y^2) * (x^2-y^2)| ≤ v2_A t (y^2) * (x^2-y^2)^2 := by
      simp only [FLe F a, v0_A, v1_A, v2_A, sum_mul, ← sum_sub_distrib]
      --> ⊢ |∑ x_1 ∈ range (ln_A t), (lc_A t x_1 * Ga (la_A t x_1) x - lc_A t x_1 * Real.exp (-la_A t x_1 * y ^ 2) - -la_A t x_1 * lc_A t x_1 * Real.exp (-la_A t x_1 * y ^ 2) * (x ^ 2 - y ^ 2))| ≤ ∑ i ∈ range (ln_A t), la_A t i ^ 2 * |lc_A t i| * Real.exp (-la_A t i * y ^ 2) * (x ^ 2 - y ^ 2) ^ 2
      exact (abs_sum_le_sum_abs _ _).trans (sum_le_sum fun k h => ap_exp _ (lan F a h) s)
    have s := sub_nonneg.2 s
    --> s : 0 ≤ x ^ 2 - y ^ 2
    have xp := g.trans_le l
    --> xp : 0 < x
    have A : e/w^2 ≤ e/x^2 := by gcongr
    have B (d : ℝ) : -d * (x^2-y^2) ≤ |d| * (w^2-y^2) := by gcongr; /-> ⊢ -d ≤ |d| -/ exact neg_le_abs _
    have C : (|z|/y^5 + v2_A t (y^2) + v2_A u (y^2) + v2_A v (y^2)) * (x^2-y^2)^2 ≤ (|z|/y^5 + v2_A t (y^2) + v2_A u (y^2) + v2_A v (y^2)) * (w^2-y^2)^2 :=
      mul_le_mul_of_nonneg_left (by gcongr) (by unfold v2_A; /-> ⊢ 0 ≤ |z| / y ^ 5 + ∑ k ∈ range (ln_A t), la_A t k ^ 2 * |lc_A t k| * Real.exp (-la_A t k * y ^ 2) + ∑ k ∈ range (ln_A u), la_A u k ^ 2 * |lc_A u k| * Real.exp (-la_A u k * y ^ 2) + ∑ k ∈ range (ln_A v), la_A v k ^ 2 * |lc_A v k| * Real.exp (-la_A v k * y ^ 2) -/ positivity)
    unfold mid_A
    --> ⊢ e / w ^ 2 + (z / y + v0_A t (y ^ 2) - v0_A u (y ^ 2) + v0_A v (y ^ 2)) - |-z / (2 * y ^ 3) + v1_A t (y ^ 2) - v1_A u (y ^ 2) + v1_A v (y ^ 2)| * (w ^ 2 - y ^ 2) - (|z| / y ^ 5 + v2_A t (y ^ 2) + v2_A u (y ^ 2) + v2_A v (y ^ 2)) * (w ^ 2 - y ^ 2) ^ 2 ≤ …
    linear_combination A + C + B (-z/(2*y^3) + v1_A t (y^2) - v1_A u (y^2) + v1_A v (y^2)) + (abs_le.1 (k a)).1 + (abs_le.1 (k b)).2 + (abs_le.1 (k c)).1 + (abs_le.1 (ap_inv z g l)).1
lemma chk {z e k : ℝ} {t u v} (H : 0 ≤ e ∧ 0 ≤ e + min z 0 * gr 0.000000005 0.0004 1 ∧ ∀ i < 72001, 0 ≤ k + low_A z e t u v 0.000000005 0.0004 72000 i)
    (a : t < 17) (b : u < 17) (c : v < 17) (x) (p : 0 < x) : FL u x - FL t x - FL v x - k ≤ z/x + e/x^2 := by
  obtain ⟨i,h,l,m⟩ := cover 0.000000005 0.0004 72000 p.le
  --> i : ℕ;  h : i < 72000 + 1;  l : gr 5e-9 4e-4 i ≤ x;  m : i ≠ 72000 → x ≤ gr 5e-9 4e-4 (i + 1)
  linarith [H.2.2 i h, lowe F a b c (by norm_num) H.1 H.2.1 (by simp) (.inl p) l m]
lemma low0 {r h x : ℝ} {t n i} (a : t < 17) (p : 0 < r) (n0 : n ≠ 0) (l : gr r h i ≤ x) (m : i ≠ n → x ≤ gr r h (i+1)) : low_A 0 0 t 16 16 r h n i ≤ FL t x := by
  simpa using lowe F (z := 0) (e := 0) (u := 16) (v := 16) a (by simp) (by simp) p le_rfl (by simp) n0 (by simp) l m
lemma pch {x} (p : 0 ≤ x) : 0 < FL 14 x ∧ (0 < x → 1/FL 14 x + FL 13 x - cu_A ≤ 1/x) := by
  obtain ⟨i,h,l,m⟩ := cover 0.00001 0.00002 1000000 p
  --> i : ℕ;  h : i < 1000000 + 1;  l : gr 1e-5 2e-5 i ≤ x;  m : i ≠ 1000000 → x ≤ gr 1e-5 2e-5 (i + 1)
  obtain ⟨a,b⟩ := lt_min_iff.1 ((F.2.2.2.2.2.2.2.2.2.2.2.2.2.2.2.2.2.2.2.2.2.2.2.2.2.2.2.2.1) i h)
  --> a : 0 < low_A 0 0 14 16 16 1e-5 2e-5 1000000 i
  --> b : 0 < low_A 0 0 14 16 16 1e-5 2e-5 1000000 i * (cu_A + low_A 1 0 16 13 16 1e-5 2e-5 1000000 i) - 1
  have c := low0 F (t := 14) (by simp) (by norm_num) (by simp) l m
  --> c : low_A 0 0 14 16 16 1e-5 2e-5 1000000 i ≤ FL 14 x
  refine ⟨a.trans_le c, fun p => ?_⟩
  --> p : 0 < x  ⊢ 1 / FL 14 x + FL 13 x - cu_A ≤ 1 / x
  have d := lowe F (z := 1) (e := 0) (t := 16) (u := 13) (v := 16) (by simp) (by simp) (by simp) (by norm_num) le_rfl (by simp) (by simp) (.inl p) l m
  --> d : low_A 1 0 16 13 16 1e-5 2e-5 1000000 i ≤ 1 / x + 0 / x ^ 2 + FL 16 x - FL 13 x + FL 16 x
  rw [sub_pos, ← div_lt_iff₀' a] at b
  --> b : 1 / low_A 0 0 14 16 16 1e-5 2e-5 1000000 i < cu_A + low_A 1 0 16 13 16 1e-5 2e-5 1000000 i
  rw [FL16 F, zero_div] at d
  --> d : low_A 1 0 16 13 16 1e-5 2e-5 1000000 i ≤ 1 / x + 0 + 0 - FL 13 x + 0
  linarith [one_div_le_one_div_of_le a c]
lemma stu {c} (h : c < 3) : Sturm (fun r => 2/al_A c * FL c r) (n0_A c) := by
  obtain ⟨p,a,b,d,e⟩ := (F.2.2.2.2.2.2.2.2.2.2.2.2.2.2.2.2.2.2.2.2.2.2.2.2.2.2.2.2.2.1) c h
  --> p : 0 < al_A c;  a : 0 ≤ wl_A c 15000;  b : ∑ l ∈ range (sL_A c), (2 * l + 1) * sn_A c l ≤ n0_A c
  --> d : ∀ i < 15000, 0 ≤ ↑(sL_A c) * (↑(sL_A c) + 1) + wm_A c i
  --> e : ∀ l < sL_A c, sq_A c l 0 = 0 ∧ sq_A c l 15000 ≤ 0 ∧ ∀ i < 15000, 0 ≤ ric_A (rr_A i) (rr_A (i + 1)) (sp_A c l i) (sq_A c l (i + 1)) + ↑l * (↑l + 1) + wm_A c i ∧ (sq_A c l i ≤ sp_A c l i ∨ sj_A c l i < sn_A c l ∧ sd_A c l (sj_A c l i) = i)
  have r0 (i) : 0 ≤ rr_A i := grn (by norm_num) _ _
  have w {i x} (l : rr_A i ≤ x) (m : i ≠ 15000 → x ≤ rr_A (i+1)) : wl_A c i ≤ 2/al_A c * FL c x :=
    mul_le_mul_of_nonneg_left (low0 F (by omega) (by norm_num) (by simp) l m) (by positivity)
  have m {i x} (l : rr_A i ≤ x) (m : x ≤ rr_A (i+1)) : wm_A c i ≤ x^2 * (2/al_A c * FL c x) := by
    refine le_trans ?_ (mul_le_mul_of_nonneg_left (w l fun _ => m) (sq_nonneg _))
    --> ⊢ wm_A c i ≤ x ^ 2 * wl_A c i
    have := r0 i; have := this.trans l
    --> this✝ : 0 ≤ rr_A i;  this : 0 ≤ x
    rw [wm_A, min_le_iff]; rcases le_total 0 (wl_A c i) with q | q
    --> q : 0 ≤ wl_A c i
    --> ⊢ rr_A i ^ 2 * wl_A c i ≤ x ^ 2 * wl_A c i ∨ rr_A (i + 1) ^ 2 * wl_A c i ≤ x ^ 2 * wl_A c i
    · left; /-> ⊢ rr_A i ^ 2 * wl_A c i ≤ x ^ 2 * wl_A c i -/ gcongr
    --> q : wl_A c i ≤ 0
    --> ⊢ rr_A i ^ 2 * wl_A c i ≤ x ^ 2 * wl_A c i ∨ rr_A (i + 1) ^ 2 * wl_A c i ≤ x ^ 2 * wl_A c i
    · right; /-> ⊢ rr_A (i + 1) ^ 2 * wl_A c i ≤ x ^ 2 * wl_A c i -/ exact mul_le_mul_of_nonpos_right (by gcongr) q
  have t (x) (l : rr_A 15000 ≤ x) := a.trans (w l (by simp))
  --> t : ∀ (x : ℝ), rr_A 15000 ≤ x → 0 ≤ 2 / al_A c * FL c x
  refine ⟨sL_A c, 15000, rr_A, sp_A c, sq_A c, sn_A c, sd_A c, gr0 .., r0 _, fun l k => ⟨(e l k).1, (e l k).2.1, fun i j => ?_⟩, fun x p => ?_, t, b⟩
  --> l : ℕ;  k : l < sL_A c;  i : ℕ;  j : i < 15000
  --> ⊢ Cell (fun x => ↑l * (↑l + 1) + x ^ 2 * (fun r => 2 / al_A c * FL c r) x) (rr_A i) (rr_A (i + 1)) (sp_A c l i) (sq_A c l (i + 1)) ∧ (sq_A c l i ≤ sp_A c l i ∨ ∃ j < sn_A c l, sd_A c l j = i)
  · obtain ⟨x,y⟩ := (e l k).2.2 i j
    --> x : 0 ≤ ric_A (rr_A i) (rr_A (i + 1)) (sp_A c l i) (sq_A c l (i + 1)) + ↑l * (↑l + 1) + wm_A c i
    --> y : sq_A c l i ≤ sp_A c l i ∨ sj_A c l i < sn_A c l ∧ sd_A c l (sj_A c l i) = i
    exact ⟨⟨r0 _, grm (by norm_num) (by norm_num) _, fun r a b => by unfold ric_A at x; linarith [m a b]⟩, y.imp_right fun h => ⟨_,h⟩⟩
  --> x : ℝ;  p : 0 ≤ x  ⊢ 0 ≤ ↑(sL_A c) * (↑(sL_A c) + 1) + x ^ 2 * (fun r => 2 / al_A c * FL c r) x
  · obtain ⟨i,h,l,k⟩ := cover 0.0002 0.001 15000 p
    --> i : ℕ;  h : i < 15000 + 1;  l : gr 2e-4 1e-3 i ≤ x;  k : i ≠ 15000 → x ≤ gr 2e-4 1e-3 (i + 1)
    by_cases q : i = 15000
    --> q : i = 15000
    · subst q; /-> h : 15000 < 15000 + 1;  l : gr 2e-4 1e-3 15000 ≤ x;  k : 15000 ≠ 15000 → x ≤ gr 2e-4 1e-3 (15000 + 1) -/ exact add_nonneg (by positivity) (mul_nonneg (sq_nonneg _) (t x l))
    --> q : ¬i = 15000
    · linarith [d i (by omega), m l (k q)]
lemma onse (x : Cf) : 2 * ∑ c ∈ range 3, ∑ i, FL (10+c) ‖x i-Rc c‖ - ons_A ≤ ∑ p ∈ off, FL 13 ‖x p.1-x p.2‖ := by
  obtain ⟨a,b⟩ := (F.2.2.2.2.2.2.2.2.2.2.2.2.2.2.2.2.2.2.2.2.2.2.2.2.2.2.2.2.2.2.1)
  --> a : ∀ k < ln_A 13, 0 < la_A 13 k ∧ 0 < lc_A 13 k
  --> b : ∀ c < 3, ln_A (10 + c) = nh_A ∧ ∀ j < nh_A, hk_A j < ln_A 13 ∧ 0 < la_A (10 + c) j ∧ la_A (10 + c) j < 2 * la_A 13 (hk_A j)
  have o {k} (h : k < ln_A 13) : 0 < ov (2*la_A 13 k) (2*la_A 13 k) 0 := by have := (a k h).1; /-> this : 0 < la_A 13 k -/ exact ov_pos (by positivity) (by positivity) _
  have w {k} (h : k < ln_A 13) : 0 < wn_A k := div_pos (a k h).2 (o h)
  have hb {c j} (x : c < 3) (y : j < nh_A) : 0 < hb_A c j := by
    obtain ⟨_,p,q⟩ := (b c x).2 j y; /-> left✝ : hk_A j < ln_A 13;  p : 0 < la_A (10 + c) j;  q : la_A (10 + c) j < 2 * la_A 13 (hk_A j) -/ exact div_pos (mul_pos (p.trans q) p) (sub_pos.2 q)
  have H := sum_le_sum (s := range (ln_A 13)) fun k h => mul_le_mul_of_nonneg_left (ons1 (range 3 ×ˢ range nh_A) (fun j => kd (hk_A j.2) k * hc_A j.1 j.2) (fun j => hb_A j.1 j.2) (fun j => Rc j.1) (a k (mem_range.1 h)).1
    (fun j h => by simp only [mem_product, mem_range] at h; exact hb h.1 h.2) x) (w (mem_range.1 h)).le
  conv_rhs at H => rw [sum_congr rfl fun k h => by rw [← mul_assoc, wn_A, div_mul_cancel₀ _ (o (mem_range.1 h)).ne']]
  --> H : ∑ i ∈ range (ln_A 13), wn_A i * (2 * ∑ i_1, ∑ j ∈ range 3 ×ˢ range nh_A, kd (hk_A j.2) i * hc_A j.1 j.2 * ov (2 * la_A 13 i) (hb_A j.1 j.2) (‖x i_1 - Rc j.1‖ ^ 2) - QF (range 3 ×ˢ range nh_A) (fun i j => ov (hb_A i.1 i.2) (hb_A j.1 j.2) (‖Rc i.1 - Rc j.1‖ ^ 2)) fun j => kd (hk_A j.2) i * hc_A j.1 j.2) ≤ ∑ k ∈ range (ln_A 13), lc_A 13 k * (∑ p ∈ off, Ga (la_A 13 k) ‖x p.1 - x p.2‖ + 18)
  have e : ∑ c ∈ range 3, ∑ i, FL (10+c) ‖x i-Rc c‖ = ∑ k ∈ range (ln_A 13), wn_A k * ∑ i, ∑ c ∈ range 3, ∑ j ∈ range nh_A, kd (hk_A j) k * hc_A c j * ov (2*la_A 13 k) (hb_A c j) (‖x i-Rc c‖^2) := by
    simp only [mul_sum]; rw [sum3 (range (ln_A 13)), sum_comm]
    --> ⊢ ∑ y, ∑ x_1 ∈ range 3, FL (10 + x_1) ‖x y - Rc x_1‖ = ∑ b, ∑ c ∈ range 3, ∑ a ∈ range (ln_A 13), ∑ i ∈ range nh_A, wn_A a * (kd (hk_A i) a * hc_A c i * ov (2 * la_A 13 a) (hb_A c i) (‖x b - Rc c‖ ^ 2))
    refine sum_congr rfl fun i _ => sum_congr rfl fun c h => ?_
    --> i : Fin 18;  x✝ : i ∈ univ;  c : ℕ;  h : c ∈ range 3
    --> ⊢ FL (10 + c) ‖x i - Rc c‖ = ∑ a ∈ range (ln_A 13), ∑ i_1 ∈ range nh_A, wn_A a * (kd (hk_A i_1) a * hc_A c i_1 * ov (2 * la_A 13 a) (hb_A c i_1) (‖x i - Rc c‖ ^ 2))
    rw [mem_range] at h
    --> h : c < 3
    rw [sum_comm, FLe F (by omega), (b c h).1]; refine sum_congr rfl fun j g => ?_
    --> j : ℕ;  g : j ∈ range nh_A
    --> ⊢ lc_A (10 + c) j * Ga (la_A (10 + c) j) ‖x i - Rc c‖ = ∑ x_1 ∈ range (ln_A 13), wn_A x_1 * (kd (hk_A j) x_1 * hc_A c j * ov (2 * la_A 13 x_1) (hb_A c j) (‖x i - Rc c‖ ^ 2))
    rw [mem_range] at g
    --> g : j < nh_A
    obtain ⟨l,p,q⟩ := (b c h).2 j g
    --> l : hk_A j < ln_A 13;  p : 0 < la_A (10 + c) j;  q : la_A (10 + c) j < 2 * la_A 13 (hk_A j)
    have := w l; have := ov_pos (p.trans q) (hb h g) 0; have := sub_pos.2 q; have := (a _ l).1
    --> this✝² : 0 < wn_A (hk_A j);  this✝¹ : 0 < ov (2 * la_A 13 (hk_A j)) (hb_A c j) 0
    --> this✝ : 0 < 2 * la_A 13 (hk_A j) - la_A (10 + c) j;  this : 0 < la_A 13 (hk_A j)
    have e : 2*la_A 13 (hk_A j) * hb_A c j / (2*la_A 13 (hk_A j) + hb_A c j) = la_A (10+c) j := by
      rw [div_eq_iff (add_pos (p.trans q) (hb h g)).ne', hb_A]; field_simp; /-> ⊢ 2 * la_A 13 (hk_A j) = 2 * la_A 13 (hk_A j) - la_A (10 + c) j + la_A (10 + c) j -/ ring
    simp [kd, l, ov_eq, e, hc_A]; /-> ⊢ … = wn_A (hk_A j) * (lc_A (10 + c) j / (wn_A (hk_A j) * ov (2 * la_A 13 (hk_A j)) (hb_A c j) 0) * (ov (2 * la_A 13 (hk_A j)) (hb_A c j) 0 * Ga (la_A (10 + c) j) ‖x i - Rc c‖)) -/ field_simp
  rw [e]; simp only [FLe F (t := 13) (by simp)]; rw [sum_comm (s := off)]
  --> ⊢ 2 * ∑ k ∈ range (ln_A 13), wn_A k * ∑ i, ∑ c ∈ range 3, ∑ j ∈ range nh_A, kd (hk_A j) k * hc_A c j * ov (2 * la_A 13 k) (hb_A c j) (‖x i - Rc c‖ ^ 2) - ons_A ≤ ∑ y ∈ range (ln_A 13), ∑ x_1 ∈ off, lc_A 13 y * Ga (la_A 13 y) ‖x x_1.1 - x x_1.2‖
  simp only [ons_A, QF, sum_product, Rcd, mul_sub, mul_add, sum_sub_distrib, sum_add_distrib, mul_left_comm (wn_A _) 2, mul_comm _ (18:ℝ), ← mul_sum _ _ (2:ℝ), ← mul_sum _ _ (lc_A _ _)] at H ⊢
  --> ⊢ … - (∑ x ∈ range (ln_A 13), wn_A x * ∑ c ∈ range 3, ∑ j ∈ range nh_A, ∑ d ∈ range 3, ∑ i ∈ range nh_A, kd (hk_A j) x * hc_A c j * ov (hb_A c j) (hb_A d i) ((cy c - cy d) ^ 2 + (cz c - cz d) ^ 2) * (kd (hk_A i) x * hc_A d i) + ∑ x ∈ range (ln_A 13), 18 * lc_A 13 x) ≤ ∑ x_1 ∈ range (ln_A 13), lc_A 13 x_1 * ∑ i ∈ off, Ga (la_A 13 x_1) ‖x i.1 - x i.2‖
  linarith only [H]
lemma quade {e f g h} (a : e < hg_A) (b : f < hg_A) (c : g < hg_A) (d : h < hg_A) : quad_A e f g h =
    ∑ p ∈ range (hw_A e), ∑ q ∈ range (hw_A f), ∑ r ∈ range (hw_A g), ∑ s ∈ range (hw_A h),
    (2 * DM_A (hs_A e+p) (hs_A f+q) * DM_A (hs_A g+r) (hs_A h+s) - DM_A (hs_A e+p) (hs_A h+s) * DM_A (hs_A f+q) (hs_A g+r)) *
      eri (fun x y => FL 15 ‖x-y‖) (el 0 (hs_A e+p) * el 0 (hs_A f+q)) (el 0 (hs_A g+r) * el 0 (hs_A h+s)) := by
  obtain ⟨-,-,h1,h2,h3,-⟩ := (F.2.2.2.2.2.2.2.2.2.2.2.2.2.2.2.2.2.2.2.2.2.2.2.2.2.2.2.2.2.2.2.2.2.1)
  --> h1 : hs_A hg_A = nb_A 6
  --> h2 : ∀ e < hg_A, hs_A (e + 1) = hs_A e + hw_A e ∧ ∀ a < hw_A e, eg_A (hs_A e + a) = e
  --> h3 : ∀ a < nb_A 6, pn (ep_A a) = 1 ∧ pco (ep_A a) 0 = 1
  have E {e p} (a : e < hg_A) (b : p ∈ range (hw_A e)) : el 0 (hs_A e+p) = gp e (hp_A (hs_A e+p) 0) (hp_A (hs_A e+p) 1) (hp_A (hs_A e+p) 2) := by
    rw [mem_range] at b
    --> b : p < hw_A e
    have : ∀ n ≤ hg_A, e < n → hs_A e+p < hs_A n := by
      intro n; induction n with
      --> ⊢ 0 ≤ hg_A → e < 0 → hs_A e + p < hs_A 0
      | zero => simp
      --> n : ℕ;  ih : n ≤ hg_A → e < n → hs_A e + p < hs_A n
      --> ⊢ n + 1 ≤ hg_A → e < n + 1 → hs_A e + p < hs_A (n + 1)
      | succ n ih => intro x y; rw [(h2 n x).1]; by_cases z : e = n; subst z; omega; /-> x : n + 1 ≤ hg_A;  y : e < n + 1;  z : ¬e = n  ⊢ hs_A e + p < hs_A n + hw_A n -/ omega
    simp [el0, h3 _ (h1 ▸ this _ le_rfl a), (h2 e a).2 p b, gp, hp_A]
  simp only [quad_A, mul_sum (range (hw_A _))]
  refine sum_congr rfl fun p p' => sum_congr rfl fun q q' => sum_congr rfl fun r r' => sum_congr rfl fun s s' => ?_
  --> p : ℕ;  p' : p ∈ range (hw_A e);  q : ℕ;  q' : q ∈ range (hw_A f);  r : ℕ;  r' : r ∈ range (hw_A g)
  --> s : ℕ;  s' : s ∈ range (hw_A h)  ⊢ (long)
  rw [mul_left_comm, E a p', E b q', E c r', E d s']; congr 1; symm; apply HE.eq
  generalize hs_A e+p = p; generalize hs_A f+q = q; generalize hs_A g+r = r; generalize hs_A h+s = s
  --> p' : p✝ ∈ range (hw_A e);  q' : q✝ ∈ range (hw_A f);  r' : r✝ ∈ range (hw_A g)
  --> s' : s✝ ∈ range (hw_A h)  ⊢ (long)
  have A := add_pos (gap e) (gap f)
  --> A : 0 < ga_A e + ga_A f  ⊢ (long)
  have B := add_pos (gap g) (gap h)
  --> B : 0 < ga_A g + ga_A h  ⊢ (long)
  refine (HI.mul (HE.ker (range (ln_A 15)) (lc_A 15) fun k m => prE (lan F (by simp) m) A B (gb_A e 1+gb_A f 1) (gb_A e 2+gb_A f 2) (hp_A p 0+hp_A q 0) (hp_A p 1+hp_A q 1) (hp_A p 2+hp_A q 2)
    (gb_A g 1+gb_A h 1) (gb_A g 2+gb_A h 2) (hp_A r 0+hp_A s 0) (hp_A r 1+hp_A s 1) (hp_A r 2+hp_A s 2)) (gk_A e*gk_A f*gk_A g*gk_A h)).cg (fun x => ?_) (congrArg _ (sum_congr rfl fun k m => ?_))
  --> x : Space × Space  ⊢ (long)
  · simp only [FLe F (t := 15) (by simp), prm, gp, Pi.mul_apply, Pi.smul_apply, smul_eq_mul]; ring
  --> k : ℕ;  m : k ∈ range (ln_A 15)  ⊢ (long)
  have l := lan F (by simp) m
  --> l : 0 ≤ la_A 15 k  ⊢ (long)
  generalize ga_A e+ga_A f = x at *; generalize ga_A g+ga_A h = y at *; generalize la_A 15 k = α at *
  --> x : ℝ;  A : 0 < x;  y : ℝ;  B : 0 < y;  α : ℝ;  l : 0 ≤ α  ⊢ (long)
  have A' : 0 < x+α := by positivity
  have B' : 0 < y+x*(α/(x+α)) := by positivity
  have J (b c n m) : J1 α x b y c n m = Mo (x+α) b 0 * Mo (y+x*(α/(x+α))) (c+b*(α/(x+α))) 0 * ∑ i ∈ range (n+1), ch n i * (α/(x+α))^i * hm (n-i) 0 (b/(2*(x+α))) (1/(2*(x+α))) 1 0 * hm (m+i) 0 ((c+b*(α/(x+α)))/(2*(y+x*(α/(x+α))))) (1/(2*(y+x*(α/(x+α))))) 1 0 := by
    rw [J1, mul_sum]; sc; rw [Moh A', Moh B']; /-> x✝ : x✝¹ ∈ range (n + 1)  ⊢ (long) -/ ring
  simp only [J, m3e A', m3e B', gb0, zero_mul, add_zero]; ring
lemma qTe {e f} (a : e < hg_A) (b : f < hg_A) : qT_A (max e f) (min e f) = qs_A e f := by
  rw [qT_A, if_pos min_le_max]; rcases le_total f e with h | h
  --> h : f ≤ e  ⊢ qs_A (max e f) (min e f) = qs_A e f
  · rw [max_eq_left h, min_eq_right h]
  --> h : e ≤ f  ⊢ qs_A (max e f) (min e f) = qs_A e f
  rw [max_eq_right h, min_eq_left h, qs_A, qs_A, sum_comm]
  --> ⊢ ∑ y ∈ range hg_A, ∑ x ∈ range hg_A, quad_A f e x y = ∑ g ∈ range hg_A, ∑ h ∈ range hg_A, quad_A e f g h
  refine sum_congr rfl fun g c => sum_congr rfl fun h d => ?_
  --> g : ℕ;  c : g ∈ range hg_A;  h : ℕ;  d : h ∈ range hg_A  ⊢ quad_A f e h g = quad_A e f g h
  rw [mem_range] at c d
  --> c : g < hg_A;  d : h < hg_A
  have s (a b) : DM_A a b = DM_A b a := by simp only [DM_A, mul_comm]
  rw [quade F a b c d, quade F b a d c, sum_comm]; refine sum_congr rfl fun p _ => sum_congr rfl fun q _ => ?_
  --> p : ℕ;  x✝¹ : p ∈ range (hw_A e);  q : ℕ;  x✝ : q ∈ range (hw_A f)  ⊢ (long)
  rw [sum_comm]; refine sum_congr rfl fun r _ => sum_congr rfl fun t _ => ?_
  --> r : ℕ;  x✝¹ : r ∈ range (hw_A g);  t : ℕ;  x✝ : t ∈ range (hw_A h)  ⊢ (long)
  rw [mul_comm (el 0 (hs_A f+q)), mul_comm (el 0 (hs_A h+t)), s (hs_A f+q) (hs_A e+p), s (hs_A h+t) (hs_A g+r)]; ring
lemma upper {e : ℝ} (H : ∀ ψ, Ts ψ → Pauli 9 ψ → ip ψ ψ = 1 → e ≤ EE zh_A ψ) : e ≤ (-404.4681) := by
  obtain ⟨n9,h0,h1,h2,-,t⟩ := (F.2.2.2.2.2.2.2.2.2.2.2.2.2.2.2.2.2.2.2.2.2.2.2.2.2.2.2.2.2.2.2.2.2.1)
  --> n9 : nr_A 6 = 9;  h0 : hs_A 0 = 0;  h1 : hs_A hg_A = nb_A 6
  --> h2 : ∀ e < hg_A, hs_A (e + 1) = hs_A e + hw_A e ∧ ∀ a < hw_A e, eg_A (hs_A e + a) = e
  --> t : 1.0000014 ≤ al_A 6
  have bu : BC2 fun x y => FL 15 ‖x-y‖ := (FLb 15).comp (by fun_prop)
  have T (i) : IsT (ors i) _ := IsT.lc _ _ elT
  --> T : ∀ (i : ℕ), IsT (ors i) (∑ i_1 ∈ range (nb_A 6), RR_A 6 i i_1 • el 1 i_1)
  have q (j) := (elT j).1.2.1
  --> q : ∀ (j : ℕ), Sq (el 0 j)
  refine (slater (τ := al_A 6) (VOb 6) bu (fun ψ a b c => (H ψ a b c).trans ?_) ors (fun i => (T i).1) fun i a j b => ?_).trans (le_trans (le_of_eq ?_) (F.2.2.2.2.2.2.2.2.2.2.2.2.2.2.2.2.2.2.2.2.2.2.2.2.2.2.2.2.2.2.2.2.2.2.1))
  --> ψ : Cf → ℝ;  a : Ts ψ;  b : Pauli 9 ψ;  c : ip ψ ψ = 1
  --> ⊢ EE zh_A ψ ≤ ES (al_A 6) (VO 6) (fun x y => FL 15 ‖x - y‖) ψ
  · have A := sum_le_sum (s := range 3) fun c h => cmp1 a (Rc c) (z := zh_A c) (F := fun r => -FL (7+c) r) (by fun_prop) le_rfl fun r p => by
      --> c : ℕ;  h : c ∈ range 3;  r : ℝ;  p : 0 < r  ⊢ -FL (7 + c) r ≤ zh_A c / r + 0 / r ^ 2
      rw [mem_range] at h
      --> h : c < 3
      simpa [FL16 F] using chk F ((F.2.2.2.2.2.2.2.2.2.2.2.2.2.2.2.2.2.2.2.2.2.2.2.2.2.2.1) c h) (by omega) (by simp) (by simp) r p
    --> A : ∑ i ∈ range 3, V1 (fun x => -FL (7 + i) ‖x - Rc i‖) ψ ≤ ∑ i ∈ range 3, (zh_A i * att (Rc i) ψ + 4 * 0 * KK ψ)
    have B := cmp2 a (F := fun r => -FL 15 r) (z := -1) (ε := 0.00000002) (by fun_prop) (by norm_num) fun r p => by
      --> r : ℝ;  p : 0 < r  ⊢ -FL 15 r ≤ -1 / r + 2e-8 / r ^ 2
      simpa [FL16 F] using chk F (F.2.2.2.2.2.2.2.2.2.2.2.2.2.2.2.2.2.2.2.2.2.2.2.2.2.2.2.1) (by simp) (by simp) (by simp) r p
    --> B : V2 (fun x y => -FL 15 ‖x - y‖) ψ ≤ -1 * rep ψ + 68 * 2e-8 * KK ψ
    have C := (hV1 a (VOb 6).1).2.symm.trans ((HI.sum (range 3) fun c => hV1 a (U := fun x => FL (7+c) ‖x-Rc c‖) (by fun_prop)).eq fun x => by
      --> x : Cf  ⊢ (∑ i, VO 6 (x i)) * ψ x ^ 2 = ∑ i ∈ range 3, (∑ i_1, FL (7 + i) ‖x i_1 - Rc i‖) * ψ x ^ 2
      rw [← sum_mul, sum_comm]; /-> ⊢ (∑ i, VO 6 (x i)) * ψ x ^ 2 = (∑ y, ∑ x_1 ∈ range 3, FL (7 + x_1) ‖x y - Rc x_1‖) * ψ x ^ 2 -/ simp [VO, (F.2.2.2.2.2.2.2.2.2.2.2.2.2.2.2.2.2.2.2.2.2.2.2.1).2, sum_range_succ, WL, lcen_A])
    --> C : V1 (VO 6) ψ = ∑ i ∈ range 3, V1 (fun x => FL (7 + i) ‖x - Rc i‖) ψ
    rw [ES_eq, C, EE]
    --> ⊢ 1 / 2 * KK ψ + 1 / 2 * rep ψ - ∑ c ∈ range 3, zh_A c * att (Rc c) ψ ≤ al_A 6 / 2 * KK ψ + ∑ i ∈ range 3, V1 (fun x => FL (7 + i) ‖x - Rc i‖) ψ + 1 / 2 * V2 (fun x y => FL 15 ‖x - y‖) ψ
    simp only [V1, V2, e2, pot, neg_mul, integral_neg, sum_neg_distrib, mul_zero, zero_mul, add_zero] at A B ⊢
    --> A : -∑ x ∈ range 3, ∑ x_1, ∫ (a : Cf), FL (7 + x) ‖a x_1 - Rc x‖ * ψ a ^ 2 ≤ ∑ x ∈ range 3, zh_A x * att (Rc x) ψ
    --> B : -∑ x ∈ off, ∫ (a : Cf), FL 15 ‖a x.1 - a x.2‖ * ψ a ^ 2 ≤ -(1 * rep ψ) + 68 * 2e-8 * KK ψ
    --> ⊢ … ≤ (al_A 6 / 2 * KK ψ + ∑ i ∈ range 3, ∑ i_1, ∫ (x : Cf), FL (7 + i) ‖x i_1 - Rc i‖ * ψ x ^ 2) + 1 / 2 * ∑ p ∈ off, ∫ (x : Cf), FL 15 ‖x p.1 - x p.2‖ * ψ x ^ 2
    linarith [KK_nn ψ, mul_le_mul_of_nonneg_right t (KK_nn ψ)]
  --> i : ℕ;  a : i < 9;  j : ℕ;  b : j < 9  ⊢ ip (ors i) (ors j) = dl i j
  · rw [ors, ors, ip_bf q q, ← RRo F (t := 6) (by simp) (n9 ▸ a) (n9 ▸ b)]; /-> ⊢ ∑ i_1 ∈ range (nb_A 6), ∑ j_1 ∈ range (nb_A 6), RR_A 6 i i_1 * ip (el 0 i_1) (el 0 j_1) * RR_A 6 j j_1 = BF (range (nb_A 6)) (S0_A 6) (RR_A 6 i) (RR_A 6 j) -/ simp [BF, S0_A, oge F, oe4 F]
  --> ⊢ 2 * ∑ i ∈ range 9, (al_A 6 / 2 * kin (ors i) + pot (VO 6) (ors i)) + ∑ i ∈ range 9, ∑ j ∈ range 9, (2 * eri (fun x y => FL 15 ‖x - y‖) (ors i * ors i) (ors j * ors j) - eri (fun x y => FL 15 ‖x - y‖) (ors i * ors j) (ors j * ors i)) = 2 * ∑ a ∈ range (nb_A 6), ∑ b ∈ range (nb_A 6), DM_A a b * og_A 4 a 6 b + ∑ e ∈ range hg_A, ∑ f ∈ range hg_A, qT_A (max e f) (min e f)
  refine congrArg₂ _ (congrArg _ ?_) ?_
  --> ⊢ ∑ i ∈ range 9, (al_A 6 / 2 * kin (ors i) + pot (VO 6) (ors i)) = ∑ a ∈ range (nb_A 6), ∑ b ∈ range (nb_A 6), DM_A a b * og_A 4 a 6 b
  · simp only [DM_A, sum_mul]; rw [← sum3 (range 9)]; refine sum_congr rfl fun i _ => ?_
    --> i : ℕ;  x✝ : i ∈ range 9
    --> ⊢ al_A 6 / 2 * kin (ors i) + pot (VO 6) (ors i) = ∑ b ∈ range (nb_A 6), ∑ c ∈ range (nb_A 6), RR_A 6 i b * RR_A 6 i c * og_A 4 b 6 c
    rw [← qf, qf_self (VOb 6) (T i), ors, opr_lc, ip_bf q fun j => oprq (VOb 6) (elT j)]; sc; rw [oge F, oe4 F, oe]; /-> x✝² : x✝³ ∈ range (nb_A 6);  x✝ : x✝¹ ∈ range (nb_A 6)  ⊢ RR_A 6 i x✝³ * ip (el 0 x✝³) (opr (al_A 6) (VO 6) (el 0 x✝¹) (el 1 x✝¹)) * RR_A 6 i x✝¹ = RR_A 6 i x✝³ * RR_A 6 i x✝¹ * ip (el 0 x✝³) (opr (al_A 6) (VO 6) (el 0 x✝¹) (el 1 x✝¹)) -/ ring
  --> ⊢ ∑ i ∈ range 9, ∑ j ∈ range 9, (2 * eri (fun x y => FL 15 ‖x - y‖) (ors i * ors i) (ors j * ors j) - eri (fun x y => FL 15 ‖x - y‖) (ors i * ors j) (ors j * ors i)) = ∑ e ∈ range hg_A, ∑ f ∈ range hg_A, qT_A (max e f) (min e f)
  have E (i j k l) : eri (fun x y => FL 15 ‖x-y‖) (ors i * ors j) (ors k * ors l) = _ :=
    (HE.four _ _ _ _ _ _ _ _ fun a _ b _ c _ d _ => HE.of (f := el 0 a * el 0 b) (g := el 0 c * el 0 d) bu (sqi (q a) (q b)) (sqi (q c) (q d))).eq
  --> E : ∀ (i j k l : ℕ), eri (fun x y => FL 15 ‖x - y‖) (ors i * ors j) (ors k * ors l) = ∑ a ∈ range (nb_A 6), ∑ b ∈ range (nb_A 6), ∑ c ∈ range (nb_A 6), ∑ d ∈ range (nb_A 6), RR_A 6 i a * RR_A 6 j b * RR_A 6 k c * RR_A 6 l d * eri (fun x y => FL 15 ‖x - y‖) (el 0 a * el 0 b) (el 0 c * el 0 d)
  trans ∑ a ∈ range (nb_A 6), ∑ b ∈ range (nb_A 6), ∑ c ∈ range (nb_A 6), ∑ d ∈ range (nb_A 6), (2 * DM_A a b * DM_A c d - DM_A a d * DM_A b c) * eri (fun x y => FL 15 ‖x-y‖) (el 0 a * el 0 b) (el 0 c * el 0 d)
  --> ⊢ … = ∑ a ∈ range (nb_A 6), ∑ b ∈ range (nb_A 6), ∑ c ∈ range (nb_A 6), ∑ d ∈ range (nb_A 6), (2 * DM_A a b * DM_A c d - DM_A a d * DM_A b c) * eri (fun x y => FL 15 ‖x - y‖) (el 0 a * el 0 b) (el 0 c * el 0 d)
  · simp only [E, mul_sum, ← sum_sub_distrib]
    --> ⊢ ∑ x ∈ range 9, ∑ x_1 ∈ range 9, ∑ x_2 ∈ range (nb_A 6), ∑ x_3 ∈ range (nb_A 6), ∑ x_4 ∈ range (nb_A 6), ∑ x_5 ∈ range (nb_A 6), (2 * (RR_A 6 x x_2 * RR_A 6 x x_3 * RR_A 6 x_1 x_4 * RR_A 6 x_1 x_5 * eri (fun x y => FL 15 ‖x - y‖) (el 0 x_2 * el 0 x_3) (el 0 x_4 * el 0 x_5)) - RR_A 6 x x_2 * RR_A 6 x_1 x_3 * RR_A 6 x_1 x_4 * RR_A 6 x x_5 * eri (fun x y => FL 15 ‖x - y‖) (el 0 x_2 * el 0 x_3) (el 0 x_4 * el 0 x_5)) = …
    simp only [sum5 (range (nb_A 6)) _ _ _ (range 9)]
    iterate 4 refine sum_congr rfl fun _ _ => ?_
    --> x✝⁷ : ℕ;  x✝⁶ : x✝⁷ ∈ range (nb_A 6);  x✝⁵ : ℕ;  x✝⁴ : x✝⁵ ∈ range (nb_A 6);  x✝³ : ℕ
    --> x✝² : x✝³ ∈ range (nb_A 6);  x✝¹ : ℕ;  x✝ : x✝¹ ∈ range (nb_A 6)  ⊢ (long)
    rw [mul_assoc 2]; simp only [DM_A, sum_mul_sum]; simp only [mul_sum, ← sum_sub_distrib, sum_mul]; sc; /-> x✝¹⁰ : x✝¹¹ ∈ range (nb_A 6);  x✝⁸ : x✝⁹ ∈ range (nb_A 6);  x✝² : x✝³ ∈ range 9;  x✝ : x✝¹ ∈ range 9  ⊢ (long) -/ ring
  --> ⊢ ∑ a ∈ range (nb_A 6), ∑ b ∈ range (nb_A 6), ∑ c ∈ range (nb_A 6), ∑ d ∈ range (nb_A 6), (2 * DM_A a b * DM_A c d - DM_A a d * DM_A b c) * eri (fun x y => FL 15 ‖x - y‖) (el 0 a * el 0 b) (el 0 c * el 0 d) = …
  refine Eq.trans ?_ (sum_congr rfl fun e a => sum_congr rfl fun f b => qTe F (mem_range.1 a) (mem_range.1 b)).symm
  --> ⊢ … = ∑ e ∈ range hg_A, ∑ f ∈ range hg_A, qs_A e f
  simp only [← h1, sum_blk hs_A hw_A hg_A h0 fun e h => (h2 e h).1, qs_A, sum_comm (s := range (hw_A _)) (t := range hg_A)]
  exact sum_congr rfl fun e a => sum_congr rfl fun f b => sum_congr rfl fun g c => sum_congr rfl fun h d => (quade F (mem_range.1 a) (mem_range.1 b) (mem_range.1 c) (mem_range.1 d)).symm
end PA
end
end
section
open MeasureTheory Finset Numerics
noncomputable section
namespace PA
variable (F : Facts)
def TT (t : ℕ → ℕ → ℕ → ℝ) (p q r s : ℕ) := Ten (fun w m (a : ℕ × ℕ) => Cc w (an_A a.1) (an_A a.2) m) (fun w a => ix_A a.1 a.2 w) t (p,q) (r,s)
lemma mPP {M a} : a ∈ PP M ↔ a.1 < M ∧ a.2 < M := by simp [PP]
def vf (u v : ℕ) : Space → ℝ := ∑ j ∈ range (vl_A v), vc_A v j • el u (vs_A v+j)
lemma vfT (v) : IsT (vf 0 v) (vf 1 v) := IsT.lc _ _ fun _ => elT _
def vo (o v : ℕ) := opr (al_A o) (VO o) (vf 0 v) (vf 1 v)
lemma voq (o v) : Sq (vo o v) := oprq (VOb o) (vfT v)
def xx (k) := vo (op_A k) k
lemma xq (k) : Sq (xx k) := voq ..
lemma xo (k) : Orb (xx k) := ⟨(((vfT k).2.1.1.continuous.const_smul _).add ((VOb _).1.mul (vfT k).1.1.continuous)).measurable, xq k⟩
def KS (a b : ℕ × ℕ) := K0_A a.1 a.2 b.1 b.2 + K0_A a.2 a.1 b.2 b.1
include F
lemma cpt {t a b c d} (h : t < 2) (ha : a < 36) (hb : b < 36) (hc : c < 36) (hd : d < 36) (f : ℕ → ℝ) :
    ∑ i ∈ range (wc t a b c d), f (wi t a b c d i) = ∑ w ∈ range (wN t), (onz t a b c d w : ℝ) * f w := by
  obtain ⟨x,y⟩ := F.2.1 a ha b hb c hc d hd t h
  --> x : ∀ i < wc t a b c d, wi t a b c d i < wN t
  --> y : ∀ w < wN t, (∑ i ∈ range (wc t a b c d), if wi t a b c d i = w then 1 else 0) = onz t a b c d w
  symm; rw [sum_congr rfl fun w k => by rw [← y w (mem_range.1 k), Nat.cast_sum, sum_mul], sum_comm]
  --> ⊢ ∑ y ∈ range (wc t a b c d), ∑ x ∈ range (wN t), ↑(if wi t a b c d y = x then 1 else 0) * f x = …
  exact sum_congr rfl fun i k => by simp [x i (mem_range.1 k)]
lemma SSf {p q r s} (a : p < M_A) (b : q < M_A) (c : r < M_A) (d : s < M_A) : SS_A p q r s = ∑ j ∈ range 11, if Ang (an_A p) (an_A r) (an_A q) (an_A s) j = 0 then 0 else Ang (an_A p) (an_A r) (an_A q) (an_A s) j * Rd_A j p r q s := by
  have := cpt F (t := 1) (by simp) ((F.2.2.2.2.2.2.2.2.2.2.2.2.2.2.2.2.2.2.2.2.2.2.2.2.2.2.2.2.2.2.2.2.1) p a).1 ((F.2.2.2.2.2.2.2.2.2.2.2.2.2.2.2.2.2.2.2.2.2.2.2.2.2.2.2.2.2.2.2.2.1) r c).1 ((F.2.2.2.2.2.2.2.2.2.2.2.2.2.2.2.2.2.2.2.2.2.2.2.2.2.2.2.2.2.2.2.2.1) q b).1 ((F.2.2.2.2.2.2.2.2.2.2.2.2.2.2.2.2.2.2.2.2.2.2.2.2.2.2.2.2.2.2.2.2.1) s d).1 fun j => Ang (an_A p) (an_A r) (an_A q) (an_A s) j * Rd_A j p r q s
  --> this : ∑ i ∈ range (wc 1 (an_A p) (an_A r) (an_A q) (an_A s)), Ang (an_A p) (an_A r) (an_A q) (an_A s) (wi 1 (an_A p) (an_A r) (an_A q) (an_A s) i) * Rd_A (wi 1 (an_A p) (an_A r) (an_A q) (an_A s) i) p r q s = ∑ w ∈ range (wN 1), ↑(onz 1 (an_A p) (an_A r) (an_A q) (an_A s) w) * (Ang (an_A p) (an_A r) (an_A q) (an_A s) w * Rd_A w p r q s)
  simp only [SS_A]; rw [this, show wN 1 = 11 from rfl]; refine sum_congr rfl fun j _ => ?_
  --> j : ℕ;  x✝ : j ∈ range 11
  --> ⊢ ↑(onz 1 (an_A p) (an_A r) (an_A q) (an_A s) j) * (… * Rd_A j p r q s) = if … = 0 then 0 else Ang (an_A p) (an_A r) (an_A q) (an_A s) j * Rd_A j p r q s
  split_ifs with h <;> simp [onz, h]
lemma TTe (t : ℕ → ℕ → ℕ → ℝ) (p q r s) : (if nz (an_A p) (an_A q) (an_A r) (an_A s) = 0 then 0 else if an_A p < 36 ∧ an_A q < 36 ∧ an_A r < 36 ∧ an_A s < 36 then
    ∑ i ∈ range (wc 0 (an_A p) (an_A q) (an_A r) (an_A s)), AA (an_A p) (an_A q) (an_A r) (an_A s) (wi 0 (an_A p) (an_A q) (an_A r) (an_A s) i) * t (wi 0 (an_A p) (an_A q) (an_A r) (an_A s) i) (ix_A p q (wi 0 (an_A p) (an_A q) (an_A r) (an_A s) i)) (ix_A r s (wi 0 (an_A p) (an_A q) (an_A r) (an_A s) i))
    else ∑ w ∈ range 21, AA (an_A p) (an_A q) (an_A r) (an_A s) w * t w (ix_A p q w) (ix_A r s w)) = TT t p q r s := by
  have z {a b c d w} (h : az a b c d w = 0) : ∑ m ∈ range (nM w), Cc w a b m * Cc w c d m = 0 := sum_eq_zero fun m k => by
    --> a b c d w : ℕ;  h : az a b c d w = 0;  m : ℕ;  k : m ∈ range (nM w)  ⊢ Cc w a b m * Cc w c d m = 0
    rcases mul_eq_zero.1 (sum_eq_zero_iff.1 h m k) with e | e <;> simp [Cc, e]
  have e (a b c d w) : AA a b c d w = ∑ m ∈ range (nM w), Cc w a b m * Cc w c d m := by rw [AA]; split_ifs with h; /-> h : az a b c d w = 0  ⊢ 0 = ∑ m ∈ range (nM w), Cc w a b m * Cc w c d m -/ exacts [(z h).symm, rfl]
  unfold TT Ten; dsimp only
  --> ⊢ … = ∑ w ∈ range 21, (∑ m ∈ range (nM w), Cc w (an_A p) (an_A q) m * Cc w (an_A r) (an_A s) m) * t w (ix_A p q w) (ix_A r s w)
  split_ifs with h g
  --> h : nz (an_A p) (an_A q) (an_A r) (an_A s) = 0
  --> ⊢ 0 = ∑ w ∈ range 21, (∑ m ∈ range (nM w), Cc w (an_A p) (an_A q) m * Cc w (an_A r) (an_A s) m) * t w (ix_A p q w) (ix_A r s w)
  · exact (sum_eq_zero fun w k => by simp [z (sum_eq_zero_iff.1 h w k)]).symm
  --> h : ¬nz (an_A p) (an_A q) (an_A r) (an_A s) = 0
  --> g : an_A p < 36 ∧ an_A q < 36 ∧ an_A r < 36 ∧ an_A s < 36  ⊢ (long)
  · have := cpt F (t := 0) (by simp) g.1 g.2.1 g.2.2.1 g.2.2.2 fun w => AA (an_A p) (an_A q) (an_A r) (an_A s) w * t w (ix_A p q w) (ix_A r s w)
    rw [this, show wN 0 = 21 from rfl]; refine sum_congr rfl fun w _ => ?_
    --> w : ℕ;  x✝ : w ∈ range 21
    --> ⊢ ↑(onz 0 (an_A p) (an_A q) (an_A r) (an_A s) w) * (… * t w (ix_A p q w) (ix_A r s w)) = …
    rw [e]; by_cases h : az (an_A p) (an_A q) (an_A r) (an_A s) w = 0
    --> h : az (an_A p) (an_A q) (an_A r) (an_A s) w = 0
    --> ⊢ … * (… * t w (ix_A p q w) (ix_A r s w)) = (∑ m ∈ range (nM w), Cc w (an_A p) (an_A q) m * Cc w (an_A r) (an_A s) m) * t w (ix_A p q w) (ix_A r s w)
    · simp [z h]
    --> h : ¬az (an_A p) (an_A q) (an_A r) (an_A s) w = 0
    --> ⊢ … * (… * t w (ix_A p q w) (ix_A r s w)) = (∑ m ∈ range (nM w), Cc w (an_A p) (an_A q) m * Cc w (an_A r) (an_A s) m) * t w (ix_A p q w) (ix_A r s w)
    · simp [onz, h]
  --> h : ¬nz (an_A p) (an_A q) (an_A r) (an_A s) = 0
  --> g : ¬(an_A p < 36 ∧ an_A q < 36 ∧ an_A r < 36 ∧ an_A s < 36)
  --> ⊢ ∑ w ∈ range 21, AA (an_A p) (an_A q) (an_A r) (an_A s) w * t w (ix_A p q w) (ix_A r s w) = ∑ w ∈ range 21, (∑ m ∈ range (nM w), Cc w (an_A p) (an_A q) m * Cc w (an_A r) (an_A s) m) * t w (ix_A p q w) (ix_A r s w)
  · simp only [e]
lemma sosX (γ Γ) (R : RDM M_A γ Γ) : c0_A + ∑ p ∈ range M_A, ∑ q ∈ range M_A, OO_A p q * γ p q ≤ 1/2 * ∑ a ∈ PP M_A, ∑ b ∈ PP M_A, KS a b * Γ a.1 a.2 b.1 b.2 := by
  have e (f) {p q r s} (a : p < M_A) (b : q < M_A) (c : r < M_A) (d : s < M_A) : tF_A f p q r s = TT (fun w i j => ∑ k ∈ range (fr_A f w), (fs_A f w i * ff_A f w i k) * (fs_A f w j * ff_A f w j k)) p q r s := by
    simp only [tF_A]; rw [TTe F (bF_A f)]; unfold TT Ten; refine sum_congr rfl fun w h => congrArg _ ?_
    --> w : ℕ;  h : w ∈ range 21
    --> ⊢ bF_A f w ((fun w a => ix_A a.1 a.2 w) w (p, q)) ((fun w a => ix_A a.1 a.2 w) w (r, s)) = … w ((fun w a => ix_A a.1 a.2 w) w (p, q)) ((fun w a => ix_A a.1 a.2 w) w (r, s))
    have x := (F.2.2.2.2.2.2.2.2.2.2.2.2.2.2.2.2.2.2.2.2.2.2.2.2.2.2.2.2.2.2.2.2.2.2.2.2.2.2.2.1).2.2.1 p a q b w (mem_range.1 h)
    --> x : ix_A p q w < dm_A w
    have y := (F.2.2.2.2.2.2.2.2.2.2.2.2.2.2.2.2.2.2.2.2.2.2.2.2.2.2.2.2.2.2.2.2.2.2.2.2.2.2.2.1).2.2.1 r c s d w (mem_range.1 h)
    --> y : ix_A r s w < dm_A w
    dsimp only; rw [bF_A, bG_A, if_pos (by omega), mul_sum]; sc
    --> x✝ : x✝¹ ∈ range (fr_A f w)
    --> ⊢ fs_A f w (max (ix_A p q w) (ix_A r s w)) * fs_A f w (min (ix_A p q w) (ix_A r s w)) * (fd_A (fo_A f w + max (ix_A p q w) (ix_A r s w) * fr_A f w + x✝¹) * fd_A (fo_A f w + min (ix_A p q w) (ix_A r s w) * fr_A f w + x✝¹)) = fs_A f w (ix_A p q w) * ff_A f w (ix_A p q w) x✝¹ * (fs_A f w (ix_A r s w) * ff_A f w (ix_A r s w) x✝¹)
    rcases le_total (ix_A p q w) (ix_A r s w) with h | h <;> simp only [h, max_eq_left, max_eq_right, min_eq_left, min_eq_right, ff_A] <;> ring
  refine sos R tF_A mm_A (fun p a q b r c s d => ?_) (fun f G h => ?_) gm_A (fun x y => ?_) K0_A fun _ _ _ _ => rfl
  --> p : ℕ;  a : p < M_A;  q : ℕ;  b : q < M_A;  r : ℕ;  c : r < M_A;  s : ℕ;  d : s < M_A
  --> ⊢ tF_A 1 p q r s = tF_A 1 r s p q
  · rw [e _ a b c d, e _ c d a b]; unfold TT Ten; exact sum_congr rfl fun w _ => congrArg₂ _ (sum_congr rfl fun _ _ => mul_comm ..) (sum_congr rfl fun _ _ => mul_comm ..)
  --> f : ℕ;  G : ℕ × ℕ → ℕ × ℕ → ℝ;  h : PS (PP M_A) G
  --> ⊢ 0 ≤ ∑ a ∈ PP M_A, ∑ b ∈ PP M_A, tF_A f a.1 a.2 b.1 b.2 * G a b
  · rw [sum_congr rfl fun a x => sum_congr rfl fun b y => by rw [e f (mPP.1 x).1 (mPP.1 x).2 (mPP.1 y).1 (mPP.1 y).2]]
    --> ⊢ 0 ≤ ∑ a ∈ PP M_A, ∑ b ∈ PP M_A, TT (fun w i j => ∑ k ∈ range (fr_A f w), fs_A f w i * ff_A f w i k * (fs_A f w j * ff_A f w j k)) a.1 a.2 b.1 b.2 * G a b
    simp only [TT, Prod.mk.eta]; /-> ⊢ 0 ≤ ∑ x ∈ PP M_A, ∑ x_1 ∈ PP M_A, Ten (fun w m a => Cc w (an_A a.1) (an_A a.2) m) (fun w a => ix_A a.1 a.2 w) … x x_1 * G x x_1 -/ exact Ten_ps _ _ _ h _ fun w i k => fs_A f w i * ff_A f w i k
  --> x y : ℕ  ⊢ gm_A x y = ∑ r ∈ range M_A, ∑ s ∈ range M_A, tF_A 1 x y r s * mm_A r s
  · unfold gm_A; refine sum_congr rfl fun r _ => ?_
    --> r : ℕ;  x✝ : r ∈ range M_A
    --> ⊢ (if my_A (an_A x) (an_A y) r = 0 then 0 else ∑ s ∈ range M_A, if mz_A r s = 0 then 0 else tF_A 1 x y r s * mm_A r s) = …
    have z {s} (h : mz_A r s = 0) : mm_A r s = 0 := by simpa [mz_A] using h
    split_ifs with h
    --> h : my_A (an_A x) (an_A y) r = 0  ⊢ 0 = ∑ s ∈ range M_A, tF_A 1 x y r s * mm_A r s
    · refine (sum_eq_zero fun s k => ?_).symm
      --> s : ℕ;  k : s ∈ range M_A  ⊢ tF_A 1 x y r s * mm_A r s = 0
      rw [my_A] at h
      --> h : ∑ s ∈ range M_A, mz_A r s * nz (an_A x) (an_A y) (an_A r) (an_A s) = 0
      rcases mul_eq_zero.1 (sum_eq_zero_iff.1 h s k) with e | e
      --> e : mz_A r s = 0
      · rw [z e, mul_zero]
      --> e : nz (an_A x) (an_A y) (an_A r) (an_A s) = 0
      · simp only [tF_A, e, if_true, zero_mul]
    --> h : ¬my_A (an_A x) (an_A y) r = 0  ⊢ (∑ s ∈ range M_A, …) = …
    · refine sum_congr rfl fun s _ => ?_
      --> s : ℕ;  x✝ : s ∈ range M_A
      --> ⊢ (if mz_A r s = 0 then 0 else tF_A 1 x y r s * mm_A r s) = tF_A 1 x y r s * mm_A r s
      split_ifs with e
      --> e : mz_A r s = 0  ⊢ 0 = tF_A 1 x y r s * mm_A r s
      · rw [z e, mul_zero]
      --> e : ¬mz_A r s = 0  ⊢ tF_A 1 x y r s * mm_A r s = tF_A 1 x y r s * mm_A r s
      · rfl
lemma SSe {p q r s} (a : p < M_A) (b : q < M_A) (c : r < M_A) (d : s < M_A) : HE (fun x y => FL 14 ‖x-y‖) (fP p * fP r) (fP q * fP s) (SS_A p q r s) := by
  simp only [FLe F (t := 14) (by simp)]
  --> ⊢ HE (fun x y => ∑ k ∈ range (ln_A 14), lc_A 14 k * Ga (la_A 14 k) ‖x - y‖) (fP p * fP r) (fP q * fP s) (SS_A p q r s)
  have H := HE.four (range (nb_A (hl (an_A p)))) (range (nb_A (hl (an_A r)))) (range (nb_A (hl (an_A q)))) (range (nb_A (hl (an_A s)))) (RR_A (hl (an_A p)) (ra_A p)) (RR_A (hl (an_A r)) (ra_A r)) (RR_A (hl (an_A q)) (ra_A q)) (RR_A (hl (an_A s)) (ra_A s))
    fun e _ f _ g _ h _ => HE.ker (range (ln_A 14)) (lc_A 14) fun k m => hgE F ((F.2.2.2.2.2.2.2.2.2.2.2.2.2.2.2.2.2.2.2.2.2.2.2.2.2.2.2.2.2.2.2.2.1) p a).1 ((F.2.2.2.2.2.2.2.2.2.2.2.2.2.2.2.2.2.2.2.2.2.2.2.2.2.2.2.2.2.2.2.2.1) r c).1 ((F.2.2.2.2.2.2.2.2.2.2.2.2.2.2.2.2.2.2.2.2.2.2.2.2.2.2.2.2.2.2.2.2.1) q b).1 ((F.2.2.2.2.2.2.2.2.2.2.2.2.2.2.2.2.2.2.2.2.2.2.2.2.2.2.2.2.2.2.2.2.1) s d).1 (lan F (by simp) m) (exp' (hl (an_A p)) e) (exp' (hl (an_A r)) f) (exp' (hl (an_A q)) g) (exp' (hl (an_A s)) h)
  refine HI.cg H (fun _ => rfl) ?_
  clear H
  have m0 (j a b c d e f g h) : Ra0_A j a b c d e f g h = Ra0D_A j a b c d e f g h := by memo Ra0_A Ra0T_A
  have m1 (j a b c d e f g h) : Ra1_A j a b c d e f g h = Ra1D_A j a b c d e f g h := by memo Ra1_A Ra1T_A
  have m2 (j a b c d e f g h) : Ra2_A j a b c d e f g h = Ra2D_A j a b c d e f g h := by memo Ra2_A Ra2T_A
  have m3 (j a b c d e f g h) : Ra3_A j a b c d e f g h = Ra3D_A j a b c d e f g h := by memo Ra3_A Ra3T_A
  have m4 (j a b c d e f g h) : Ra4_A j a b c d e f g h = Ra4D_A j a b c d e f g h := by memo Ra4_A Ra4T_A
  rw [SSf F a b c d]; simp only [zm]; simp only [Rd_A, m0, m1, m2, m3, m4, Ra0D_A, Ra1D_A, Ra2D_A, Ra3D_A, Ra4D_A, mul_sum]
  iterate 5 (rw [sum_comm]; refine sum_congr rfl fun _ _ => ?_)
  --> x✝⁸ : x✝⁹ ∈ range (nb_A (hl (an_A p)));  x✝⁶ : x✝⁷ ∈ range (nb_A (hl (an_A r)))
  --> x✝⁴ : x✝⁵ ∈ range (nb_A (hl (an_A q)));  x✝² : x✝³ ∈ range (nb_A (hl (an_A s)))
  --> x✝ : x✝¹ ∈ range (ln_A 14)  ⊢ (long)
  sc; simp only [rd0, r1_A, r2_A, one_div_pow]; /-> x✝¹⁰ : x✝¹¹ ∈ range (nb_A (hl (an_A p)));  x✝⁸ : x✝⁹ ∈ range (nb_A (hl (an_A r)));  x✝⁶ : x✝⁷ ∈ range (nb_A (hl (an_A q)));  x✝⁴ : x✝⁵ ∈ range (nb_A (hl (an_A s)));  x✝² : x✝³ ∈ range (ln_A 14);  x✝ : x✝¹ ∈ range 11  ⊢ (long) -/ ring
lemma tb : TB (fun x y => 1/FL 14 ‖x-y‖) M_A fP KS := by
  obtain ⟨m,c,x,n⟩ := (F.2.2.2.2.2.2.2.2.2.2.2.2.2.2.2.2.2.2.2.2.2.2.2.2.2.2.2.2.2.2.2.2.2.2.2.2.2.2.2.1)
  --> m : M_A ≤ 240;  c : ∑ w ∈ range 21, nM w * dm_A w ≤ M_A * M_A
  --> x : ∀ p < M_A, ∀ q < M_A, ∀ w < 21, ix_A p q w < dm_A w
  --> n : ∀ p < M_A, ∀ q < M_A, nz (an_A p) (an_A q) (an_A p) (an_A q) ≠ 0
  have E {p q r s} (a : p < M_A) (b : q < M_A) (c : r < M_A) (d : s < M_A) : (p < q ∨ dK_A p q r s ≤ 0.0000000000001) ∧ |SS_A p q r s - tZ_A p q r s| ≤ 0.0000000000001 ∧ |kd p r * kd q s - tI_A p q r s| ≤ 0.0000000000001 := by
    refine ((F.2.2.2.2.2.2.2.2.2.2.2.2.2.2.2.2.2.2.2.2.2.2.2.2.2.2.2.2.2.2.2.2.2.2.2.2.2.2.2.2.2.1) p a q b r c s d).elim (fun h => ?_) id
    --> h : nk (an_A p) (an_A q) (an_A r) (an_A s) = 0
    simp only [nk, Nat.add_eq_zero_iff] at h
    --> h : (((((nz (an_A p) (an_A q) (an_A r) (an_A s) = 0 ∧ nz (an_A r) (an_A p) (an_A q) (an_A s) = 0) ∧ nz (an_A s) (an_A p) (an_A q) (an_A r) = 0) ∧ nz (an_A q) (an_A p) (an_A s) (an_A r) = 0) ∧ nz (an_A s) (an_A q) (an_A p) (an_A r) = 0) ∧ nz (an_A r) (an_A q) (an_A p) (an_A s) = 0) ∧ ns (an_A p) (an_A r) (an_A q) (an_A s) = 0
    have S : SS_A p q r s = 0 := by rw [SSf F a b c d]; /-> ⊢ (∑ j ∈ range 11, if Ang (an_A p) (an_A r) (an_A q) (an_A s) j = 0 then 0 else Ang (an_A p) (an_A r) (an_A q) (an_A s) j * Rd_A j p r q s) = 0 -/ exact sum_eq_zero fun j k => if_pos (by simpa using sum_eq_zero_iff.1 h.2 j k)
    have I : kd p r * kd q s = 0 := by
      unfold kd; split_ifs with u v <;> simp
      --> u : p = r;  v : q = s  ⊢ False
      subst u v; /-> c : p < M_A;  d : q < M_A;  h : (((((nz (an_A p) (an_A q) (an_A p) (an_A q) = 0 ∧ nz (an_A p) (an_A p) (an_A q) (an_A q) = 0) ∧ nz (an_A q) (an_A p) (an_A q) (an_A p) = 0) ∧ nz (an_A q) (an_A p) (an_A q) (an_A p) = 0) ∧ nz (an_A q) (an_A q) (an_A p) (an_A p) = 0) ∧ nz (an_A p) (an_A q) (an_A p) (an_A q) = 0) ∧ ns (an_A p) (an_A p) (an_A q) (an_A q) = 0;  S : SS_A p q p q = 0 -/ exact n p a q b h.1.1.1.1.1.1
    rw [S, I]; simp only [dK_A, K0_A, tF_A, tK_A, tZ_A, tI_A, h, if_true]; /-> ⊢ (p < q ∨ max |0 + 0 - 0 - 2 * 0 + (0 + 0 - 0 - 2 * 0) - 0| |0 + 0 - 0 - 2 * 0 + (0 + 0 - 0 - 2 * 0) - 0| ≤ 1e-13) ∧ |0 - 0| ≤ 1e-13 ∧ |0 - 0| ≤ 1e-13 -/ norm_num
  refine bazley (S := fun a b => SS_A a.1 a.2 b.1 b.2) (P := fun x y => FL 14 ‖x-y‖) ((FLb 14).comp (by fun_prop)) (fun _ _ => (pch F (norm_nonneg _)).1) (fun p => (fPG p).1.continuous)
    (fun a x b y => SSe F (mPP.1 x).1 (mPP.1 x).2 (mPP.1 y).1 (mPP.1 y).2) ?_
  --> ⊢ ∀ (m : ℕ × ℕ → ℝ), ∃ t, QF (PP M_A) KS m ≤ 2 * ∑ a ∈ PP M_A, t a * m a - QF (PP M_A) (fun a b => SS_A a.1 a.2 b.1 b.2) t
  refine blocks (PP M_A) (fun w m (a : ℕ × ℕ) => Cc w (an_A a.1) (an_A a.2) m) (fun w a => ix_A a.1 a.2 w) dm_A (k := bK_A) (z := bZ_A) (fun w h a k => x _ (mPP.1 k).1 _ (mPP.1 k).2 w h)
    (by simpa [PP] using Nat.mul_le_mul m m) (by simpa [PP] using c) ?_ ?_ ?_ fun w h => ?_
  --> ⊢ ∀ a ∈ PP M_A, ∀ b ∈ PP M_A, |KS a b - Ten (fun w m a => Cc w (an_A a.1) (an_A a.2) m) (fun w a => ix_A a.1 a.2 w) bK_A a b| ≤ 1e-13
  iterate 3 (rintro ⟨p,q⟩ a ⟨r,s⟩ b; rw [mPP] at a b; rw [← TT, ← TTe F]; rotate_left)
  --> w : ℕ;  h : w < 21
  --> ⊢ ∀ (μ : ℕ → ℝ), ∃ y, QF (range (dm_A w)) (bK_A w) μ + QF (range (dm_A w)) (bZ_A w) y + QF (range (dm_A w)) dl (y - μ) ≤ (1 - 5e-8) * (QF (range (dm_A w)) dl μ + QF (range (dm_A w)) dl y)
  · have z (i j) : Zp_A w i j = bZ_A w i j + 0.00000005 * dl i j := by unfold Zp_A dl; /-> ⊢ (if i = j then bZ_A w i j + 5e-8 else bZ_A w i j) = bZ_A w i j + 5e-8 * if i = j then 1 else 0 -/ split_ifs <;> simp
    refine blockinv (by norm_num) z (fun _ _ => rfl) ((F.2.2.2.2.2.2.2.2.2.2.2.2.2.2.2.2.2.2.2.2.2.2.2.2.2.2.2.2.2.2.2.2.2.2.2.2.2.2.2.2.1) w h).1 (PS.congr ((F.2.2.2.2.2.2.2.2.2.2.2.2.2.2.2.2.2.2.2.2.2.2.2.2.2.2.2.2.2.2.2.2.2.2.2.2.2.2.2.2.1) w h).2 fun i _ j b => congrArg _ (sum_congr rfl fun k a => ?_))
    --> i : ℕ;  x✝ : i ∈ range (dm_A w);  j : ℕ;  b : j ∈ range (dm_A w);  k : ℕ;  a : k ∈ range (dm_A w)
    --> ⊢ ZT_A w i k * KZ_A w j k = ∑ j_1 ∈ range (dm_A w), (fun x => Zp_A w x i) k * (fun x x_1 => bK_A w x x_1 + 5e-8 * dl x x_1) k j_1 * (fun x => Zp_A w x j) j_1
    rw [mem_range] at a b
    --> b : j < dm_A w;  a : k < dm_A w
    simp [KZ_A, a, b, ZT_A, mul_add, add_mul, sum_add_distrib, dl, mul_sum, mul_assoc]
  --> p q : ℕ;  a : (p, q).1 < M_A ∧ (p, q).2 < M_A;  r s : ℕ;  b : (r, s).1 < M_A ∧ (r, s).2 < M_A
  --> ⊢ (long)
  · rcases le_total q p with l | l
    --> l : q ≤ p  ⊢ (long)
    · exact (max_le_iff.1 ((E a.1 a.2 b.1 b.2).1.resolve_left l.not_gt)).1
    --> l : p ≤ q  ⊢ (long)
    · rw [KS, add_comm]; exact (max_le_iff.1 ((E a.2 a.1 b.2 b.1).1.resolve_left l.not_gt)).2
  --> p q : ℕ;  a : (p, q).1 < M_A ∧ (p, q).2 < M_A;  r s : ℕ;  b : (r, s).1 < M_A ∧ (r, s).2 < M_A
  --> ⊢ (long)
  · exact (E a.1 a.2 b.1 b.2).2.1
  --> p q : ℕ;  a : (p, q).1 < M_A ∧ (p, q).2 < M_A;  r s : ℕ;  b : (r, s).1 < M_A ∧ (r, s).2 < M_A
  --> ⊢ (long)
  · rw [show dl (p,q) (r,s) = kd p r * kd q s by by_cases h : q = s <;> simp [dl, kd, h]]
    simpa only [tI_A, kd_eq] using (E a.1 a.2 b.1 b.2).2.2
lemma vve (o u p v) : vv_A o u p v = ip (vo o u) (vo p v) := by
  have a (j) : hf_A o j p v = hfD_A o j p v := by memo hf_A hfT_A
  have b (o v) : vo o v = ∑ j ∈ range (vl_A v), vc_A v j • oe o (vs_A v+j) := opr_lc ..
  rw [b, b, ip_bf (fun _ => oeq ..) fun _ => oeq ..]; simp only [vv_A, a, hfD_A, oge F, mul_sum]; sc; /-> x✝² : x✝³ ∈ range (vl_A u);  x✝ : x✝¹ ∈ range (vl_A v)  ⊢ vc_A u x✝³ * (vc_A v x✝¹ * ip (oe o (vs_A u + x✝³)) (oe p (vs_A v + x✝¹))) = vc_A u x✝³ * ip (oe o (vs_A u + x✝³)) (oe p (vs_A v + x✝¹)) * vc_A v x✝¹ -/ ring
lemma vo4 (v) : vo 4 v = vf 0 v := op4 F ..
lemma xP {p} (h : p < M_A) : xx p = fP p := by
  obtain ⟨a,b,c⟩ := (F.2.2.2.2.2.2.2.2.2.2.2.2.2.2.2.2.2.2.2.2.2.2.2.2.2.2.2.2.2.2.2.2.2.2.2.1).2.2.2.2.2 p h
  --> a : op_A p = 4;  b : vl_A p = nb_A (hl (an_A p))
  --> c : ∀ e < vl_A p, ep_A (vs_A p + e) = an_A p ∧ eg_A (vs_A p + e) = pg_A (hl (an_A p)) e ∧ gc_A (pg_A (hl (an_A p)) e) = 0
  rw [xx, a, vo4 F, vf, fP, ← b]; refine sum_congr rfl fun e k => ?_
  --> e : ℕ;  k : e ∈ range (vl_A p)
  --> ⊢ vc_A p e • el 0 (vs_A p + e) = RR_A (hl (an_A p)) (ra_A p) e • hg (an_A p) (ex_A (hl (an_A p)) e)
  simp [el0, c e (mem_range.1 k), vc_A, h, hg, smul_sum, smul_smul, gk_A, gb_A, kk, cy, cz, ex_A, mul_assoc]
lemma VO3 (x) : VO 3 x = ∑ c ∈ range 3, FL c ‖x-Rc c‖ := by simp [VO, (F.2.2.2.2.2.2.2.2.2.2.2.2.2.2.2.2.2.2.2.2.2.2.2.1).2, sum_range_succ, WL, lcen_A]
lemma VO5 (x) : VO 5 x = ∑ c ∈ range 3, FL (4+c) ‖x-Rc c‖ := by simp [VO, (F.2.2.2.2.2.2.2.2.2.2.2.2.2.2.2.2.2.2.2.2.2.2.2.1).2, sum_range_succ, WL, lcen_A]
lemma st1 {g} (G : g ∈ Good) : 0 ≤ qf (al_A 3) (VO 3) g - 2 * pot (VO 5) g + ∑ c ∈ range 3, ∑ j ∈ range (n0_A c), ip (xx (bs_A c+j)) g^2 := by
  have b (t c) : BC fun x : Space => FL t ‖x-Rc c‖ := (FLb t).comp (by fun_prop)
  have A (c) (h : c ∈ range 3) : 0 ≤ qf (al_A c) (fun x => FL c ‖x-Rc c‖) g + ∑ j ∈ range (n0_A c), ip (xx (bs_A c+j)) g^2 := by
    rw [mem_range] at h
    --> h : c < 3
    have e : VO c = fun x => FL c ‖x-Rc c‖ := by ext x; /-> x : Space  ⊢ VO c x = FL c ‖x - Rc c‖ -/ simp [VO, (F.2.2.2.2.2.2.2.2.2.2.2.2.2.2.2.2.2.2.2.2.2.2.2.1).1 c h, WL, lcen_A, h]
    obtain ⟨-,o,P⟩ := (F.2.2.2.2.2.2.2.2.2.2.2.2.2.2.2.2.2.2.2.2.2.2.2.2.2.2.2.2.2.2.2.2.2.2.2.2.1) c h
    --> o : ∀ j < n0_A c, op_A (bs_A c + j) = c
    --> P : psd (n0_A c) fun i j => -vv_A 4 (bs_A c + i) c (bs_A c + j) - kd i j
    simp only [vve F, vo4 F, kd_eq] at P
    --> P : psd (n0_A c) fun i j => -ip (vf 0 (bs_A c + i)) (vo c (bs_A c + j)) - dl i j
    rw [← e, sum_congr rfl fun j k => by rw [xx, o j (mem_range.1 k)]]
    --> ⊢ 0 ≤ qf (al_A c) (VO c) g + ∑ j ∈ range (n0_A c), ip (vo c (bs_A c + j)) g ^ 2
    exact stage1 ((F.2.2.2.2.2.2.2.2.2.2.2.2.2.2.2.2.2.2.2.2.2.2.2.2.2.2.2.2.2.1) c h).1 (FLb c) (stu F h) (Rc c) e (fun j => vfT (bs_A c+j)) P G
  have B (c) (h : c ∈ range 3) := hardy1 (b (4+c) c) (Rc c) ((F.2.2.2.2.2.2.2.2.2.2.2.2.2.2.2.2.2.2.2.2.2.2.2.2.2.1) c (mem_range.1 h)).1 (fun x p => by
    --> c : ℕ;  h : c ∈ range 3;  x : Space;  p : 0 < ‖x - Rc c‖
    --> ⊢ FL (4 + c) ‖x - Rc c‖ ≤ er_A c / ‖x - Rc c‖ ^ 2
    rw [mem_range] at h
    --> h : c < 3
    obtain ⟨-,u,v,w⟩ := (F.2.2.2.2.2.2.2.2.2.2.2.2.2.2.2.2.2.2.2.2.2.2.2.2.2.1) c h
    --> u : ∑ k ∈ range (ln_A (4 + c)), lc_A (4 + c) k / la_A (4 + c) k * Real.exp (-1) ≤ er_A c
    --> v : ∀ k < ln_A (4 + c), 0 < la_A (4 + c) k;  w : ∀ k < ln_A (4 + c), 0 ≤ lc_A (4 + c) k
    rw [le_div_iff₀ (by positivity), FLe F (by omega), sum_mul]
    --> ⊢ ∑ i ∈ range (ln_A (4 + c)), lc_A (4 + c) i * Ga (la_A (4 + c) i) ‖x - Rc c‖ * ‖x - Rc c‖ ^ 2 ≤ er_A c
    refine (sum_le_sum fun k m => ?_).trans u
    --> k : ℕ;  m : k ∈ range (ln_A (4 + c))
    --> ⊢ lc_A (4 + c) k * Ga (la_A (4 + c) k) ‖x - Rc c‖ * ‖x - Rc c‖ ^ 2 ≤ lc_A (4 + c) k / la_A (4 + c) k * Real.exp (-1)
    have v := v k (mem_range.1 m)
    --> v : 0 < la_A (4 + c) k
    have w := w k (mem_range.1 m)
    --> w : 0 ≤ lc_A (4 + c) k
    refine le_trans (le_of_eq ?_) (mul_le_mul_of_nonneg_left (Real.mul_exp_neg_le_exp_neg_one (la_A (4+c) k * ‖x-Rc c‖^2)) (div_nonneg w v.le))
    --> ⊢ … = lc_A (4 + c) k / la_A (4 + c) k * (la_A (4 + c) k * ‖x - Rc c‖ ^ 2 * Real.exp (-(la_A (4 + c) k * ‖x - Rc c‖ ^ 2)))
    rw [Ga, neg_mul]; field_simp) G
  --> B : ∀ c ∈ range 3, pot (fun x => FL (4 + c) ‖x - Rc c‖) g ≤ 4 * er_A c * kin g
  have A := sum_nonneg A
  --> A : 0 ≤ ∑ i ∈ range 3, (qf (al_A i) (fun x => FL i ‖x - Rc i‖) g + ∑ j ∈ range (n0_A i), ip (xx (bs_A i + j)) g ^ 2)
  have B := sum_le_sum B
  --> B : ∑ i ∈ range 3, pot (fun x => FL (4 + i) ‖x - Rc i‖) g ≤ ∑ i ∈ range 3, 4 * er_A i * kin g
  have C := mul_le_mul_of_nonneg_right (F.2.2.2.2.2.2.2.2.2.2.2.2.2.2.2.2.2.2.2.2.2.2.2.2.2.2.2.2.2.2.2.2.2.2.2.1).2.2.2.2.1 (kin_nn g)
  --> C : (∑ c ∈ range 3, (al_A c + 16 * er_A c)) * kin g ≤ al_A 3 * kin g
  have e : pot (VO 3) g = _ := (HI.sum (range 3) fun c => hpot (b c c) G.2.1).eq fun x => by rw [VO3 F, sum_mul]
  --> e : pot (VO 3) g = ∑ i ∈ range 3, pot (fun x => FL i ‖x - Rc i‖) g
  have f : pot (VO 5) g = _ := (HI.sum (range 3) fun c => hpot (b (4+c) c) G.2.1).eq fun x => by rw [VO5 F, sum_mul]
  --> f : pot (VO 5) g = ∑ i ∈ range 3, pot (fun x => FL (4 + i) ‖x - Rc i‖) g
  simp only [qf, e, f, sum_range_succ, sum_range_zero] at A B C ⊢; linarith only [A,B,C]
lemma ob : OB (al_A 3) (fun x => VO 3 x - VO 5 x) M_A fP OO_A bn_A (fun j => xx (be_A+j)) de_A := by
  intro g G
  --> g : Space → ℝ;  G : g ∈ Good
  --> ⊢ 0 ≤ (al_A 3 / 2 * kin g + pot (fun x => VO 3 x - VO 5 x) g + de_A * ip g g + QF (range M_A) OO_A fun p => ip (fP p) g) + ∑ k ∈ range bn_A, ip ((fun j => xx (be_A + j)) k) g ^ 2
  obtain ⟨d,hM,hb,-⟩ := (F.2.2.2.2.2.2.2.2.2.2.2.2.2.2.2.2.2.2.2.2.2.2.2.2.2.2.2.2.2.2.2.2.2.2.2.1)
  --> d : 0 < de_A;  hM : M_A ≤ nm_A;  hb : be_A + bn_A ≤ nm_A
  obtain ⟨m,hm⟩ : ∃ m : ℕ → ℝ, ∀ k, ip (xx k) g = m k := ⟨_, fun _ => rfl⟩
  have T := IsT.lc (range nm_A) m fun k => vfT (nm_A+k)
  --> T : IsT (∑ i ∈ range nm_A, m i • vf 0 (nm_A + i)) (∑ i ∈ range nm_A, m i • vf 1 (nm_A + i))
  let χ (k) := ∑ i ∈ range nm_A, La_A k i • xx i
  have cq (k) : Sq (χ k) := sq_lc xq
  have vq (k) := (vfT (nm_A+k)).1.2.1
  --> vq : ∀ (k : ℕ), Sq (vf 0 (nm_A + k))
  have A := stage2 (θ := al_A 3) (VOb 3) (VOb 5) (fun x => by
    --> x : Space  ⊢ 0 ≤ VO 5 x
    rw [VO5 F]; exact sum_nonneg fun c h => sum_nonneg fun k l => mul_nonneg (((F.2.2.2.2.2.2.2.2.2.2.2.2.2.2.2.2.2.2.2.2.2.2.2.2.2.1) c (mem_range.1 h)).2.2.2 k (mem_range.1 l)) (Real.exp_pos _).le) T G (sq_lc (s := range nm_A) (c := m) cq) d
  have B := st1 F (Good.sub_mem G T.1)
  --> B : 0 ≤ qf (al_A 3) (VO 3) (g - ∑ i ∈ range nm_A, m i • vf 0 (nm_A + i)) - 2 * pot (VO 5) (g - ∑ i ∈ range nm_A, m i • vf 0 (nm_A + i)) + ∑ c ∈ range 3, ∑ j ∈ range (n0_A c), ip (xx (bs_A c + j)) (g - ∑ i ∈ range nm_A, m i • vf 0 (nm_A + i)) ^ 2
  have C : 0 ≤ QF (range nm_A) (fun k l => MM_A k l) m := (F.2.2.2.2.2.2.2.2.2.2.2.2.2.2.2.2.2.2.2.2.2.2.2.2.2.2.2.2.2.2.2.2.2.2.2.2.2.1) m
  have z : (0:ℝ) = al_A 5 := by simp [(F.2.2.2.2.2.2.2.2.2.2.2.2.2.2.2.2.2.2.2.2.2.2.2.1).2]
  have ol (o) : opr (al_A o) (VO o) (∑ k ∈ range nm_A, m k • vf 0 (nm_A+k)) (∑ k ∈ range nm_A, m k • vf 1 (nm_A+k)) = ∑ k ∈ range nm_A, m k • vo o (nm_A+k) := opr_lc ..
  have oq (o k) := voq o (nm_A+k)
  --> oq : ∀ (o k : ℕ), Sq (vo o (nm_A + k))
  rw [z, ol, ol, ip_qf vq (oq _), ip_qf vq (oq _), ip_qf (oq _) (oq _), ip_comm _ (∑ k ∈ range nm_A, m k • χ k), ip_qf cq (oq _), ip_qf cq cq] at A
  have e1 : ip (∑ k ∈ range nm_A, m k • χ k) g = QF (range nm_A) La_A m := by
    rw [ip_lc cq G.2.1]; /-> ⊢ ∑ i ∈ range nm_A, m i * ip (χ i) g = QF (range nm_A) La_A m -/ simp only [χ, ip_lc xq G.2.1, hm, QF, mul_sum, mul_assoc]
  have e2 (k l) : ∑ i ∈ range nm_A, La_A k i * XR_A i l = 2 * ip (χ k) (vo 3 (nm_A+l)) - ip (χ k) (χ l) := by
    rw [ip_lc xq (oq ..), ip_lc xq (cq l), mul_sum, ← sum_sub_distrib]; refine sum_congr rfl fun i _ => ?_
    --> i : ℕ;  x✝ : i ∈ range nm_A
    --> ⊢ La_A k i * XR_A i l = 2 * (La_A k i * ip (xx i) (vo 3 (nm_A + l))) - La_A k i * ip (xx i) (χ l)
    rw [ip_lc' xq (xq i), ip_comm _ (vo _ _)]; simp only [XR_A, XA_A, XX_A, vve F, xx]; /-> ⊢ La_A k i * (2 * ip (vo 3 (nm_A + l)) (vo (op_A i) i) - ∑ x ∈ range nm_A, La_A l x * ip (vo (op_A i) i) (vo (op_A x) x)) = 2 * (La_A k i * ip (vo 3 (nm_A + l)) (vo (op_A i) i)) - La_A k i * ∑ x ∈ range nm_A, La_A l x * ip (vo (op_A i) i) (vo (op_A x) x) -/ ring
  have e3 : QF (range nm_A) (fun k l => ∑ c ∈ range 3, ∑ j ∈ range (n0_A c), XB_A (bs_A c+j) k * XB_A (bs_A c+j) l) m = ∑ c ∈ range 3, ∑ j ∈ range (n0_A c), ip (xx (bs_A c+j)) (g - ∑ k ∈ range nm_A, m k • vf 0 (nm_A+k))^2 := by
    simp only [QF_sum, QF_one, ← sq]; refine sum_congr rfl fun c a => sum_congr rfl fun j b => ?_
    --> c : ℕ;  a : c ∈ range 3;  j : ℕ;  b : j ∈ range (n0_A c)
    --> ⊢ (∑ i ∈ range nm_A, m i * XB_A (bs_A c + j) i) ^ 2 = …
    have : bs_A c+j < nm_A := by have := ((F.2.2.2.2.2.2.2.2.2.2.2.2.2.2.2.2.2.2.2.2.2.2.2.2.2.2.2.2.2.2.2.2.2.2.2.2.1) c (mem_range.1 a)).1; have := mem_range.1 b; /-> this✝ : bs_A c + n0_A c ≤ nm_A;  this : j < n0_A c -/ omega
    rw [ip_sub' G.2.1 T.1.2.1 (xq _), hm, ip_comm, ip_lc vq (xq _)]; /-> ⊢ … = (m (bs_A c + j) - ∑ i ∈ range nm_A, m i * ip (vf 0 (nm_A + i)) (xx (bs_A c + j))) ^ 2 -/ simp [XB_A, mul_sub, kd, this, vve F, vo4 F, xx]
  have e4 : QF (range nm_A) (fun k l => ∑ j ∈ range bn_A, kd k (be_A+j) * kd l (be_A+j)) m = ∑ j ∈ range bn_A, ip (xx (be_A+j)) g^2 := by
    simp only [QF_sum, QF_one, ← sq]; refine sum_congr rfl fun j b => ?_
    --> j : ℕ;  b : j ∈ range bn_A
    --> ⊢ (∑ i ∈ range nm_A, m i * kd i (be_A + j)) ^ 2 = ip (xx (be_A + j)) g ^ 2
    simp [kd, hm, show be_A+j < nm_A by have := mem_range.1 b; /-> this : j < bn_A -/ omega]
  have e5 : QF (range nm_A) (fun k l => if k < M_A ∧ l < M_A then OO_A k l else 0) m = QF (range M_A) OO_A fun p => ip (fP p) g := by
    symm; refine sum_subset_zero_on_sdiff (range_mono hM) (fun k h => by simp at h; simp [h.2.not_gt]) fun k a =>
      sum_subset_zero_on_sdiff (range_mono hM) (fun k h => by simp at h; simp [h.2.not_gt]) fun l b => ?_
    --> k : ℕ;  a : k ∈ range M_A;  l : ℕ;  b : l ∈ range M_A
    --> ⊢ (fun p => ip (fP p) g) k * OO_A k l * (fun p => ip (fP p) g) l = m k * … k l * m l
    rw [mem_range] at a b; /-> a : k < M_A;  b : l < M_A -/ simp [a, b, ← xP F a, ← xP F b, hm]
  simp only [MM_A, e2, QF_add, QF_sub, QF_mul, e3, e4, e5, vve F, vo4 F] at C
  rw [e1] at A
  linarith only [A,B,C]
lemma lower {ψ} (T : Ts ψ) (P : Pauli 9 ψ) (N : ip ψ ψ = 1) : (-388.0250) ≤ EE zl_A ψ := by
  have cp : Continuous fun r => 1/FL 14 |r| := continuous_const.div (by fun_prop) fun r => (pch F (abs_nonneg r)).1.ne'
  have cU : Continuous fun x => VO 3 x - VO 5 x := (VOb 3).1.sub (VOb 5).1
  have A := many (u := fun x y => 1/FL 14 ‖x-y‖) T P N cU (continuous_const.div (by fun_prop) fun r => (pch F (norm_nonneg _)).1.ne') (fun p => ⟨(fPG p).1.continuous.measurable, (fPG p).2.1⟩) (fun _ => xo _) (fPo F) (ob F) (tb F) (sosX F)
  --> A : c0_A - 18 * de_A - 2 * ∑ k ∈ range bn_A, ip (xx (be_A + k)) (xx (be_A + k)) ≤ ES (al_A 3) (fun x => VO 3 x - VO 5 x) (fun x y => 1 / FL 14 ‖x - y‖) ψ
  have B := sum_le_sum (s := range 3) fun c h => cmp1 T (Rc c) (by fun_prop) (by norm_num) (chk F ((F.2.2.2.2.2.2.2.2.2.2.2.2.2.2.2.2.2.2.2.2.2.2.2.2.1) c (mem_range.1 h)) (by simp at h; omega) (by simp at h; omega) (by simp at h; /-> c : ℕ;  h : c < 3  ⊢ 4 + c < 17 -/ omega))
  --> B : ∑ i ∈ range 3, V1 (fun x => FL i ‖x - Rc i‖ - FL (10 + i) ‖x - Rc i‖ - FL (4 + i) ‖x - Rc i‖ - kap_A i) ψ ≤ ∑ i ∈ range 3, (-zl_A i * att (Rc i) ψ + 4 * 1e-7 * KK ψ)
  have c2 : Continuous fun r => 1/FL 14 |r| + FL 13 r - cu_A := (cp.add (FLc 13)).sub continuous_const
  have C := cmp2 T (z := 1) c2 le_rfl fun r p => by simpa [abs_of_pos p] using (pch F p.le).2 p
  --> C : V2 (fun x y => 1 / FL 14 |‖x - y‖| + FL 13 ‖x - y‖ - cu_A) ψ ≤ 1 * rep ψ + 68 * 0 * KK ψ
  have E := (((hV1 T cU).add ((hV2 T cp).mul (1/2))).sub ((hip T.cc.sq T.cc.sq).mul (18 * ∑ c ∈ range 3, kap_A c + 153*cu_A + ons_A/2))).le
    ((HI.sum (range 3) fun c => hV1 T (U := fun x => FL c ‖x-Rc c‖ - FL (10+c) ‖x-Rc c‖ - FL (4+c) ‖x-Rc c‖ - kap_A c) (by fun_prop)).add ((hV2 T c2).mul (1/2))) fun x => by
      --> x : Cf
      --> ⊢ (∑ i, (VO 3 (x i) - VO 5 (x i))) * ψ x ^ 2 + 1 / 2 * ((∑ p ∈ off, 1 / FL 14 |‖x p.1 - x p.2‖|) * ψ x ^ 2) - (18 * ∑ c ∈ range 3, kap_A c + 153 * cu_A + ons_A / 2) * (ψ x * ψ x) ≤ ∑ i ∈ range 3, (∑ i_1, (FL i ‖x i_1 - Rc i‖ - FL (10 + i) ‖x i_1 - Rc i‖ - FL (4 + i) ‖x i_1 - Rc i‖ - kap_A i)) * ψ x ^ 2 + 1 / 2 * ((∑ p ∈ off, (1 / FL 14 |‖x p.1 - x p.2‖| + FL 13 ‖x p.1 - x p.2‖ - cu_A)) * ψ x ^ 2)
      have := onse F x
      --> this : 2 * ∑ c ∈ range 3, ∑ i, FL (10 + c) ‖x i - Rc c‖ - ons_A ≤ ∑ p ∈ off, FL 13 ‖x p.1 - x p.2‖
      simp only [VO3 F, VO5 F, sum_range_succ, sum_range_zero, sum_add_distrib, sum_sub_distrib, sum_const, card_off, card_fin, nsmul_eq_mul, Nat.cast_ofNat] at this ⊢
      --> this : 2 * (0 + ∑ i, FL (10 + 0) ‖x i - Rc 0‖ + ∑ i, FL (10 + 1) ‖x i - Rc 1‖ + ∑ i, FL (10 + 2) ‖x i - Rc 2‖) - ons_A ≤ ∑ p ∈ off, FL 13 ‖x p.1 - x p.2‖
      --> ⊢ (long)
      linear_combination ψ x^2/2 * this
  --> E : V1 (fun x => VO 3 x - VO 5 x) ψ + 1 / 2 * V2 (fun x y => 1 / FL 14 |‖x - y‖|) ψ - (18 * ∑ c ∈ range 3, kap_A c + 153 * cu_A + ons_A / 2) * ip ψ ψ ≤ ∑ i ∈ range 3, V1 (fun x => FL i ‖x - Rc i‖ - FL (10 + i) ‖x - Rc i‖ - FL (4 + i) ‖x - Rc i‖ - kap_A i) ψ + 1 / 2 * V2 (fun x y => 1 / FL 14 |‖x - y‖| + FL 13 ‖x - y‖ - cu_A) ψ
  have L := (F.2.2.2.2.2.2.2.2.2.2.2.2.2.2.2.2.2.2.2.2.2.2.2.2.2.2.2.2.2.2.2.2.2.2.2.2.2.2.1)
  --> L : -388.0250 ≤ c0_A - 18 * de_A - 2 * ∑ j ∈ range bn_A, XX_A (be_A + j) (be_A + j) - 18 * ∑ c ∈ range 3, kap_A c - 153 * cu_A - ons_A / 2
  have K := mul_le_mul_of_nonneg_right (F.2.2.2.2.2.2.2.2.2.2.2.2.2.2.2.2.2.2.2.2.2.2.2.2.2.2.2.2.2.2.2.2.2.2.2.1).2.2.2.1 (KK_nn ψ)
  --> K : al_A 3 * KK ψ ≤ 0.9999975 * KK ψ
  simp only [XX_A, vve F] at L
  --> L : -388.0250 ≤ c0_A - 18 * de_A - 2 * ∑ j ∈ range bn_A, ip (vo (op_A (be_A + j)) (be_A + j)) (vo (op_A (be_A + j)) (be_A + j)) - 18 * ∑ c ∈ range 3, kap_A c - 153 * cu_A - ons_A / 2
  simp only [ES_eq, xx] at A
  --> A : c0_A - 18 * de_A - 2 * ∑ k ∈ range bn_A, ip (vo (op_A (be_A + k)) (be_A + k)) (vo (op_A (be_A + k)) (be_A + k)) ≤ al_A 3 / 2 * KK ψ + V1 (fun x => VO 3 x - VO 5 x) ψ + 1 / 2 * V2 (fun x y => 1 / FL 14 ‖x - y‖) ψ
  simp only [abs_norm, N] at C E
  --> C : V2 (fun x y => 1 / FL 14 ‖x - y‖ + FL 13 ‖x - y‖ - cu_A) ψ ≤ 1 * rep ψ + 68 * 0 * KK ψ
  --> E : V1 (fun x => VO 3 x - VO 5 x) ψ + 1 / 2 * V2 (fun x y => 1 / FL 14 ‖x - y‖) ψ - … * 1 ≤ … + 1 / 2 * V2 (fun x y => 1 / FL 14 ‖x - y‖ + FL 13 ‖x - y‖ - cu_A) ψ
  simp only [EE, sum_range_succ, sum_range_zero] at B E L ⊢
  --> B : 0 + V1 (fun x => FL 0 ‖x - Rc 0‖ - FL (10 + 0) ‖x - Rc 0‖ - FL (4 + 0) ‖x - Rc 0‖ - kap_A 0) ψ + V1 (fun x => FL 1 ‖x - Rc 1‖ - FL (10 + 1) ‖x - Rc 1‖ - FL (4 + 1) ‖x - Rc 1‖ - kap_A 1) ψ + V1 (fun x => FL 2 ‖x - Rc 2‖ - FL (10 + 2) ‖x - Rc 2‖ - FL (4 + 2) ‖x - Rc 2‖ - kap_A 2) ψ ≤ 0 + (-zl_A 0 * att (Rc 0) ψ + 4 * 1e-7 * KK ψ) + (-zl_A 1 * att (Rc 1) ψ + 4 * 1e-7 * KK ψ) + (-zl_A 2 * att (Rc 2) ψ + 4 * 1e-7 * KK ψ)
  --> E : … - (18 * (0 + kap_A 0 + kap_A 1 + kap_A 2) + 153 * cu_A + ons_A / 2) * 1 ≤ 0 + V1 (fun x => FL 0 ‖x - Rc 0‖ - FL (10 + 0) ‖x - Rc 0‖ - FL (4 + 0) ‖x - Rc 0‖ - kap_A 0) ψ + V1 (fun x => FL 1 ‖x - Rc 1‖ - FL (10 + 1) ‖x - Rc 1‖ - FL (4 + 1) ‖x - Rc 1‖ - kap_A 1) ψ + V1 (fun x => FL 2 ‖x - Rc 2‖ - FL (10 + 2) ‖x - Rc 2‖ - FL (4 + 2) ‖x - Rc 2‖ - kap_A 2) ψ + …
  --> L : -388.0250 ≤ … - 18 * (0 + kap_A 0 + kap_A 1 + kap_A 2) - 153 * cu_A - ons_A / 2
  --> ⊢ -388.0250 ≤ 1 / 2 * KK ψ + 1 / 2 * rep ψ - (0 + zl_A 0 * att (Rc 0) ψ + zl_A 1 * att (Rc 1) ψ + zl_A 2 * att (Rc 2) ψ)
  linarith only [A,B,C,E,L,K,KK_nn ψ]
end PA
end
end
section
open MeasureTheory Finset Numerics
noncomputable section
namespace PB
variable (F : Facts)
def FL (t : ℕ) (r : ℝ) := ∑ k ∈ range (ln_B t), lc_B t k * Ga |la_B t k| r
lemma FLb (t) : BC (FL t) := BC.sum fun _ => (BC.const _).mul (Gab (abs_nonneg _))
@[fun_prop] lemma FLc (t) : Continuous (FL t) := (FLb t).1
def WL (t : ℕ) (x : Space) := FL t ‖x - Rc (lcen_B t)‖
lemma WLb (t) : BC (WL t) := (FLb t).comp (by fun_prop)
lemma gap (e) : 0 < ga_B e := by unfold ga_B; split_ifs with h; /-> h : 0 < gx_B e  ⊢ 0 < gx_B e -/ exacts [h, one_pos]
def gp (e i j k : ℕ) := gk_B e • pr (ga_B e) (gb_B e 1) (gb_B e 2) i j k
lemma gb0 (e) : gb_B e 0 = 0 := by simp [gb_B]
scoped macro "memo" a:ident b:ident : tactic => `(tactic| (simp only [$a:ident, $b:ident]; split_ifs with h; simp only [h]; rfl))
lemma mom1e (s t e f i j k) : mom1_B s t e f i j k = mom0_B s t e f i j k := by
  simp only [mom1_B]; split_ifs; /-> h✝ : qh_B (mid1_B s t e f) = 0  ⊢ mom0_B s t e f i j k = mom0_B s t e f i j k -/ rfl
  --> h✝ : ¬qh_B (mid1_B s t e f) = 0
  --> ⊢ gk_B e * gk_B f * ∑ u ∈ range (ln_B s), ∑ v ∈ range (ln_B t), mt_B s t e f u v i j k (qo_B (mid1_B s t e f) + u * ln_B t + v) = mom0_B s t e f i j k
  unfold mom0_B; refine congrArg _ (sum_congr rfl fun u _ => sum_congr rfl fun v _ => ?_)
  --> u : ℕ;  x✝¹ : u ∈ range (ln_B s);  v : ℕ;  x✝ : v ∈ range (ln_B t)
  --> ⊢ … = wk_B s u * wk_B t v * m3 (wa_B s u + wa_B t v + (ga_B e + ga_B f)) (wy_B s u + wy_B t v + (gb_B e 1 + gb_B f 1)) (wz_B s u + wz_B t v + (gb_B e 2 + gb_B f 2)) i j k
  unfold mt_B; split_ifs with h
  --> ⊢ HX_B (i / 2) … * HY_B j (qo_B (mid1_B s t e f) + u * ln_B t + v) * HZ_B k (qo_B (mid1_B s t e f) + u * ln_B t + v) = …
  · simp only [HX_B, HY_B, HZ_B, yw_B, ys_B, ya_B, yb_B, yc_B, h, if_true, m3, hm0, mul_one, mul_assoc]
  --> ⊢ … = wk_B s u * wk_B t v * m3 (wa_B s u + wa_B t v + (ga_B e + ga_B f)) (wy_B s u + wy_B t v + (gb_B e 1 + gb_B f 1)) (wz_B s u + wz_B t v + (gb_B e 2 + gb_B f 2)) i j k
  · rfl
lemma moi (s t e f i j k i' j' k') : HI (fun x => WL s x * WL t x * (gp e i j k x * gp f i' j' k' x)) (mom_B s t e f (i+i') (j+j') (k+k')) := by
  have p (s t u v e f) : 0 < wa_B s u + wa_B t v + (ga_B e + ga_B f) := by have := gap e; have := gap f; unfold wa_B; /-> this✝ : 0 < ga_B e;  this : 0 < ga_B f  ⊢ 0 < |la_B s u| + |la_B t v| + (ga_B e + ga_B f) -/ positivity
  have a (s t e f n) : mo_B s t e f n = moD_B s t e f n := by memo mo_B moT_B
  have b (s t e f i j k) : mom0_B (min s t) (max s t) (min e f) (max e f) i j k = mom0_B s t e f i j k := by
    have x (e f) : mom0_B t s e f i j k = mom0_B s t e f i j k := by unfold mom0_B; rw [sum_comm]; congr 1; sc; ring_nf
    have y : mom0_B s t f e i j k = mom0_B s t e f i j k := by simp only [mom0_B, mul_comm (gk_B f), add_comm (ga_B f), add_comm (gb_B f _)]
    rcases le_total s t with h | h <;> rcases le_total e f with k | k <;> simp [h,k,x,y]
  have c (i j k) : mom_B s t e f i j k = mom0_B s t e f i j k := by
    simp only [mom_B]; split_ifs with h g
    --> h : i % 2 = 1  ⊢ 0 = mom0_B s t e f i j k
    · simp [mom0_B, m3e (p ..), Moo (p ..) h]
    --> h : ¬i % 2 = 1;  g : mx (rk i j k) 0 = i ∧ mx (rk i j k) 1 = j ∧ mx (rk i j k) 2 = k
    --> ⊢ mo_B (min s t) (max s t) (min e f) (max e f) (rk i j k) = mom0_B s t e f i j k
    · simp only [a, moD_B, mom1e, g, b]
    --> h : ¬i % 2 = 1;  g : ¬(mx (rk i j k) 0 = i ∧ mx (rk i j k) 1 = j ∧ mx (rk i j k) 2 = k)
    --> ⊢ mom0_B s t e f i j k = mom0_B s t e f i j k
    · rfl
  rw [c]
  --> ⊢ HI (fun x => WL s x * WL t x * (gp e i j k x * gp f i' j' k' x)) (mom0_B s t e f (i + i') (j + j') (k + k'))
  refine ((HI.sum _ fun u => HI.sum _ fun v => (pri (p s t u v e f) ..).mul _).mul _).cg (fun x => ?_) rfl
  --> x : Space
  --> ⊢ … = gk_B e * gk_B f * ∑ i_1 ∈ range (ln_B s), ∑ i_2 ∈ range (ln_B t), wk_B s i_1 * wk_B t i_2 * pr (wa_B s i_1 + wa_B t i_2 + (ga_B e + ga_B f)) (wy_B s i_1 + wy_B t i_2 + (gb_B e 1 + gb_B f 1)) (wz_B s i_1 + wz_B t i_2 + (gb_B e 2 + gb_B f 2)) (i + i') (j + j') (k + k') x
  simp only [WL, FL, Gap, sum_mul_sum]; simp only [sum_mul, mul_sum]
  rw [show i+i' = 0+0+(i+i') by simp, show j+j' = 0+0+(j+j') by simp, show k+k' = 0+0+(k+k') by simp]
  sc; rw [prm, prm, prm]; simp only [gp, wk_B, wy_B, wz_B, wa_B, Pi.smul_apply, smul_eq_mul]; /-> x✝² : x✝³ ∈ range (ln_B s);  x✝ : x✝¹ ∈ range (ln_B t)  ⊢ (long) -/ ring
def el (u j : ℕ) : Space → ℝ := ∑ t ∈ range (tn_B u j), tc_B u j t • gp (eg_B j) (tp_B u j t 0) (tp_B u j t 1) (tp_B u j t 2)
lemma el0 (j) : el 0 j = ∑ t ∈ range (pn (ep_B j)), (pco (ep_B j) t * gk_B (eg_B j)) • pr (ga_B (eg_B j)) (gb_B (eg_B j) 1) (gb_B (eg_B j) 2) (px (ep_B j) t 0) (px (ep_B j) t 1) (px (ep_B j) t 2) :=
  sum_congr (by simp [tn_B]) fun t h => by simp [tc_B, tp_B, tn_B, (mem_range.1 h).not_ge, gp, smul_smul]
lemma elT (j) : IsT (el 0 j) (el 1 j) := by
  have := IsT.lc (range (pn (ep_B j))) (fun t => pco (ep_B j) t * gk_B (eg_B j)) fun t => prT (gap (eg_B j)) (gb_B (eg_B j)) (gb0 _) (px (ep_B j) t)
  rw [← el0] at this; convert this using 1
  rw [el, tn_B, if_neg (by simp), sum_blk (·*15) (fun _ => 15) _ rfl (by intros; /-> a✝ : e✝ < pn (ep_B j)  ⊢ (e✝ + 1) * 15 = e✝ * 15 + 15 -/ ring)]
  refine sum_congr rfl fun t a => ?_
  --> t : ℕ;  a : t ∈ range (pn (ep_B j))  ⊢ (long)
  rw [smul_sum]; refine sum_congr rfl fun u b => ?_
  --> u : ℕ;  b : u ∈ range 15  ⊢ (long)
  rw [mem_range] at a b
  --> a : t < pn (ep_B j);  b : u < 15  ⊢ (long)
  simp only [tc_B, tp_B, tn_B, one_ne_zero, if_false, show ¬ pn (ep_B j)*15 ≤ t*15+u by omega, show (t*15+u)/15 = t by omega, show (t*15+u)%15 = u by omega, gp, smul_smul]
  congr 1; /-> ⊢ -pco (ep_B j) t / 2 * lap (ga_B (eg_B j)) (gb_B (eg_B j) (u / 5)) (px (ep_B j) t (u / 5)) (u % 5) * gk_B (eg_B j) = pco (ep_B j) t * gk_B (eg_B j) * (-lap (ga_B (eg_B j)) (gb_B (eg_B j) (u / 5)) (px (ep_B j) t (u / 5)) (u % 5) / 2) -/ ring
lemma rawi0 (u s j v t k) : HI (fun x => WL s x * el u j x * (WL t x * el v k x)) (raw0_B u s j v t k) := by
  have z (u j a) (x : ℝ) : (if tz_B u j a = 0 then 0 else tc_B u j a * x) = tc_B u j a * x := by by_cases h : tc_B u j a = 0 <;> simp [tz_B, h]
  simp only [raw0_B, z]
  --> ⊢ HI … (∑ x ∈ range (tn_B u j), tc_B u j x * ∑ x_1 ∈ range (tn_B v k), tc_B v k x_1 * mom_B s t (eg_B j) (eg_B k) (tp_B u j x 0 + tp_B v k x_1 0) (tp_B u j x 1 + tp_B v k x_1 1) (tp_B u j x 2 + tp_B v k x_1 2))
  refine (HI.sum _ fun a => (HI.sum _ fun b => (moi ..).mul _).mul _).cg (fun x => ?_) rfl
  --> x : Space
  --> ⊢ … = ∑ i ∈ range (tn_B u j), tc_B u j i * ∑ i_1 ∈ range (tn_B v k), tc_B v k i_1 * (WL s x * WL t x * (gp (eg_B j) (tp_B u j i 0) (tp_B u j i 1) (tp_B u j i 2) x * gp (eg_B k) (tp_B v k i_1 0) (tp_B v k i_1 1) (tp_B v k i_1 2) x))
  rw [mul_mul_mul_comm]; simp only [el, Finset.sum_apply, Pi.smul_apply, smul_eq_mul, sum_mul_sum]; simp only [mul_sum]; sc; ring
lemma rawi (u s j v t k) : HI (fun x => WL s x * el u j x * (WL t x * el v k x)) (raw_B u s j v t k) := by
  have sy (u s j v t k) : raw0_B u s j v t k = raw0_B v t k u s j := (rawi0 u s j v t k).2.symm.trans ((rawi0 v t k u s j).eq fun _ => mul_comm ..)
  have e (u s j v t k) : raw1_B u s j v t k = raw0_B u s j v t k := by
    unfold raw1_B; split_ifs with a b c
    --> a : j < t0_B ∨ k < t0_B ∨ u ≠ 1 ∨ s ≠ 3  ⊢ raw0_B u s j v t k = raw0_B u s j v t k
    · rfl
    --> a : ¬(j < t0_B ∨ k < t0_B ∨ u ≠ 1 ∨ s ≠ 3);  b : v = 1 ∧ t = 3
    --> ⊢ RT_B (max j k) (min j k) = raw0_B u s j v t k
    · obtain ⟨rfl,rfl,rfl,rfl⟩ : u = 1 ∧ s = 3 ∧ v = 1 ∧ t = 3 := by omega
      --> ⊢ RT_B (max j k) (min j k) = raw0_B 1 3 j 1 3 k
      rw [RT_B, if_pos (by omega)]; rcases le_total j k with h | h
      --> h : j ≤ k  ⊢ raw0_B 1 3 (max j k) 1 3 (min j k) = raw0_B 1 3 j 1 3 k
      · rw [max_eq_right h, min_eq_left h, sy]
      --> h : k ≤ j  ⊢ raw0_B 1 3 (max j k) 1 3 (min j k) = raw0_B 1 3 j 1 3 k
      · rw [max_eq_left h, min_eq_right h]
    --> a : ¬(j < t0_B ∨ k < t0_B ∨ u ≠ 1 ∨ s ≠ 3);  b : ¬(v = 1 ∧ t = 3);  c : v = 0 ∧ t < 4
    --> ⊢ RW_B j k t = raw0_B u s j v t k
    · obtain ⟨rfl,rfl,rfl⟩ : u = 1 ∧ s = 3 ∧ v = 0 := by omega
      --> ⊢ RW_B j k t = raw0_B 1 3 j 0 t k
      rw [RW_B, if_pos (by omega)]
    --> a : ¬(j < t0_B ∨ k < t0_B ∨ u ≠ 1 ∨ s ≠ 3);  b : ¬(v = 1 ∧ t = 3);  c : ¬(v = 0 ∧ t < 4)
    --> ⊢ raw0_B u s j v t k = raw0_B u s j v t k
    · rfl
  rw [raw_B, e, e, sy v, ite_self]; /-> ⊢ HI (fun x => WL s x * el u j x * (WL t x * el v k x)) (raw0_B u s j v t k) -/ exact rawi0 ..
def VO (o : ℕ) (x : Space) := ∑ s ∈ range (no_B o), WL (so_B o+s) x
lemma VOb (o) : BC (VO o) := BC.sum fun _ => WLb _
def oe (o j : ℕ) := opr (al_B o) (VO o) (el 0 j) (el 1 j)
lemma oeq (o j) : Sq (oe o j) := oprq (VOb o) (elT j)
lemma zm (a x : ℝ) : (if a = 0 then 0 else a * x) = a * x := by split_ifs with h <;> simp [h]
def ors (i : ℕ) : Space → ℝ := ∑ e ∈ range (nb_B 6), RR_B 6 i e • el 0 e
def fP (p : ℕ) : Space → ℝ := ∑ e ∈ range (nb_B (hl (an_B p))), RR_B (hl (an_B p)) (ra_B p) e • hg (an_B p) (ex_B (hl (an_B p)) e)
lemma exp' (l e) : 0 < ex_B l e := gap _
lemma fPG (p) : fP p ∈ Good := mem_lc fun _ => hgG (exp' ..) _
include F
lemma lan {t k} (h : t < 17) (a : k ∈ range (ln_B t)) : 0 ≤ la_B t k := (F.2.2.1).1 t h k (mem_range.1 a)
lemma FLe {t} (h : t < 17) (r) : FL t r = ∑ k ∈ range (ln_B t), lc_B t k * Ga (la_B t k) r := sum_congr rfl fun k a => by rw [abs_of_nonneg (lan F h a)]
lemma FL16 (r) : FL 16 r = 0 := by simp [FL, (F.2.2.1).2.1]
lemma WL3 (x) : WL 3 x = 1 := by simp [WL, FL, (F.2.2.1).2.2, Ga]
lemma oge (o j p k) : og_B o j p k = ip (oe o j) (oe p k) := by
  have a : og_B o j p k = ogD_B o j p k := by memo og_B ogT_B
  have b (u s) : HI (fun x => WL s x * el u j x * oe p k x) (oh_B u s j p k) := by
    rw [oh_B, zm]
    --> ⊢ HI … (al_B p * raw_B u s j 1 3 k + ∑ t ∈ range (no_B p), raw_B u s j 0 (so_B p + t) k)
    exact (((rawi ..).mul _).add (HI.sum _ fun t => rawi ..)).cg (fun x => by simp [oe, opr, VO, WL3 F, ← mul_sum, ← sum_mul]; ring) rfl
  rw [a, ogD_B, zm]
  --> ⊢ al_B o * oh_B 1 3 j p k + ∑ s ∈ range (no_B o), oh_B 0 (so_B o + s) j p k = ip (oe o j) (oe p k)
  exact ((((b ..).mul _).add (HI.sum _ fun t => b ..)).eq fun x => by generalize oe p k = g; simp [oe, opr, VO, WL3 F, ← sum_mul]; ring).symm
lemma op4 (f t) : opr (al_B 4) (VO 4) f t = f := by simp [opr, VO, (F.2.2.2.1).2, WL3 F]
lemma oe4 (j) : oe 4 j = el 0 j := op4 F ..
lemma RRo {t i j} (h : t < 7) (a : i < nr_B t) (b : j < nr_B t) : BF (range (nb_B t)) (S0_B t) (RR_B t i) (RR_B t j) = dl i j := by
  have s (e f) : S0_B t e f = S0_B t f e := by simp only [S0_B, oge F, ip_comm, add_comm]
  exact (BF_comp _ _ _ _ _ _).trans (gschmidt (G := GM_B t) (fun _ _ => BF_comm s _ _) (GS_B · t) (fun k i => by
    --> a : i✝ < nr_B t;  k : ℕ
    --> ⊢ GS_B (k + 1) t i = if i < k + 1 then GS_B k t i else fun j => GS_B k t i j - BF (range (nr_B t)) (GM_B t) (GS_B k t i) (GS_B k t k) / BF (range (nr_B t)) (GM_B t) (GS_B k t k) (GS_B k t k) * GS_B k t k j
    ext j; rw [GS_B]; simp only [Nat.add_one_ne_zero, if_false, Nat.add_sub_cancel]; split_ifs <;> rfl) ((F.2.2.2.2.2.2.2.2.2.2.2.1) t h) a b)
lemma fPo : ∀ p < M_B, ∀ q < M_B, ip (fP p) (fP q) = dl p q := fun p a q b => by
  --> ⊢ ip (fP p) (fP q) = dl p q
  obtain ⟨x,y,z⟩ := (F.2.2.2.2.2.2.2.2.2.2.2.2.1) p a
  --> x : an_B p < 36;  y : ra_B p < nr_B (hl (an_B p))
  --> z : ∀ q < M_B, p = q ∨ an_B p ≠ an_B q ∨ ra_B p ≠ ra_B q
  obtain ⟨u,v,-⟩ := (F.2.2.2.2.2.2.2.2.2.2.2.2.1) q b
  --> u : an_B q < 36;  v : ra_B q < nr_B (hl (an_B q))
  rw [fP, fP, ip_bf (fun _ => (hgG (exp' ..) _).2.1) (fun _ => (hgG (exp' ..) _).2.1)]; simp only [hgo F x u (exp' ..) (exp' ..)]
  --> ⊢ ∑ x ∈ range (nb_B (hl (an_B p))), ∑ x_1 ∈ range (nb_B (hl (an_B q))), RR_B (hl (an_B p)) (ra_B p) x * (dl (an_B p) (an_B q) * (√Real.pi ^ 3 * (1 / √(ex_B (hl (an_B p)) x + ex_B (hl (an_B q)) x_1)) ^ (hl (an_B p) + hl (an_B q) + 3))) * RR_B (hl (an_B q)) (ra_B q) x_1 = dl p q
  by_cases e : an_B p = an_B q
  --> e : an_B p = an_B q
  · rw [← e] at v ⊢
    --> v : ra_B q < nr_B (hl (an_B p))
    --> ⊢ ∑ x ∈ range (nb_B (hl (an_B p))), ∑ x_1 ∈ range (nb_B (hl (an_B p))), RR_B (hl (an_B p)) (ra_B p) x * (dl (an_B p) (an_B p) * (√Real.pi ^ 3 * (1 / √(ex_B (hl (an_B p)) x + ex_B (hl (an_B p)) x_1)) ^ (hl (an_B p) + hl (an_B p) + 3))) * RR_B (hl (an_B p)) (ra_B q) x_1 = dl p q
    have l := (F.1 _ x).1
    --> l : hl (an_B p) < 6
    have : dl p q = dl (ra_B p) (ra_B q) := if_congr ⟨congrArg _, by have := z q b; omega⟩ rfl rfl
    rw [this, ← RRo F (by omega) y v]; /-> ⊢ … = BF (range (nb_B (hl (an_B p)))) (S0_B (hl (an_B p))) (RR_B (hl (an_B p)) (ra_B p)) (RR_B (hl (an_B p)) (ra_B q)) -/ simp [BF, S0_B, l.ne, dl]
  --> e : ¬an_B p = an_B q
  · simp [dl, e, mt (congrArg an_B) e]
lemma lowe {z e r h x : ℝ} {t u v n i} (a : t < 17) (b : u < 17) (c : v < 17) (p : 0 < r) (e0 : 0 ≤ e) (e1 : 0 ≤ e + min z 0 * gr r h 1) (n0 : n ≠ 0)
    (x0 : 0 < x ∨ z = 0 ∧ e = 0) (l : gr r h i ≤ x) (m : i ≠ n → x ≤ gr r h (i+1)) : low_B z e t u v r h n i ≤ z/x + e/x^2 + FL t x - FL u x + FL v x := by
  have xn := (grn p h i).trans l
  --> xn : 0 ≤ x
  unfold low_B; split_ifs with i0 i1
  --> i0 : i = 0  ⊢ head_B z e t u v (gr r h 1) ≤ z / x + e / x ^ 2 + FL t x - FL u x + FL v x
  · subst i0
    --> l : gr r h 0 ≤ x;  m : 0 ≠ n → x ≤ gr r h (0 + 1)
    have m := m n0.symm
    --> m : x ≤ gr r h (0 + 1)
    have g := grp p h (i := 1) (by simp)
    --> g : 0 < gr r h 1
    generalize gr r h 1 = y at *
    --> y : ℝ;  e1 : 0 ≤ e + min z 0 * y;  m✝ : 0 ≠ n → x ≤ y;  m : x ≤ y;  g : 0 < y
    --> ⊢ head_B z e t u v y ≤ z / x + e / x ^ 2 + FL t x - FL u x + FL v x
    have k {t} (a : t < 17) (g) : hd_B t g (y^2) ≤ g * FL t x := by
      rw [FLe F a, mul_sum]; refine sum_le_sum fun k h => ?_
      --> l : gr r h✝ 0 ≤ x;  k : ℕ;  h : k ∈ range (ln_B t)
      --> ⊢ min (g * lc_B t k) (g * lc_B t k * Real.exp (-la_B t k * y ^ 2)) ≤ g * (lc_B t k * Ga (la_B t k) x)
      have := lan F a h
      --> this : 0 ≤ la_B t k
      have A : Ga (la_B t k) x ≤ 1 := by simp [Ga]; /-> ⊢ 0 ≤ la_B t k * x ^ 2 -/ positivity
      have B : Real.exp (-la_B t k * y^2) ≤ Ga (la_B t k) x := by simp only [Ga, neg_mul]; /-> ⊢ Real.exp (-(la_B t k * y ^ 2)) ≤ Real.exp (-(la_B t k * x ^ 2)) -/ gcongr
      rw [min_le_iff]; rcases le_total 0 (g * lc_B t k) with q | q
      --> q : 0 ≤ g * lc_B t k
      --> ⊢ g * lc_B t k ≤ g * (lc_B t k * Ga (la_B t k) x) ∨ g * lc_B t k * Real.exp (-la_B t k * y ^ 2) ≤ g * (lc_B t k * Ga (la_B t k) x)
      · right; /-> ⊢ g * lc_B t k * Real.exp (-la_B t k * y ^ 2) ≤ g * (lc_B t k * Ga (la_B t k) x) -/ nlinarith only [q,B]
      --> q : g * lc_B t k ≤ 0
      --> ⊢ g * lc_B t k ≤ g * (lc_B t k * Ga (la_B t k) x) ∨ g * lc_B t k * Real.exp (-la_B t k * y ^ 2) ≤ g * (lc_B t k * Ga (la_B t k) x)
      · left; /-> ⊢ g * lc_B t k ≤ g * (lc_B t k * Ga (la_B t k) x) -/ nlinarith only [q,A]
    have : z/y + e/y^2 ≤ z/x + e/x^2 := by
      rcases x0 with q | ⟨rfl,rfl⟩
      --> q : 0 < x
      · have : 0 ≤ e + z*y := by nlinarith only [e1, g, min_le_left z 0]
        have := sub_nonneg.2 m
        --> this : 0 ≤ y - x
        rw [← sub_nonneg]; exact (show 0 ≤ (y-x)*((e+z*y)*x+e*y)/(x*y)^2 by positivity).trans_eq (by field_simp; ring)
      --> e0 : 0 ≤ 0;  e1 : 0 ≤ 0 + min 0 0 * y  ⊢ 0 / y + 0 / y ^ 2 ≤ 0 / x + 0 / x ^ 2
      · simp
    unfold head_B; /-> ⊢ z / y + e / y ^ 2 + hd_B t 1 (y ^ 2) + hd_B u (-1) (y ^ 2) + hd_B v 1 (y ^ 2) ≤ … -/ linarith [k a 1, k b (-1), k c 1]
  --> i0 : ¬i = 0;  i1 : i = n  ⊢ tail_B z t u v (gr r h i) ≤ z / x + e / x ^ 2 + FL t x - FL u x + FL v x
  · have g := grp p h i0
    --> g : 0 < gr r h i
    generalize gr r h i = y at *
    --> y : ℝ;  l : y ≤ x;  g : 0 < y  ⊢ tail_B z t u v y ≤ z / x + e / x ^ 2 + FL t x - FL u x + FL v x
    have k {t} (a : t < 17) (g) : tl_B t g (y^2) ≤ g * FL t x := by
      rw [FLe F a, mul_sum]; refine sum_le_sum fun k h => ?_
      --> e1 : 0 ≤ e + min z 0 * gr r h✝ 1;  m : i ≠ n → x ≤ gr r h✝ (i + 1);  k : ℕ;  h : k ∈ range (ln_B t)
      --> ⊢ (if la_B t k = 0 then g * lc_B t k else min (g * lc_B t k) 0 * Real.exp (-la_B t k * y ^ 2)) ≤ g * (lc_B t k * Ga (la_B t k) x)
      have := lan F a h
      --> this : 0 ≤ la_B t k
      split_ifs with q
      --> q : la_B t k = 0  ⊢ g * lc_B t k ≤ g * (lc_B t k * Ga (la_B t k) x)
      · simp [q, Ga]
      --> q : ¬la_B t k = 0
      --> ⊢ min (g * lc_B t k) 0 * Real.exp (-la_B t k * y ^ 2) ≤ g * (lc_B t k * Ga (la_B t k) x)
      have B : Ga (la_B t k) x ≤ Real.exp (-la_B t k * y^2) := by simp only [Ga, neg_mul]; /-> ⊢ Real.exp (-(la_B t k * x ^ 2)) ≤ Real.exp (-(la_B t k * y ^ 2)) -/ gcongr
      rw [← mul_assoc]
      --> ⊢ min (g * lc_B t k) 0 * Real.exp (-la_B t k * y ^ 2) ≤ g * lc_B t k * Ga (la_B t k) x
      exact (mul_le_mul_of_nonpos_left B (min_le_right _ _)).trans (mul_le_mul_of_nonneg_right (min_le_left _ _) (Real.exp_pos _).le)
    have : min z 0/y ≤ z/x := by rw [div_le_div_iff₀ g (g.trans_le l)]; nlinarith only [min_le_left z 0, min_le_right z 0, g, l]
    unfold tail_B; /-> ⊢ min z 0 / y + tl_B t 1 (y ^ 2) + tl_B u (-1) (y ^ 2) + tl_B v 1 (y ^ 2) ≤ … -/ linarith [k a 1, k b (-1), k c 1, show 0 ≤ e/x^2 by positivity]
  --> i0 : ¬i = 0;  i1 : ¬i = n
  --> ⊢ mid_B z e t u v (gr r h i) (gr r h (i + 1)) ≤ z / x + e / x ^ 2 + FL t x - FL u x + FL v x
  · have g := grp p h i0
    --> g : 0 < gr r h i
    have m := m i1
    --> m : x ≤ gr r h (i + 1)
    generalize gr r h i = y at *; generalize gr r h (i+1) = w at *
    --> y : ℝ;  l : y ≤ x;  g : 0 < y;  w : ℝ;  m✝ : i ≠ n → x ≤ w;  m : x ≤ w
    --> ⊢ mid_B z e t u v y w ≤ z / x + e / x ^ 2 + FL t x - FL u x + FL v x
    have s : y^2 ≤ x^2 := by gcongr
    have k {t} (a : t < 17) : |FL t x - v0_B t (y^2) - v1_B t (y^2) * (x^2-y^2)| ≤ v2_B t (y^2) * (x^2-y^2)^2 := by
      simp only [FLe F a, v0_B, v1_B, v2_B, sum_mul, ← sum_sub_distrib]
      --> ⊢ |∑ x_1 ∈ range (ln_B t), (lc_B t x_1 * Ga (la_B t x_1) x - lc_B t x_1 * Real.exp (-la_B t x_1 * y ^ 2) - -la_B t x_1 * lc_B t x_1 * Real.exp (-la_B t x_1 * y ^ 2) * (x ^ 2 - y ^ 2))| ≤ ∑ i ∈ range (ln_B t), la_B t i ^ 2 * |lc_B t i| * Real.exp (-la_B t i * y ^ 2) * (x ^ 2 - y ^ 2) ^ 2
      exact (abs_sum_le_sum_abs _ _).trans (sum_le_sum fun k h => ap_exp _ (lan F a h) s)
    have s := sub_nonneg.2 s
    --> s : 0 ≤ x ^ 2 - y ^ 2
    have xp := g.trans_le l
    --> xp : 0 < x
    have A : e/w^2 ≤ e/x^2 := by gcongr
    have B (d : ℝ) : -d * (x^2-y^2) ≤ |d| * (w^2-y^2) := by gcongr; exact neg_le_abs _
    have C : (|z|/y^5 + v2_B t (y^2) + v2_B u (y^2) + v2_B v (y^2)) * (x^2-y^2)^2 ≤ (|z|/y^5 + v2_B t (y^2) + v2_B u (y^2) + v2_B v (y^2)) * (w^2-y^2)^2 :=
      mul_le_mul_of_nonneg_left (by gcongr) (by unfold v2_B; /-> ⊢ 0 ≤ |z| / y ^ 5 + ∑ k ∈ range (ln_B t), la_B t k ^ 2 * |lc_B t k| * Real.exp (-la_B t k * y ^ 2) + ∑ k ∈ range (ln_B u), la_B u k ^ 2 * |lc_B u k| * Real.exp (-la_B u k * y ^ 2) + ∑ k ∈ range (ln_B v), la_B v k ^ 2 * |lc_B v k| * Real.exp (-la_B v k * y ^ 2) -/ positivity)
    unfold mid_B
    --> ⊢ e / w ^ 2 + (z / y + v0_B t (y ^ 2) - v0_B u (y ^ 2) + v0_B v (y ^ 2)) - |-z / (2 * y ^ 3) + v1_B t (y ^ 2) - v1_B u (y ^ 2) + v1_B v (y ^ 2)| * (w ^ 2 - y ^ 2) - (|z| / y ^ 5 + v2_B t (y ^ 2) + v2_B u (y ^ 2) + v2_B v (y ^ 2)) * (w ^ 2 - y ^ 2) ^ 2 ≤ …
    linear_combination A + C + B (-z/(2*y^3) + v1_B t (y^2) - v1_B u (y^2) + v1_B v (y^2)) + (abs_le.1 (k a)).1 + (abs_le.1 (k b)).2 + (abs_le.1 (k c)).1 + (abs_le.1 (ap_inv z g l)).1
lemma chk {z e k : ℝ} {t u v} (H : 0 ≤ e ∧ 0 ≤ e + min z 0 * gr 0.000000005 0.0004 1 ∧ ∀ i < 72001, 0 ≤ k + low_B z e t u v 0.000000005 0.0004 72000 i)
    (a : t < 17) (b : u < 17) (c : v < 17) (x) (p : 0 < x) : FL u x - FL t x - FL v x - k ≤ z/x + e/x^2 := …  -- left out, as it's much like another proof
lemma low0 {r h x : ℝ} {t n i} (a : t < 17) (p : 0 < r) (n0 : n ≠ 0) (l : gr r h i ≤ x) (m : i ≠ n → x ≤ gr r h (i+1)) : low_B 0 0 t 16 16 r h n i ≤ FL t x := …  -- left out, as it's much like another proof
lemma pch {x} (p : 0 ≤ x) : 0 < FL 14 x ∧ (0 < x → 1/FL 14 x + FL 13 x - cu_B ≤ 1/x) := …  -- left out, as it's much like another proof
lemma stu {c} (h : c < 3) : Sturm (fun r => 2/al_B c * FL c r) (n0_B c) := by
  obtain ⟨p,a,b,d,e⟩ := (F.2.2.2.2.2.2.2.2.2.1) c h
  --> p : 0 < al_B c;  a : 0 ≤ wl_B c 15000;  b : ∑ l ∈ range (sL_B c), (2 * l + 1) * sn_B c l ≤ n0_B c
  --> d : ∀ i < 15000, 0 ≤ ↑(sL_B c) * (↑(sL_B c) + 1) + wm_B c i
  --> e : ∀ l < sL_B c, sq_B c l 0 = 0 ∧ sq_B c l 15000 ≤ 0 ∧ ∀ i < 15000, 0 ≤ ric_B (rr_B i) (rr_B (i + 1)) (sp_B c l i) (sq_B c l (i + 1)) + ↑l * (↑l + 1) + wm_B c i ∧ (sq_B c l i ≤ sp_B c l i ∨ sj_B c l i < sn_B c l ∧ sd_B c l (sj_B c l i) = i)
  have r0 (i) : 0 ≤ rr_B i := grn (by norm_num) _ _
  have w {i x} (l : rr_B i ≤ x) (m : i ≠ 15000 → x ≤ rr_B (i+1)) : wl_B c i ≤ 2/al_B c * FL c x :=
    mul_le_mul_of_nonneg_left (low0 F (by omega) (by norm_num) (by simp) l m) (by positivity)
  have m {i x} (l : rr_B i ≤ x) (m : x ≤ rr_B (i+1)) : wm_B c i ≤ x^2 * (2/al_B c * FL c x) := by
    refine le_trans ?_ (mul_le_mul_of_nonneg_left (w l fun _ => m) (sq_nonneg _))
    --> ⊢ wm_B c i ≤ x ^ 2 * wl_B c i
    have := r0 i; have := this.trans l
    --> this✝ : 0 ≤ rr_B i;  this : 0 ≤ x
    rw [wm_B, min_le_iff]; rcases le_total 0 (wl_B c i) with q | q
    --> q : 0 ≤ wl_B c i
    --> ⊢ rr_B i ^ 2 * wl_B c i ≤ x ^ 2 * wl_B c i ∨ rr_B (i + 1) ^ 2 * wl_B c i ≤ x ^ 2 * wl_B c i
    · left; /-> ⊢ rr_B i ^ 2 * wl_B c i ≤ x ^ 2 * wl_B c i -/ gcongr
    --> q : wl_B c i ≤ 0
    --> ⊢ rr_B i ^ 2 * wl_B c i ≤ x ^ 2 * wl_B c i ∨ rr_B (i + 1) ^ 2 * wl_B c i ≤ x ^ 2 * wl_B c i
    · right; /-> ⊢ rr_B (i + 1) ^ 2 * wl_B c i ≤ x ^ 2 * wl_B c i -/ exact mul_le_mul_of_nonpos_right (by gcongr) q
  have t (x) (l : rr_B 15000 ≤ x) := a.trans (w l (by simp))
  --> t : ∀ (x : ℝ), rr_B 15000 ≤ x → 0 ≤ 2 / al_B c * FL c x
  refine ⟨sL_B c, 15000, rr_B, sp_B c, sq_B c, sn_B c, sd_B c, gr0 .., r0 _, fun l k => ⟨(e l k).1, (e l k).2.1, fun i j => ?_⟩, fun x p => ?_, t, b⟩
  --> l : ℕ;  k : l < sL_B c;  i : ℕ;  j : i < 15000
  --> ⊢ Cell (fun x => ↑l * (↑l + 1) + x ^ 2 * (fun r => 2 / al_B c * FL c r) x) (rr_B i) (rr_B (i + 1)) (sp_B c l i) (sq_B c l (i + 1)) ∧ (sq_B c l i ≤ sp_B c l i ∨ ∃ j < sn_B c l, sd_B c l j = i)
  · obtain ⟨x,y⟩ := (e l k).2.2 i j
    --> x : 0 ≤ ric_B (rr_B i) (rr_B (i + 1)) (sp_B c l i) (sq_B c l (i + 1)) + ↑l * (↑l + 1) + wm_B c i
    --> y : sq_B c l i ≤ sp_B c l i ∨ sj_B c l i < sn_B c l ∧ sd_B c l (sj_B c l i) = i
    exact ⟨⟨r0 _, grm (by norm_num) (by norm_num) _, fun r a b => by unfold ric_B at x; linarith [m a b]⟩, y.imp_right fun h => ⟨_,h⟩⟩
  --> x : ℝ;  p : 0 ≤ x  ⊢ 0 ≤ ↑(sL_B c) * (↑(sL_B c) + 1) + x ^ 2 * (fun r => 2 / al_B c * FL c r) x
  · obtain ⟨i,h,l,k⟩ := cover 0.0002 0.001 15000 p
    --> i : ℕ;  h : i < 15000 + 1;  l : gr 2e-4 1e-3 i ≤ x;  k : i ≠ 15000 → x ≤ gr 2e-4 1e-3 (i + 1)
    by_cases q : i = 15000
    --> q : i = 15000
    · subst q; exact add_nonneg (by positivity) (mul_nonneg (sq_nonneg _) (t x l))
    --> q : ¬i = 15000
    · linarith [d i (by omega), m l (k q)]
lemma onse (x : Cf) : 2 * ∑ c ∈ range 3, ∑ i, FL (10+c) ‖x i-Rc c‖ - ons_B ≤ ∑ p ∈ off, FL 13 ‖x p.1-x p.2‖ := by
  obtain ⟨a,b⟩ := (F.2.2.2.2.2.2.2.2.2.2.1)
  --> a : ∀ k < ln_B 13, 0 < la_B 13 k ∧ 0 < lc_B 13 k
  --> b : ∀ c < 3, ln_B (10 + c) = nh_B ∧ ∀ j < nh_B, hk_B j < ln_B 13 ∧ 0 < la_B (10 + c) j ∧ la_B (10 + c) j < 2 * la_B 13 (hk_B j)
  have o {k} (h : k < ln_B 13) : 0 < ov (2*la_B 13 k) (2*la_B 13 k) 0 := by have := (a k h).1; /-> this : 0 < la_B 13 k -/ exact ov_pos (by positivity) (by positivity) _
  have w {k} (h : k < ln_B 13) : 0 < wn_B k := div_pos (a k h).2 (o h)
  have hb {c j} (x : c < 3) (y : j < nh_B) : 0 < hb_B c j := by
    obtain ⟨_,p,q⟩ := (b c x).2 j y; /-> left✝ : hk_B j < ln_B 13;  p : 0 < la_B (10 + c) j;  q : la_B (10 + c) j < 2 * la_B 13 (hk_B j) -/ exact div_pos (mul_pos (p.trans q) p) (sub_pos.2 q)
  have H := sum_le_sum (s := range (ln_B 13)) fun k h => mul_le_mul_of_nonneg_left (ons1 (range 3 ×ˢ range nh_B) (fun j => kd (hk_B j.2) k * hc_B j.1 j.2) (fun j => hb_B j.1 j.2) (fun j => Rc j.1) (a k (mem_range.1 h)).1
    (fun j h => by simp only [mem_product, mem_range] at h; exact hb h.1 h.2) x) (w (mem_range.1 h)).le
  conv_rhs at H => rw [sum_congr rfl fun k h => by rw [← mul_assoc, wn_B, div_mul_cancel₀ _ (o (mem_range.1 h)).ne']]
  --> H : ∑ i ∈ range (ln_B 13), wn_B i * (2 * ∑ i_1, ∑ j ∈ range 3 ×ˢ range nh_B, kd (hk_B j.2) i * hc_B j.1 j.2 * ov (2 * la_B 13 i) (hb_B j.1 j.2) (‖x i_1 - Rc j.1‖ ^ 2) - QF (range 3 ×ˢ range nh_B) (fun i j => ov (hb_B i.1 i.2) (hb_B j.1 j.2) (‖Rc i.1 - Rc j.1‖ ^ 2)) fun j => kd (hk_B j.2) i * hc_B j.1 j.2) ≤ ∑ k ∈ range (ln_B 13), lc_B 13 k * (∑ p ∈ off, Ga (la_B 13 k) ‖x p.1 - x p.2‖ + 18)
  have e : ∑ c ∈ range 3, ∑ i, FL (10+c) ‖x i-Rc c‖ = ∑ k ∈ range (ln_B 13), wn_B k * ∑ i, ∑ c ∈ range 3, ∑ j ∈ range nh_B, kd (hk_B j) k * hc_B c j * ov (2*la_B 13 k) (hb_B c j) (‖x i-Rc c‖^2) := by
    simp only [mul_sum]; rw [sum3 (range (ln_B 13)), sum_comm]
    --> ⊢ ∑ y, ∑ x_1 ∈ range 3, FL (10 + x_1) ‖x y - Rc x_1‖ = ∑ b, ∑ c ∈ range 3, ∑ a ∈ range (ln_B 13), ∑ i ∈ range nh_B, wn_B a * (kd (hk_B i) a * hc_B c i * ov (2 * la_B 13 a) (hb_B c i) (‖x b - Rc c‖ ^ 2))
    refine sum_congr rfl fun i _ => sum_congr rfl fun c h => ?_
    --> i : Fin 18;  x✝ : i ∈ univ;  c : ℕ;  h : c ∈ range 3
    --> ⊢ FL (10 + c) ‖x i - Rc c‖ = ∑ a ∈ range (ln_B 13), ∑ i_1 ∈ range nh_B, wn_B a * (kd (hk_B i_1) a * hc_B c i_1 * ov (2 * la_B 13 a) (hb_B c i_1) (‖x i - Rc c‖ ^ 2))
    rw [mem_range] at h
    --> h : c < 3
    rw [sum_comm, FLe F (by omega), (b c h).1]; refine sum_congr rfl fun j g => ?_
    --> j : ℕ;  g : j ∈ range nh_B
    --> ⊢ lc_B (10 + c) j * Ga (la_B (10 + c) j) ‖x i - Rc c‖ = ∑ x_1 ∈ range (ln_B 13), wn_B x_1 * (kd (hk_B j) x_1 * hc_B c j * ov (2 * la_B 13 x_1) (hb_B c j) (‖x i - Rc c‖ ^ 2))
    rw [mem_range] at g
    --> g : j < nh_B
    obtain ⟨l,p,q⟩ := (b c h).2 j g
    --> l : hk_B j < ln_B 13;  p : 0 < la_B (10 + c) j;  q : la_B (10 + c) j < 2 * la_B 13 (hk_B j)
    have := w l; have := ov_pos (p.trans q) (hb h g) 0; have := sub_pos.2 q; have := (a _ l).1
    --> this✝² : 0 < wn_B (hk_B j);  this✝¹ : 0 < ov (2 * la_B 13 (hk_B j)) (hb_B c j) 0
    --> this✝ : 0 < 2 * la_B 13 (hk_B j) - la_B (10 + c) j;  this : 0 < la_B 13 (hk_B j)
    have e : 2*la_B 13 (hk_B j) * hb_B c j / (2*la_B 13 (hk_B j) + hb_B c j) = la_B (10+c) j := by
      rw [div_eq_iff (add_pos (p.trans q) (hb h g)).ne', hb_B]; field_simp; /-> ⊢ 2 * la_B 13 (hk_B j) = 2 * la_B 13 (hk_B j) - la_B (10 + c) j + la_B (10 + c) j -/ ring
    simp [kd, l, ov_eq, e, hc_B]; /-> ⊢ … = wn_B (hk_B j) * (lc_B (10 + c) j / (wn_B (hk_B j) * ov (2 * la_B 13 (hk_B j)) (hb_B c j) 0) * (ov (2 * la_B 13 (hk_B j)) (hb_B c j) 0 * Ga (la_B (10 + c) j) ‖x i - Rc c‖)) -/ field_simp
  rw [e]; simp only [FLe F (t := 13) (by simp)]; rw [sum_comm (s := off)]
  --> ⊢ 2 * ∑ k ∈ range (ln_B 13), wn_B k * ∑ i, ∑ c ∈ range 3, ∑ j ∈ range nh_B, kd (hk_B j) k * hc_B c j * ov (2 * la_B 13 k) (hb_B c j) (‖x i - Rc c‖ ^ 2) - ons_B ≤ ∑ y ∈ range (ln_B 13), ∑ x_1 ∈ off, lc_B 13 y * Ga (la_B 13 y) ‖x x_1.1 - x x_1.2‖
  simp only [ons_B, QF, sum_product, Rcd, mul_sub, mul_add, sum_sub_distrib, sum_add_distrib, mul_left_comm (wn_B _) 2, mul_comm _ (18:ℝ), ← mul_sum _ _ (2:ℝ), ← mul_sum _ _ (lc_B _ _)] at H ⊢
  --> ⊢ … - (∑ x ∈ range (ln_B 13), wn_B x * ∑ c ∈ range 3, ∑ j ∈ range nh_B, ∑ d ∈ range 3, ∑ i ∈ range nh_B, kd (hk_B j) x * hc_B c j * ov (hb_B c j) (hb_B d i) ((cy c - cy d) ^ 2 + (cz c - cz d) ^ 2) * (kd (hk_B i) x * hc_B d i) + ∑ x ∈ range (ln_B 13), 18 * lc_B 13 x) ≤ ∑ x_1 ∈ range (ln_B 13), lc_B 13 x_1 * ∑ i ∈ off, Ga (la_B 13 x_1) ‖x i.1 - x i.2‖
  linarith only [H]
lemma quade {e f g h} (a : e < hg_B) (b : f < hg_B) (c : g < hg_B) (d : h < hg_B) : quad_B e f g h =
    ∑ p ∈ range (hw_B e), ∑ q ∈ range (hw_B f), ∑ r ∈ range (hw_B g), ∑ s ∈ range (hw_B h),
    (2 * DM_B (hs_B e+p) (hs_B f+q) * DM_B (hs_B g+r) (hs_B h+s) - DM_B (hs_B e+p) (hs_B h+s) * DM_B (hs_B f+q) (hs_B g+r)) *
      eri (fun x y => FL 15 ‖x-y‖) (el 0 (hs_B e+p) * el 0 (hs_B f+q)) (el 0 (hs_B g+r) * el 0 (hs_B h+s)) := by
  obtain ⟨-,-,h1,h2,h3,-⟩ := (F.2.2.2.2.2.2.2.2.2.2.2.2.2.1)
  --> h1 : hs_B hg_B = nb_B 6
  --> h2 : ∀ e < hg_B, hs_B (e + 1) = hs_B e + hw_B e ∧ ∀ a < hw_B e, eg_B (hs_B e + a) = e
  --> h3 : ∀ a < nb_B 6, pn (ep_B a) = 1 ∧ pco (ep_B a) 0 = 1
  have E {e p} (a : e < hg_B) (b : p ∈ range (hw_B e)) : el 0 (hs_B e+p) = gp e (hp_B (hs_B e+p) 0) (hp_B (hs_B e+p) 1) (hp_B (hs_B e+p) 2) := by
    rw [mem_range] at b
    --> b : p < hw_B e
    have : ∀ n ≤ hg_B, e < n → hs_B e+p < hs_B n := by
      intro n; induction n with
      --> ⊢ 0 ≤ hg_B → e < 0 → hs_B e + p < hs_B 0
      | zero => simp
      --> n : ℕ;  ih : n ≤ hg_B → e < n → hs_B e + p < hs_B n
      --> ⊢ n + 1 ≤ hg_B → e < n + 1 → hs_B e + p < hs_B (n + 1)
      | succ n ih => intro x y; rw [(h2 n x).1]; by_cases z : e = n; subst z; omega; /-> x : n + 1 ≤ hg_B;  y : e < n + 1;  z : ¬e = n  ⊢ hs_B e + p < hs_B n + hw_B n -/ omega
    simp [el0, h3 _ (h1 ▸ this _ le_rfl a), (h2 e a).2 p b, gp, hp_B]
  simp only [quad_B, mul_sum (range (hw_B _))]
  refine sum_congr rfl fun p p' => sum_congr rfl fun q q' => sum_congr rfl fun r r' => sum_congr rfl fun s s' => ?_
  --> p : ℕ;  p' : p ∈ range (hw_B e);  q : ℕ;  q' : q ∈ range (hw_B f);  r : ℕ;  r' : r ∈ range (hw_B g)
  --> s : ℕ;  s' : s ∈ range (hw_B h)  ⊢ (long)
  rw [mul_left_comm, E a p', E b q', E c r', E d s']; congr 1; symm; apply HE.eq
  generalize hs_B e+p = p; generalize hs_B f+q = q; generalize hs_B g+r = r; generalize hs_B h+s = s
  --> p' : p✝ ∈ range (hw_B e);  q' : q✝ ∈ range (hw_B f);  r' : r✝ ∈ range (hw_B g)
  --> s' : s✝ ∈ range (hw_B h)  ⊢ (long)
  have A := add_pos (gap e) (gap f)
  --> A : 0 < ga_B e + ga_B f  ⊢ (long)
  have B := add_pos (gap g) (gap h)
  --> B : 0 < ga_B g + ga_B h  ⊢ (long)
  refine (HI.mul (HE.ker (range (ln_B 15)) (lc_B 15) fun k m => prE (lan F (by simp) m) A B (gb_B e 1+gb_B f 1) (gb_B e 2+gb_B f 2) (hp_B p 0+hp_B q 0) (hp_B p 1+hp_B q 1) (hp_B p 2+hp_B q 2)
    (gb_B g 1+gb_B h 1) (gb_B g 2+gb_B h 2) (hp_B r 0+hp_B s 0) (hp_B r 1+hp_B s 1) (hp_B r 2+hp_B s 2)) (gk_B e*gk_B f*gk_B g*gk_B h)).cg (fun x => ?_) (congrArg _ (sum_congr rfl fun k m => ?_))
  --> x : Space × Space  ⊢ (long)
  · simp only [FLe F (t := 15) (by simp), prm, gp, Pi.mul_apply, Pi.smul_apply, smul_eq_mul]; ring
  --> k : ℕ;  m : k ∈ range (ln_B 15)  ⊢ (long)
  have l := lan F (by simp) m
  --> l : 0 ≤ la_B 15 k  ⊢ (long)
  generalize ga_B e+ga_B f = x at *; generalize ga_B g+ga_B h = y at *; generalize la_B 15 k = α at *
  --> x : ℝ;  A : 0 < x;  y : ℝ;  B : 0 < y;  α : ℝ;  l : 0 ≤ α  ⊢ (long)
  have A' : 0 < x+α := by positivity
  have B' : 0 < y+x*(α/(x+α)) := by positivity
  have J (b c n m) : J1 α x b y c n m = Mo (x+α) b 0 * Mo (y+x*(α/(x+α))) (c+b*(α/(x+α))) 0 * ∑ i ∈ range (n+1), ch n i * (α/(x+α))^i * hm (n-i) 0 (b/(2*(x+α))) (1/(2*(x+α))) 1 0 * hm (m+i) 0 ((c+b*(α/(x+α)))/(2*(y+x*(α/(x+α))))) (1/(2*(y+x*(α/(x+α))))) 1 0 := by
    rw [J1, mul_sum]; sc; rw [Moh A', Moh B']; ring
  simp only [J, m3e A', m3e B', gb0, zero_mul, add_zero]; ring
lemma qTe {e f} (a : e < hg_B) (b : f < hg_B) : qT_B (max e f) (min e f) = qs_B e f := by
  rw [qT_B, if_pos min_le_max]; rcases le_total f e with h | h
  --> h : f ≤ e  ⊢ qs_B (max e f) (min e f) = qs_B e f
  · rw [max_eq_left h, min_eq_right h]
  --> h : e ≤ f  ⊢ qs_B (max e f) (min e f) = qs_B e f
  rw [max_eq_right h, min_eq_left h, qs_B, qs_B, sum_comm]
  --> ⊢ ∑ y ∈ range hg_B, ∑ x ∈ range hg_B, quad_B f e x y = ∑ g ∈ range hg_B, ∑ h ∈ range hg_B, quad_B e f g h
  refine sum_congr rfl fun g c => sum_congr rfl fun h d => ?_
  --> g : ℕ;  c : g ∈ range hg_B;  h : ℕ;  d : h ∈ range hg_B  ⊢ quad_B f e h g = quad_B e f g h
  rw [mem_range] at c d
  --> c : g < hg_B;  d : h < hg_B
  have s (a b) : DM_B a b = DM_B b a := by simp only [DM_B, mul_comm]
  rw [quade F a b c d, quade F b a d c, sum_comm]; refine sum_congr rfl fun p _ => sum_congr rfl fun q _ => ?_
  --> p : ℕ;  x✝¹ : p ∈ range (hw_B e);  q : ℕ;  x✝ : q ∈ range (hw_B f)  ⊢ (long)
  rw [sum_comm]; refine sum_congr rfl fun r _ => sum_congr rfl fun t _ => ?_
  --> r : ℕ;  x✝¹ : r ∈ range (hw_B g);  t : ℕ;  x✝ : t ∈ range (hw_B h)  ⊢ (long)
  rw [mul_comm (el 0 (hs_B f+q)), mul_comm (el 0 (hs_B h+t)), s (hs_B f+q) (hs_B e+p), s (hs_B h+t) (hs_B g+r)]; ring
lemma upper {e : ℝ} (H : ∀ ψ, Ts ψ → Pauli 9 ψ → ip ψ ψ = 1 → e ≤ EE zh_B ψ) : e ≤ (-411.6467) := by
  obtain ⟨n9,h0,h1,h2,-,t⟩ := (F.2.2.2.2.2.2.2.2.2.2.2.2.2.1)
  --> n9 : nr_B 6 = 9;  h0 : hs_B 0 = 0;  h1 : hs_B hg_B = nb_B 6
  --> h2 : ∀ e < hg_B, hs_B (e + 1) = hs_B e + hw_B e ∧ ∀ a < hw_B e, eg_B (hs_B e + a) = e
  --> t : 1.0000014 ≤ al_B 6
  have bu : BC2 fun x y => FL 15 ‖x-y‖ := (FLb 15).comp (by fun_prop)
  have T (i) : IsT (ors i) _ := IsT.lc _ _ elT
  --> T : ∀ (i : ℕ), IsT (ors i) (∑ i_1 ∈ range (nb_B 6), RR_B 6 i i_1 • el 1 i_1)
  have q (j) := (elT j).1.2.1
  --> q : ∀ (j : ℕ), Sq (el 0 j)
  refine (slater (τ := al_B 6) (VOb 6) bu (fun ψ a b c => (H ψ a b c).trans ?_) ors (fun i => (T i).1) fun i a j b => ?_).trans (le_trans (le_of_eq ?_) (F.2.2.2.2.2.2.2.2.2.2.2.2.2.2.1))
  --> ψ : Cf → ℝ;  a : Ts ψ;  b : Pauli 9 ψ;  c : ip ψ ψ = 1
  --> ⊢ EE zh_B ψ ≤ ES (al_B 6) (VO 6) (fun x y => FL 15 ‖x - y‖) ψ
  · have A := sum_le_sum (s := range 3) fun c h => cmp1 a (Rc c) (z := zh_B c) (F := fun r => -FL (7+c) r) (by fun_prop) le_rfl fun r p => by
      --> c : ℕ;  h : c ∈ range 3;  r : ℝ;  p : 0 < r  ⊢ -FL (7 + c) r ≤ zh_B c / r + 0 / r ^ 2
      rw [mem_range] at h
      --> h : c < 3
      simpa [FL16 F] using chk F ((F.2.2.2.2.2.2.1) c h) (by omega) (by simp) (by simp) r p
    --> A : ∑ i ∈ range 3, V1 (fun x => -FL (7 + i) ‖x - Rc i‖) ψ ≤ ∑ i ∈ range 3, (zh_B i * att (Rc i) ψ + 4 * 0 * KK ψ)
    have B := cmp2 a (F := fun r => -FL 15 r) (z := -1) (ε := 0.00000002) (by fun_prop) (by norm_num) fun r p => by
      --> r : ℝ;  p : 0 < r  ⊢ -FL 15 r ≤ -1 / r + 2e-8 / r ^ 2
      simpa [FL16 F] using chk F (F.2.2.2.2.2.2.2.1) (by simp) (by simp) (by simp) r p
    --> B : V2 (fun x y => -FL 15 ‖x - y‖) ψ ≤ -1 * rep ψ + 68 * 2e-8 * KK ψ
    have C := (hV1 a (VOb 6).1).2.symm.trans ((HI.sum (range 3) fun c => hV1 a (U := fun x => FL (7+c) ‖x-Rc c‖) (by fun_prop)).eq fun x => by
      --> x : Cf  ⊢ (∑ i, VO 6 (x i)) * ψ x ^ 2 = ∑ i ∈ range 3, (∑ i_1, FL (7 + i) ‖x i_1 - Rc i‖) * ψ x ^ 2
      rw [← sum_mul, sum_comm]; simp [VO, (F.2.2.2.1).2, sum_range_succ, WL, lcen_B])
    --> C : V1 (VO 6) ψ = ∑ i ∈ range 3, V1 (fun x => FL (7 + i) ‖x - Rc i‖) ψ
    rw [ES_eq, C, EE]
    --> ⊢ 1 / 2 * KK ψ + 1 / 2 * rep ψ - ∑ c ∈ range 3, zh_B c * att (Rc c) ψ ≤ al_B 6 / 2 * KK ψ + ∑ i ∈ range 3, V1 (fun x => FL (7 + i) ‖x - Rc i‖) ψ + 1 / 2 * V2 (fun x y => FL 15 ‖x - y‖) ψ
    simp only [V1, V2, e2, pot, neg_mul, integral_neg, sum_neg_distrib, mul_zero, zero_mul, add_zero] at A B ⊢
    --> A : -∑ x ∈ range 3, ∑ x_1, ∫ (a : Cf), FL (7 + x) ‖a x_1 - Rc x‖ * ψ a ^ 2 ≤ ∑ x ∈ range 3, zh_B x * att (Rc x) ψ
    --> B : -∑ x ∈ off, ∫ (a : Cf), FL 15 ‖a x.1 - a x.2‖ * ψ a ^ 2 ≤ -(1 * rep ψ) + 68 * 2e-8 * KK ψ
    --> ⊢ … ≤ (al_B 6 / 2 * KK ψ + ∑ i ∈ range 3, ∑ i_1, ∫ (x : Cf), FL (7 + i) ‖x i_1 - Rc i‖ * ψ x ^ 2) + 1 / 2 * ∑ p ∈ off, ∫ (x : Cf), FL 15 ‖x p.1 - x p.2‖ * ψ x ^ 2
    linarith [KK_nn ψ, mul_le_mul_of_nonneg_right t (KK_nn ψ)]
  --> i : ℕ;  a : i < 9;  j : ℕ;  b : j < 9  ⊢ ip (ors i) (ors j) = dl i j
  · rw [ors, ors, ip_bf q q, ← RRo F (t := 6) (by simp) (n9 ▸ a) (n9 ▸ b)]; /-> ⊢ ∑ i_1 ∈ range (nb_B 6), ∑ j_1 ∈ range (nb_B 6), RR_B 6 i i_1 * ip (el 0 i_1) (el 0 j_1) * RR_B 6 j j_1 = BF (range (nb_B 6)) (S0_B 6) (RR_B 6 i) (RR_B 6 j) -/ simp [BF, S0_B, oge F, oe4 F]
  --> ⊢ 2 * ∑ i ∈ range 9, (al_B 6 / 2 * kin (ors i) + pot (VO 6) (ors i)) + ∑ i ∈ range 9, ∑ j ∈ range 9, (2 * eri (fun x y => FL 15 ‖x - y‖) (ors i * ors i) (ors j * ors j) - eri (fun x y => FL 15 ‖x - y‖) (ors i * ors j) (ors j * ors i)) = 2 * ∑ a ∈ range (nb_B 6), ∑ b ∈ range (nb_B 6), DM_B a b * og_B 4 a 6 b + ∑ e ∈ range hg_B, ∑ f ∈ range hg_B, qT_B (max e f) (min e f)
  refine congrArg₂ _ (congrArg _ ?_) ?_
  --> ⊢ ∑ i ∈ range 9, (al_B 6 / 2 * kin (ors i) + pot (VO 6) (ors i)) = ∑ a ∈ range (nb_B 6), ∑ b ∈ range (nb_B 6), DM_B a b * og_B 4 a 6 b
  · simp only [DM_B, sum_mul]; rw [← sum3 (range 9)]; refine sum_congr rfl fun i _ => ?_
    --> i : ℕ;  x✝ : i ∈ range 9
    --> ⊢ al_B 6 / 2 * kin (ors i) + pot (VO 6) (ors i) = ∑ b ∈ range (nb_B 6), ∑ c ∈ range (nb_B 6), RR_B 6 i b * RR_B 6 i c * og_B 4 b 6 c
    rw [← qf, qf_self (VOb 6) (T i), ors, opr_lc, ip_bf q fun j => oprq (VOb 6) (elT j)]; sc; rw [oge F, oe4 F, oe]; /-> x✝² : x✝³ ∈ range (nb_B 6);  x✝ : x✝¹ ∈ range (nb_B 6)  ⊢ RR_B 6 i x✝³ * ip (el 0 x✝³) (opr (al_B 6) (VO 6) (el 0 x✝¹) (el 1 x✝¹)) * RR_B 6 i x✝¹ = RR_B 6 i x✝³ * RR_B 6 i x✝¹ * ip (el 0 x✝³) (opr (al_B 6) (VO 6) (el 0 x✝¹) (el 1 x✝¹)) -/ ring
  --> ⊢ ∑ i ∈ range 9, ∑ j ∈ range 9, (2 * eri (fun x y => FL 15 ‖x - y‖) (ors i * ors i) (ors j * ors j) - eri (fun x y => FL 15 ‖x - y‖) (ors i * ors j) (ors j * ors i)) = ∑ e ∈ range hg_B, ∑ f ∈ range hg_B, qT_B (max e f) (min e f)
  have E (i j k l) : eri (fun x y => FL 15 ‖x-y‖) (ors i * ors j) (ors k * ors l) = _ :=
    (HE.four _ _ _ _ _ _ _ _ fun a _ b _ c _ d _ => HE.of (f := el 0 a * el 0 b) (g := el 0 c * el 0 d) bu (sqi (q a) (q b)) (sqi (q c) (q d))).eq
  --> E : ∀ (i j k l : ℕ), eri (fun x y => FL 15 ‖x - y‖) (ors i * ors j) (ors k * ors l) = ∑ a ∈ range (nb_B 6), ∑ b ∈ range (nb_B 6), ∑ c ∈ range (nb_B 6), ∑ d ∈ range (nb_B 6), RR_B 6 i a * RR_B 6 j b * RR_B 6 k c * RR_B 6 l d * eri (fun x y => FL 15 ‖x - y‖) (el 0 a * el 0 b) (el 0 c * el 0 d)
  trans ∑ a ∈ range (nb_B 6), ∑ b ∈ range (nb_B 6), ∑ c ∈ range (nb_B 6), ∑ d ∈ range (nb_B 6), (2 * DM_B a b * DM_B c d - DM_B a d * DM_B b c) * eri (fun x y => FL 15 ‖x-y‖) (el 0 a * el 0 b) (el 0 c * el 0 d)
  --> ⊢ … = ∑ a ∈ range (nb_B 6), ∑ b ∈ range (nb_B 6), ∑ c ∈ range (nb_B 6), ∑ d ∈ range (nb_B 6), (2 * DM_B a b * DM_B c d - DM_B a d * DM_B b c) * eri (fun x y => FL 15 ‖x - y‖) (el 0 a * el 0 b) (el 0 c * el 0 d)
  · simp only [E, mul_sum, ← sum_sub_distrib]
    --> ⊢ ∑ x ∈ range 9, ∑ x_1 ∈ range 9, ∑ x_2 ∈ range (nb_B 6), ∑ x_3 ∈ range (nb_B 6), ∑ x_4 ∈ range (nb_B 6), ∑ x_5 ∈ range (nb_B 6), (2 * (RR_B 6 x x_2 * RR_B 6 x x_3 * RR_B 6 x_1 x_4 * RR_B 6 x_1 x_5 * eri (fun x y => FL 15 ‖x - y‖) (el 0 x_2 * el 0 x_3) (el 0 x_4 * el 0 x_5)) - RR_B 6 x x_2 * RR_B 6 x_1 x_3 * RR_B 6 x_1 x_4 * RR_B 6 x x_5 * eri (fun x y => FL 15 ‖x - y‖) (el 0 x_2 * el 0 x_3) (el 0 x_4 * el 0 x_5)) = …
    simp only [sum5 (range (nb_B 6)) _ _ _ (range 9)]
    iterate 4 refine sum_congr rfl fun _ _ => ?_
    --> x✝⁷ : ℕ;  x✝⁶ : x✝⁷ ∈ range (nb_B 6);  x✝⁵ : ℕ;  x✝⁴ : x✝⁵ ∈ range (nb_B 6);  x✝³ : ℕ
    --> x✝² : x✝³ ∈ range (nb_B 6);  x✝¹ : ℕ;  x✝ : x✝¹ ∈ range (nb_B 6)  ⊢ (long)
    rw [mul_assoc 2]; simp only [DM_B, sum_mul_sum]; simp only [mul_sum, ← sum_sub_distrib, sum_mul]; sc; /-> x✝¹⁰ : x✝¹¹ ∈ range (nb_B 6);  x✝⁸ : x✝⁹ ∈ range (nb_B 6);  x✝² : x✝³ ∈ range 9;  x✝ : x✝¹ ∈ range 9  ⊢ (long) -/ ring
  --> ⊢ ∑ a ∈ range (nb_B 6), ∑ b ∈ range (nb_B 6), ∑ c ∈ range (nb_B 6), ∑ d ∈ range (nb_B 6), (2 * DM_B a b * DM_B c d - DM_B a d * DM_B b c) * eri (fun x y => FL 15 ‖x - y‖) (el 0 a * el 0 b) (el 0 c * el 0 d) = …
  refine Eq.trans ?_ (sum_congr rfl fun e a => sum_congr rfl fun f b => qTe F (mem_range.1 a) (mem_range.1 b)).symm
  --> ⊢ … = ∑ e ∈ range hg_B, ∑ f ∈ range hg_B, qs_B e f
  simp only [← h1, sum_blk hs_B hw_B hg_B h0 fun e h => (h2 e h).1, qs_B, sum_comm (s := range (hw_B _)) (t := range hg_B)]
  exact sum_congr rfl fun e a => sum_congr rfl fun f b => sum_congr rfl fun g c => sum_congr rfl fun h d => (quade F (mem_range.1 a) (mem_range.1 b) (mem_range.1 c) (mem_range.1 d)).symm
end PB
end
end
section
open MeasureTheory Finset Numerics
noncomputable section
namespace PB
variable (F : Facts)
def TT (t : ℕ → ℕ → ℕ → ℝ) (p q r s : ℕ) := Ten (fun w m (a : ℕ × ℕ) => Cc w (an_B a.1) (an_B a.2) m) (fun w a => ix_B a.1 a.2 w) t (p,q) (r,s)
lemma mPP {M a} : a ∈ PP M ↔ a.1 < M ∧ a.2 < M := by simp [PP]
def vf (u v : ℕ) : Space → ℝ := ∑ j ∈ range (vl_B v), vc_B v j • el u (vs_B v+j)
lemma vfT (v) : IsT (vf 0 v) (vf 1 v) := IsT.lc _ _ fun _ => elT _
def vo (o v : ℕ) := opr (al_B o) (VO o) (vf 0 v) (vf 1 v)
lemma voq (o v) : Sq (vo o v) := oprq (VOb o) (vfT v)
def xx (k) := vo (op_B k) k
lemma xq (k) : Sq (xx k) := voq ..
lemma xo (k) : Orb (xx k) := …  -- left out, as it's much like another proof
def KS (a b : ℕ × ℕ) := K0_B a.1 a.2 b.1 b.2 + K0_B a.2 a.1 b.2 b.1
include F
lemma cpt {t a b c d} (h : t < 2) (ha : a < 36) (hb : b < 36) (hc : c < 36) (hd : d < 36) (f : ℕ → ℝ) :
    ∑ i ∈ range (wc t a b c d), f (wi t a b c d i) = ∑ w ∈ range (wN t), (onz t a b c d w : ℝ) * f w := …  -- left out, as it's much like another proof
lemma SSf {p q r s} (a : p < M_B) (b : q < M_B) (c : r < M_B) (d : s < M_B) : SS_B p q r s = ∑ j ∈ range 11, if Ang (an_B p) (an_B r) (an_B q) (an_B s) j = 0 then 0 else Ang (an_B p) (an_B r) (an_B q) (an_B s) j * Rd_B j p r q s := by
  have := cpt F (t := 1) (by simp) ((F.2.2.2.2.2.2.2.2.2.2.2.2.1) p a).1 ((F.2.2.2.2.2.2.2.2.2.2.2.2.1) r c).1 ((F.2.2.2.2.2.2.2.2.2.2.2.2.1) q b).1 ((F.2.2.2.2.2.2.2.2.2.2.2.2.1) s d).1 fun j => Ang (an_B p) (an_B r) (an_B q) (an_B s) j * Rd_B j p r q s
  --> this : ∑ i ∈ range (wc 1 (an_B p) (an_B r) (an_B q) (an_B s)), Ang (an_B p) (an_B r) (an_B q) (an_B s) (wi 1 (an_B p) (an_B r) (an_B q) (an_B s) i) * Rd_B (wi 1 (an_B p) (an_B r) (an_B q) (an_B s) i) p r q s = ∑ w ∈ range (wN 1), ↑(onz 1 (an_B p) (an_B r) (an_B q) (an_B s) w) * (Ang (an_B p) (an_B r) (an_B q) (an_B s) w * Rd_B w p r q s)
  simp only [SS_B]; rw [this, show wN 1 = 11 from rfl]; refine sum_congr rfl fun j _ => ?_
  --> j : ℕ;  x✝ : j ∈ range 11
  --> ⊢ ↑(onz 1 (an_B p) (an_B r) (an_B q) (an_B s) j) * (… * Rd_B j p r q s) = if … = 0 then 0 else Ang (an_B p) (an_B r) (an_B q) (an_B s) j * Rd_B j p r q s
  split_ifs with h <;> simp [onz, h]
lemma TTe (t : ℕ → ℕ → ℕ → ℝ) (p q r s) : (if nz (an_B p) (an_B q) (an_B r) (an_B s) = 0 then 0 else if an_B p < 36 ∧ an_B q < 36 ∧ an_B r < 36 ∧ an_B s < 36 then
    ∑ i ∈ range (wc 0 (an_B p) (an_B q) (an_B r) (an_B s)), AA (an_B p) (an_B q) (an_B r) (an_B s) (wi 0 (an_B p) (an_B q) (an_B r) (an_B s) i) * t (wi 0 (an_B p) (an_B q) (an_B r) (an_B s) i) (ix_B p q (wi 0 (an_B p) (an_B q) (an_B r) (an_B s) i)) (ix_B r s (wi 0 (an_B p) (an_B q) (an_B r) (an_B s) i))
    else ∑ w ∈ range 21, AA (an_B p) (an_B q) (an_B r) (an_B s) w * t w (ix_B p q w) (ix_B r s w)) = TT t p q r s := by
  have z {a b c d w} (h : az a b c d w = 0) : ∑ m ∈ range (nM w), Cc w a b m * Cc w c d m = 0 := sum_eq_zero fun m k => by
    --> a b c d w : ℕ;  h : az a b c d w = 0;  m : ℕ;  k : m ∈ range (nM w)  ⊢ Cc w a b m * Cc w c d m = 0
    rcases mul_eq_zero.1 (sum_eq_zero_iff.1 h m k) with e | e <;> simp [Cc, e]
  have e (a b c d w) : AA a b c d w = ∑ m ∈ range (nM w), Cc w a b m * Cc w c d m := by rw [AA]; split_ifs with h; exacts [(z h).symm, rfl]
  unfold TT Ten; dsimp only
  --> ⊢ … = ∑ w ∈ range 21, (∑ m ∈ range (nM w), Cc w (an_B p) (an_B q) m * Cc w (an_B r) (an_B s) m) * t w (ix_B p q w) (ix_B r s w)
  split_ifs with h g
  --> h : nz (an_B p) (an_B q) (an_B r) (an_B s) = 0
  --> ⊢ 0 = ∑ w ∈ range 21, (∑ m ∈ range (nM w), Cc w (an_B p) (an_B q) m * Cc w (an_B r) (an_B s) m) * t w (ix_B p q w) (ix_B r s w)
  · exact (sum_eq_zero fun w k => by simp [z (sum_eq_zero_iff.1 h w k)]).symm
  --> h : ¬nz (an_B p) (an_B q) (an_B r) (an_B s) = 0
  --> g : an_B p < 36 ∧ an_B q < 36 ∧ an_B r < 36 ∧ an_B s < 36  ⊢ (long)
  · have := cpt F (t := 0) (by simp) g.1 g.2.1 g.2.2.1 g.2.2.2 fun w => AA (an_B p) (an_B q) (an_B r) (an_B s) w * t w (ix_B p q w) (ix_B r s w)
    rw [this, show wN 0 = 21 from rfl]; refine sum_congr rfl fun w _ => ?_
    --> w : ℕ;  x✝ : w ∈ range 21
    --> ⊢ ↑(onz 0 (an_B p) (an_B q) (an_B r) (an_B s) w) * (… * t w (ix_B p q w) (ix_B r s w)) = …
    rw [e]; by_cases h : az (an_B p) (an_B q) (an_B r) (an_B s) w = 0
    --> h : az (an_B p) (an_B q) (an_B r) (an_B s) w = 0
    --> ⊢ … * (… * t w (ix_B p q w) (ix_B r s w)) = (∑ m ∈ range (nM w), Cc w (an_B p) (an_B q) m * Cc w (an_B r) (an_B s) m) * t w (ix_B p q w) (ix_B r s w)
    · simp [z h]
    --> h : ¬az (an_B p) (an_B q) (an_B r) (an_B s) w = 0
    --> ⊢ … * (… * t w (ix_B p q w) (ix_B r s w)) = (∑ m ∈ range (nM w), Cc w (an_B p) (an_B q) m * Cc w (an_B r) (an_B s) m) * t w (ix_B p q w) (ix_B r s w)
    · simp [onz, h]
  --> h : ¬nz (an_B p) (an_B q) (an_B r) (an_B s) = 0
  --> g : ¬(an_B p < 36 ∧ an_B q < 36 ∧ an_B r < 36 ∧ an_B s < 36)
  --> ⊢ ∑ w ∈ range 21, AA (an_B p) (an_B q) (an_B r) (an_B s) w * t w (ix_B p q w) (ix_B r s w) = ∑ w ∈ range 21, (∑ m ∈ range (nM w), Cc w (an_B p) (an_B q) m * Cc w (an_B r) (an_B s) m) * t w (ix_B p q w) (ix_B r s w)
  · simp only [e]
lemma sosX (γ Γ) (R : RDM M_B γ Γ) : c0_B + ∑ p ∈ range M_B, ∑ q ∈ range M_B, OO_B p q * γ p q ≤ 1/2 * ∑ a ∈ PP M_B, ∑ b ∈ PP M_B, KS a b * Γ a.1 a.2 b.1 b.2 := by
  have e (f) {p q r s} (a : p < M_B) (b : q < M_B) (c : r < M_B) (d : s < M_B) : tF_B f p q r s = TT (fun w i j => ∑ k ∈ range (fr_B f w), (fs_B f w i * ff_B f w i k) * (fs_B f w j * ff_B f w j k)) p q r s := by
    simp only [tF_B]; rw [TTe F (bF_B f)]; unfold TT Ten; refine sum_congr rfl fun w h => congrArg _ ?_
    --> w : ℕ;  h : w ∈ range 21
    --> ⊢ bF_B f w ((fun w a => ix_B a.1 a.2 w) w (p, q)) ((fun w a => ix_B a.1 a.2 w) w (r, s)) = … w ((fun w a => ix_B a.1 a.2 w) w (p, q)) ((fun w a => ix_B a.1 a.2 w) w (r, s))
    have x := (F.2.2.2.2.2.2.2.2.2.2.2.2.2.2.2.2.2.2.2.1).2.2.1 p a q b w (mem_range.1 h)
    --> x : ix_B p q w < dm_B w
    have y := (F.2.2.2.2.2.2.2.2.2.2.2.2.2.2.2.2.2.2.2.1).2.2.1 r c s d w (mem_range.1 h)
    --> y : ix_B r s w < dm_B w
    dsimp only; rw [bF_B, bG_B, if_pos (by omega), mul_sum]; sc
    --> x✝ : x✝¹ ∈ range (fr_B f w)
    --> ⊢ fs_B f w (max (ix_B p q w) (ix_B r s w)) * fs_B f w (min (ix_B p q w) (ix_B r s w)) * (fd_B (fo_B f w + max (ix_B p q w) (ix_B r s w) * fr_B f w + x✝¹) * fd_B (fo_B f w + min (ix_B p q w) (ix_B r s w) * fr_B f w + x✝¹)) = fs_B f w (ix_B p q w) * ff_B f w (ix_B p q w) x✝¹ * (fs_B f w (ix_B r s w) * ff_B f w (ix_B r s w) x✝¹)
    rcases le_total (ix_B p q w) (ix_B r s w) with h | h <;> simp only [h, max_eq_left, max_eq_right, min_eq_left, min_eq_right, ff_B] <;> ring
  refine sos R tF_B mm_B (fun p a q b r c s d => ?_) (fun f G h => ?_) gm_B (fun x y => ?_) K0_B fun _ _ _ _ => rfl
  --> p : ℕ;  a : p < M_B;  q : ℕ;  b : q < M_B;  r : ℕ;  c : r < M_B;  s : ℕ;  d : s < M_B
  --> ⊢ tF_B 1 p q r s = tF_B 1 r s p q
  · rw [e _ a b c d, e _ c d a b]; unfold TT Ten; exact sum_congr rfl fun w _ => congrArg₂ _ (sum_congr rfl fun _ _ => mul_comm ..) (sum_congr rfl fun _ _ => mul_comm ..)
  --> f : ℕ;  G : ℕ × ℕ → ℕ × ℕ → ℝ;  h : PS (PP M_B) G
  --> ⊢ 0 ≤ ∑ a ∈ PP M_B, ∑ b ∈ PP M_B, tF_B f a.1 a.2 b.1 b.2 * G a b
  · rw [sum_congr rfl fun a x => sum_congr rfl fun b y => by rw [e f (mPP.1 x).1 (mPP.1 x).2 (mPP.1 y).1 (mPP.1 y).2]]
    --> ⊢ 0 ≤ ∑ a ∈ PP M_B, ∑ b ∈ PP M_B, TT (fun w i j => ∑ k ∈ range (fr_B f w), fs_B f w i * ff_B f w i k * (fs_B f w j * ff_B f w j k)) a.1 a.2 b.1 b.2 * G a b
    simp only [TT, Prod.mk.eta]; /-> ⊢ 0 ≤ ∑ x ∈ PP M_B, ∑ x_1 ∈ PP M_B, Ten (fun w m a => Cc w (an_B a.1) (an_B a.2) m) (fun w a => ix_B a.1 a.2 w) … x x_1 * G x x_1 -/ exact Ten_ps _ _ _ h _ fun w i k => fs_B f w i * ff_B f w i k
  --> x y : ℕ  ⊢ gm_B x y = ∑ r ∈ range M_B, ∑ s ∈ range M_B, tF_B 1 x y r s * mm_B r s
  · unfold gm_B; refine sum_congr rfl fun r _ => ?_
    --> r : ℕ;  x✝ : r ∈ range M_B
    --> ⊢ (if my_B (an_B x) (an_B y) r = 0 then 0 else ∑ s ∈ range M_B, if mz_B r s = 0 then 0 else tF_B 1 x y r s * mm_B r s) = …
    have z {s} (h : mz_B r s = 0) : mm_B r s = 0 := by simpa [mz_B] using h
    split_ifs with h
    --> h : my_B (an_B x) (an_B y) r = 0  ⊢ 0 = ∑ s ∈ range M_B, tF_B 1 x y r s * mm_B r s
    · refine (sum_eq_zero fun s k => ?_).symm
      --> s : ℕ;  k : s ∈ range M_B  ⊢ tF_B 1 x y r s * mm_B r s = 0
      rw [my_B] at h
      --> h : ∑ s ∈ range M_B, mz_B r s * nz (an_B x) (an_B y) (an_B r) (an_B s) = 0
      rcases mul_eq_zero.1 (sum_eq_zero_iff.1 h s k) with e | e
      --> e : mz_B r s = 0
      · rw [z e, mul_zero]
      --> e : nz (an_B x) (an_B y) (an_B r) (an_B s) = 0
      · simp only [tF_B, e, if_true, zero_mul]
    --> h : ¬my_B (an_B x) (an_B y) r = 0  ⊢ (∑ s ∈ range M_B, …) = …
    · refine sum_congr rfl fun s _ => ?_
      --> s : ℕ;  x✝ : s ∈ range M_B
      --> ⊢ (if mz_B r s = 0 then 0 else tF_B 1 x y r s * mm_B r s) = tF_B 1 x y r s * mm_B r s
      split_ifs with e
      --> e : mz_B r s = 0  ⊢ 0 = tF_B 1 x y r s * mm_B r s
      · rw [z e, mul_zero]
      --> e : ¬mz_B r s = 0  ⊢ tF_B 1 x y r s * mm_B r s = tF_B 1 x y r s * mm_B r s
      · rfl
lemma SSe {p q r s} (a : p < M_B) (b : q < M_B) (c : r < M_B) (d : s < M_B) : HE (fun x y => FL 14 ‖x-y‖) (fP p * fP r) (fP q * fP s) (SS_B p q r s) := by
  simp only [FLe F (t := 14) (by simp)]
  --> ⊢ HE (fun x y => ∑ k ∈ range (ln_B 14), lc_B 14 k * Ga (la_B 14 k) ‖x - y‖) (fP p * fP r) (fP q * fP s) (SS_B p q r s)
  have H := HE.four (range (nb_B (hl (an_B p)))) (range (nb_B (hl (an_B r)))) (range (nb_B (hl (an_B q)))) (range (nb_B (hl (an_B s)))) (RR_B (hl (an_B p)) (ra_B p)) (RR_B (hl (an_B r)) (ra_B r)) (RR_B (hl (an_B q)) (ra_B q)) (RR_B (hl (an_B s)) (ra_B s))
    fun e _ f _ g _ h _ => HE.ker (range (ln_B 14)) (lc_B 14) fun k m => hgE F ((F.2.2.2.2.2.2.2.2.2.2.2.2.1) p a).1 ((F.2.2.2.2.2.2.2.2.2.2.2.2.1) r c).1 ((F.2.2.2.2.2.2.2.2.2.2.2.2.1) q b).1 ((F.2.2.2.2.2.2.2.2.2.2.2.2.1) s d).1 (lan F (by simp) m) (exp' (hl (an_B p)) e) (exp' (hl (an_B r)) f) (exp' (hl (an_B q)) g) (exp' (hl (an_B s)) h)
  refine HI.cg H (fun _ => rfl) ?_
  clear H
  have m0 (j a b c d e f g h) : Ra0_B j a b c d e f g h = Ra0D_B j a b c d e f g h := by memo Ra0_B Ra0T_B
  have m1 (j a b c d e f g h) : Ra1_B j a b c d e f g h = Ra1D_B j a b c d e f g h := by memo Ra1_B Ra1T_B
  have m2 (j a b c d e f g h) : Ra2_B j a b c d e f g h = Ra2D_B j a b c d e f g h := by memo Ra2_B Ra2T_B
  have m3 (j a b c d e f g h) : Ra3_B j a b c d e f g h = Ra3D_B j a b c d e f g h := by memo Ra3_B Ra3T_B
  have m4 (j a b c d e f g h) : Ra4_B j a b c d e f g h = Ra4D_B j a b c d e f g h := by memo Ra4_B Ra4T_B
  rw [SSf F a b c d]; simp only [zm]; simp only [Rd_B, m0, m1, m2, m3, m4, Ra0D_B, Ra1D_B, Ra2D_B, Ra3D_B, Ra4D_B, mul_sum]
  iterate 5 (rw [sum_comm]; refine sum_congr rfl fun _ _ => ?_)
  --> x✝⁸ : x✝⁹ ∈ range (nb_B (hl (an_B p)));  x✝⁶ : x✝⁷ ∈ range (nb_B (hl (an_B r)))
  --> x✝⁴ : x✝⁵ ∈ range (nb_B (hl (an_B q)));  x✝² : x✝³ ∈ range (nb_B (hl (an_B s)))
  --> x✝ : x✝¹ ∈ range (ln_B 14)  ⊢ (long)
  sc; simp only [rd0, r1_B, r2_B, one_div_pow]; /-> x✝¹⁰ : x✝¹¹ ∈ range (nb_B (hl (an_B p)));  x✝⁸ : x✝⁹ ∈ range (nb_B (hl (an_B r)));  x✝⁶ : x✝⁷ ∈ range (nb_B (hl (an_B q)));  x✝⁴ : x✝⁵ ∈ range (nb_B (hl (an_B s)));  x✝² : x✝³ ∈ range (ln_B 14);  x✝ : x✝¹ ∈ range 11  ⊢ (long) -/ ring
lemma tb : TB (fun x y => 1/FL 14 ‖x-y‖) M_B fP KS := by
  obtain ⟨m,c,x,n⟩ := (F.2.2.2.2.2.2.2.2.2.2.2.2.2.2.2.2.2.2.2.1)
  --> m : M_B ≤ 240;  c : ∑ w ∈ range 21, nM w * dm_B w ≤ M_B * M_B
  --> x : ∀ p < M_B, ∀ q < M_B, ∀ w < 21, ix_B p q w < dm_B w
  --> n : ∀ p < M_B, ∀ q < M_B, nz (an_B p) (an_B q) (an_B p) (an_B q) ≠ 0
  have E {p q r s} (a : p < M_B) (b : q < M_B) (c : r < M_B) (d : s < M_B) : (p < q ∨ dK_B p q r s ≤ 0.0000000000001) ∧ |SS_B p q r s - tZ_B p q r s| ≤ 0.0000000000001 ∧ |kd p r * kd q s - tI_B p q r s| ≤ 0.0000000000001 := by
    refine ((F.2.2.2.2.2.2.2.2.2.2.2.2.2.2.2.2.2.2.2.2.2.1) p a q b r c s d).elim (fun h => ?_) id
    --> h : nk (an_B p) (an_B q) (an_B r) (an_B s) = 0
    simp only [nk, Nat.add_eq_zero_iff] at h
    --> h : (((((nz (an_B p) (an_B q) (an_B r) (an_B s) = 0 ∧ nz (an_B r) (an_B p) (an_B q) (an_B s) = 0) ∧ nz (an_B s) (an_B p) (an_B q) (an_B r) = 0) ∧ nz (an_B q) (an_B p) (an_B s) (an_B r) = 0) ∧ nz (an_B s) (an_B q) (an_B p) (an_B r) = 0) ∧ nz (an_B r) (an_B q) (an_B p) (an_B s) = 0) ∧ ns (an_B p) (an_B r) (an_B q) (an_B s) = 0
    have S : SS_B p q r s = 0 := by rw [SSf F a b c d]; /-> ⊢ (∑ j ∈ range 11, if Ang (an_B p) (an_B r) (an_B q) (an_B s) j = 0 then 0 else Ang (an_B p) (an_B r) (an_B q) (an_B s) j * Rd_B j p r q s) = 0 -/ exact sum_eq_zero fun j k => if_pos (by simpa using sum_eq_zero_iff.1 h.2 j k)
    have I : kd p r * kd q s = 0 := by
      unfold kd; split_ifs with u v <;> simp
      --> u : p = r;  v : q = s  ⊢ False
      subst u v; /-> c : p < M_B;  d : q < M_B;  h : (((((nz (an_B p) (an_B q) (an_B p) (an_B q) = 0 ∧ nz (an_B p) (an_B p) (an_B q) (an_B q) = 0) ∧ nz (an_B q) (an_B p) (an_B q) (an_B p) = 0) ∧ nz (an_B q) (an_B p) (an_B q) (an_B p) = 0) ∧ nz (an_B q) (an_B q) (an_B p) (an_B p) = 0) ∧ nz (an_B p) (an_B q) (an_B p) (an_B q) = 0) ∧ ns (an_B p) (an_B p) (an_B q) (an_B q) = 0;  S : SS_B p q p q = 0 -/ exact n p a q b h.1.1.1.1.1.1
    rw [S, I]; simp only [dK_B, K0_B, tF_B, tK_B, tZ_B, tI_B, h, if_true]; norm_num
  refine bazley (S := fun a b => SS_B a.1 a.2 b.1 b.2) (P := fun x y => FL 14 ‖x-y‖) ((FLb 14).comp (by fun_prop)) (fun _ _ => (pch F (norm_nonneg _)).1) (fun p => (fPG p).1.continuous)
    (fun a x b y => SSe F (mPP.1 x).1 (mPP.1 x).2 (mPP.1 y).1 (mPP.1 y).2) ?_
  --> ⊢ ∀ (m : ℕ × ℕ → ℝ), ∃ t, QF (PP M_B) KS m ≤ 2 * ∑ a ∈ PP M_B, t a * m a - QF (PP M_B) (fun a b => SS_B a.1 a.2 b.1 b.2) t
  refine blocks (PP M_B) (fun w m (a : ℕ × ℕ) => Cc w (an_B a.1) (an_B a.2) m) (fun w a => ix_B a.1 a.2 w) dm_B (k := bK_B) (z := bZ_B) (fun w h a k => x _ (mPP.1 k).1 _ (mPP.1 k).2 w h)
    (by simpa [PP] using Nat.mul_le_mul m m) (by simpa [PP] using c) ?_ ?_ ?_ fun w h => ?_
  --> ⊢ ∀ a ∈ PP M_B, ∀ b ∈ PP M_B, |KS a b - Ten (fun w m a => Cc w (an_B a.1) (an_B a.2) m) (fun w a => ix_B a.1 a.2 w) bK_B a b| ≤ 1e-13
  iterate 3 (rintro ⟨p,q⟩ a ⟨r,s⟩ b; rw [mPP] at a b; rw [← TT, ← TTe F]; rotate_left)
  --> w : ℕ;  h : w < 21
  --> ⊢ ∀ (μ : ℕ → ℝ), ∃ y, QF (range (dm_B w)) (bK_B w) μ + QF (range (dm_B w)) (bZ_B w) y + QF (range (dm_B w)) dl (y - μ) ≤ (1 - 5e-8) * (QF (range (dm_B w)) dl μ + QF (range (dm_B w)) dl y)
  · have z (i j) : Zp_B w i j = bZ_B w i j + 0.00000005 * dl i j := by unfold Zp_B dl; /-> ⊢ (if i = j then bZ_B w i j + 5e-8 else bZ_B w i j) = bZ_B w i j + 5e-8 * if i = j then 1 else 0 -/ split_ifs <;> simp
    refine blockinv (by norm_num) z (fun _ _ => rfl) ((F.2.2.2.2.2.2.2.2.2.2.2.2.2.2.2.2.2.2.2.2.1) w h).1 (PS.congr ((F.2.2.2.2.2.2.2.2.2.2.2.2.2.2.2.2.2.2.2.2.1) w h).2 fun i _ j b => congrArg _ (sum_congr rfl fun k a => ?_))
    --> i : ℕ;  x✝ : i ∈ range (dm_B w);  j : ℕ;  b : j ∈ range (dm_B w);  k : ℕ;  a : k ∈ range (dm_B w)
    --> ⊢ ZT_B w i k * KZ_B w j k = ∑ j_1 ∈ range (dm_B w), (fun x => Zp_B w x i) k * (fun x x_1 => bK_B w x x_1 + 5e-8 * dl x x_1) k j_1 * (fun x => Zp_B w x j) j_1
    rw [mem_range] at a b
    --> b : j < dm_B w;  a : k < dm_B w
    simp [KZ_B, a, b, ZT_B, mul_add, add_mul, sum_add_distrib, dl, mul_sum, mul_assoc]
  --> p q : ℕ;  a : (p, q).1 < M_B ∧ (p, q).2 < M_B;  r s : ℕ;  b : (r, s).1 < M_B ∧ (r, s).2 < M_B
  --> ⊢ (long)
  · rcases le_total q p with l | l
    --> l : q ≤ p  ⊢ (long)
    · exact (max_le_iff.1 ((E a.1 a.2 b.1 b.2).1.resolve_left l.not_gt)).1
    --> l : p ≤ q  ⊢ (long)
    · rw [KS, add_comm]; exact (max_le_iff.1 ((E a.2 a.1 b.2 b.1).1.resolve_left l.not_gt)).2
  --> p q : ℕ;  a : (p, q).1 < M_B ∧ (p, q).2 < M_B;  r s : ℕ;  b : (r, s).1 < M_B ∧ (r, s).2 < M_B
  --> ⊢ (long)
  · exact (E a.1 a.2 b.1 b.2).2.1
  --> p q : ℕ;  a : (p, q).1 < M_B ∧ (p, q).2 < M_B;  r s : ℕ;  b : (r, s).1 < M_B ∧ (r, s).2 < M_B
  --> ⊢ (long)
  · rw [show dl (p,q) (r,s) = kd p r * kd q s by by_cases h : q = s <;> simp [dl, kd, h]]
    simpa only [tI_B, kd_eq] using (E a.1 a.2 b.1 b.2).2.2
lemma vve (o u p v) : vv_B o u p v = ip (vo o u) (vo p v) := by
  have a (j) : hf_B o j p v = hfD_B o j p v := by memo hf_B hfT_B
  have b (o v) : vo o v = ∑ j ∈ range (vl_B v), vc_B v j • oe o (vs_B v+j) := opr_lc ..
  rw [b, b, ip_bf (fun _ => oeq ..) fun _ => oeq ..]; simp only [vv_B, a, hfD_B, oge F, mul_sum]; sc; /-> x✝² : x✝³ ∈ range (vl_B u);  x✝ : x✝¹ ∈ range (vl_B v)  ⊢ vc_B u x✝³ * (vc_B v x✝¹ * ip (oe o (vs_B u + x✝³)) (oe p (vs_B v + x✝¹))) = vc_B u x✝³ * ip (oe o (vs_B u + x✝³)) (oe p (vs_B v + x✝¹)) * vc_B v x✝¹ -/ ring
lemma vo4 (v) : vo 4 v = vf 0 v := op4 F ..
lemma xP {p} (h : p < M_B) : xx p = fP p := by
  obtain ⟨a,b,c⟩ := (F.2.2.2.2.2.2.2.2.2.2.2.2.2.2.2.1).2.2.2.2.2 p h
  --> a : op_B p = 4;  b : vl_B p = nb_B (hl (an_B p))
  --> c : ∀ e < vl_B p, ep_B (vs_B p + e) = an_B p ∧ eg_B (vs_B p + e) = pg_B (hl (an_B p)) e ∧ gc_B (pg_B (hl (an_B p)) e) = 0
  rw [xx, a, vo4 F, vf, fP, ← b]; refine sum_congr rfl fun e k => ?_
  --> e : ℕ;  k : e ∈ range (vl_B p)
  --> ⊢ vc_B p e • el 0 (vs_B p + e) = RR_B (hl (an_B p)) (ra_B p) e • hg (an_B p) (ex_B (hl (an_B p)) e)
  simp [el0, c e (mem_range.1 k), vc_B, h, hg, smul_sum, smul_smul, gk_B, gb_B, kk, cy, cz, ex_B, mul_assoc]
lemma VO3 (x) : VO 3 x = ∑ c ∈ range 3, FL c ‖x-Rc c‖ := by simp [VO, (F.2.2.2.1).2, sum_range_succ, WL, lcen_B]
lemma VO5 (x) : VO 5 x = ∑ c ∈ range 3, FL (4+c) ‖x-Rc c‖ := by simp [VO, (F.2.2.2.1).2, sum_range_succ, WL, lcen_B]
lemma st1 {g} (G : g ∈ Good) : 0 ≤ qf (al_B 3) (VO 3) g - 2 * pot (VO 5) g + ∑ c ∈ range 3, ∑ j ∈ range (n0_B c), ip (xx (bs_B c+j)) g^2 := by
  have b (t c) : BC fun x : Space => FL t ‖x-Rc c‖ := (FLb t).comp (by fun_prop)
  have A (c) (h : c ∈ range 3) : 0 ≤ qf (al_B c) (fun x => FL c ‖x-Rc c‖) g + ∑ j ∈ range (n0_B c), ip (xx (bs_B c+j)) g^2 := by
    rw [mem_range] at h
    --> h : c < 3
    have e : VO c = fun x => FL c ‖x-Rc c‖ := by ext x; simp [VO, (F.2.2.2.1).1 c h, WL, lcen_B, h]
    obtain ⟨-,o,P⟩ := (F.2.2.2.2.2.2.2.2.2.2.2.2.2.2.2.2.1) c h
    --> o : ∀ j < n0_B c, op_B (bs_B c + j) = c
    --> P : psd (n0_B c) fun i j => -vv_B 4 (bs_B c + i) c (bs_B c + j) - kd i j
    simp only [vve F, vo4 F, kd_eq] at P
    --> P : psd (n0_B c) fun i j => -ip (vf 0 (bs_B c + i)) (vo c (bs_B c + j)) - dl i j
    rw [← e, sum_congr rfl fun j k => by rw [xx, o j (mem_range.1 k)]]
    --> ⊢ 0 ≤ qf (al_B c) (VO c) g + ∑ j ∈ range (n0_B c), ip (vo c (bs_B c + j)) g ^ 2
    exact stage1 ((F.2.2.2.2.2.2.2.2.2.1) c h).1 (FLb c) (stu F h) (Rc c) e (fun j => vfT (bs_B c+j)) P G
  have B (c) (h : c ∈ range 3) := hardy1 (b (4+c) c) (Rc c) ((F.2.2.2.2.2.1) c (mem_range.1 h)).1 (fun x p => by
    --> c : ℕ;  h : c ∈ range 3;  x : Space;  p : 0 < ‖x - Rc c‖
    --> ⊢ FL (4 + c) ‖x - Rc c‖ ≤ er_B c / ‖x - Rc c‖ ^ 2
    rw [mem_range] at h
    --> h : c < 3
    obtain ⟨-,u,v,w⟩ := (F.2.2.2.2.2.1) c h
    --> u : ∑ k ∈ range (ln_B (4 + c)), lc_B (4 + c) k / la_B (4 + c) k * Real.exp (-1) ≤ er_B c
    --> v : ∀ k < ln_B (4 + c), 0 < la_B (4 + c) k;  w : ∀ k < ln_B (4 + c), 0 ≤ lc_B (4 + c) k
    rw [le_div_iff₀ (by positivity), FLe F (by omega), sum_mul]
    --> ⊢ ∑ i ∈ range (ln_B (4 + c)), lc_B (4 + c) i * Ga (la_B (4 + c) i) ‖x - Rc c‖ * ‖x - Rc c‖ ^ 2 ≤ er_B c
    refine (sum_le_sum fun k m => ?_).trans u
    --> k : ℕ;  m : k ∈ range (ln_B (4 + c))
    --> ⊢ lc_B (4 + c) k * Ga (la_B (4 + c) k) ‖x - Rc c‖ * ‖x - Rc c‖ ^ 2 ≤ lc_B (4 + c) k / la_B (4 + c) k * Real.exp (-1)
    have v := v k (mem_range.1 m)
    --> v : 0 < la_B (4 + c) k
    have w := w k (mem_range.1 m)
    --> w : 0 ≤ lc_B (4 + c) k
    refine le_trans (le_of_eq ?_) (mul_le_mul_of_nonneg_left (Real.mul_exp_neg_le_exp_neg_one (la_B (4+c) k * ‖x-Rc c‖^2)) (div_nonneg w v.le))
    --> ⊢ … = lc_B (4 + c) k / la_B (4 + c) k * (la_B (4 + c) k * ‖x - Rc c‖ ^ 2 * Real.exp (-(la_B (4 + c) k * ‖x - Rc c‖ ^ 2)))
    rw [Ga, neg_mul]; field_simp) G
  --> B : ∀ c ∈ range 3, pot (fun x => FL (4 + c) ‖x - Rc c‖) g ≤ 4 * er_B c * kin g
  have A := sum_nonneg A
  --> A : 0 ≤ ∑ i ∈ range 3, (qf (al_B i) (fun x => FL i ‖x - Rc i‖) g + ∑ j ∈ range (n0_B i), ip (xx (bs_B i + j)) g ^ 2)
  have B := sum_le_sum B
  --> B : ∑ i ∈ range 3, pot (fun x => FL (4 + i) ‖x - Rc i‖) g ≤ ∑ i ∈ range 3, 4 * er_B i * kin g
  have C := mul_le_mul_of_nonneg_right (F.2.2.2.2.2.2.2.2.2.2.2.2.2.2.2.1).2.2.2.2.1 (kin_nn g)
  --> C : (∑ c ∈ range 3, (al_B c + 16 * er_B c)) * kin g ≤ al_B 3 * kin g
  have e : pot (VO 3) g = _ := (HI.sum (range 3) fun c => hpot (b c c) G.2.1).eq fun x => by rw [VO3 F, sum_mul]
  --> e : pot (VO 3) g = ∑ i ∈ range 3, pot (fun x => FL i ‖x - Rc i‖) g
  have f : pot (VO 5) g = _ := (HI.sum (range 3) fun c => hpot (b (4+c) c) G.2.1).eq fun x => by rw [VO5 F, sum_mul]
  --> f : pot (VO 5) g = ∑ i ∈ range 3, pot (fun x => FL (4 + i) ‖x - Rc i‖) g
  simp only [qf, e, f, sum_range_succ, sum_range_zero] at A B C ⊢; linarith only [A,B,C]
lemma ob : OB (al_B 3) (fun x => VO 3 x - VO 5 x) M_B fP OO_B bn_B (fun j => xx (be_B+j)) de_B := by
  intro g G
  --> g : Space → ℝ;  G : g ∈ Good
  --> ⊢ 0 ≤ (al_B 3 / 2 * kin g + pot (fun x => VO 3 x - VO 5 x) g + de_B * ip g g + QF (range M_B) OO_B fun p => ip (fP p) g) + ∑ k ∈ range bn_B, ip ((fun j => xx (be_B + j)) k) g ^ 2
  obtain ⟨d,hM,hb,-⟩ := (F.2.2.2.2.2.2.2.2.2.2.2.2.2.2.2.1)
  --> d : 0 < de_B;  hM : M_B ≤ nm_B;  hb : be_B + bn_B ≤ nm_B
  obtain ⟨m,hm⟩ : ∃ m : ℕ → ℝ, ∀ k, ip (xx k) g = m k := ⟨_, fun _ => rfl⟩
  have T := IsT.lc (range nm_B) m fun k => vfT (nm_B+k)
  --> T : IsT (∑ i ∈ range nm_B, m i • vf 0 (nm_B + i)) (∑ i ∈ range nm_B, m i • vf 1 (nm_B + i))
  let χ (k) := ∑ i ∈ range nm_B, La_B k i • xx i
  have cq (k) : Sq (χ k) := sq_lc xq
  have vq (k) := (vfT (nm_B+k)).1.2.1
  --> vq : ∀ (k : ℕ), Sq (vf 0 (nm_B + k))
  have A := stage2 (θ := al_B 3) (VOb 3) (VOb 5) (fun x => by
    --> x : Space  ⊢ 0 ≤ VO 5 x
    rw [VO5 F]; exact sum_nonneg fun c h => sum_nonneg fun k l => mul_nonneg (((F.2.2.2.2.2.1) c (mem_range.1 h)).2.2.2 k (mem_range.1 l)) (Real.exp_pos _).le) T G (sq_lc (s := range nm_B) (c := m) cq) d
  have B := st1 F (Good.sub_mem G T.1)
  --> B : 0 ≤ qf (al_B 3) (VO 3) (g - ∑ i ∈ range nm_B, m i • vf 0 (nm_B + i)) - 2 * pot (VO 5) (g - ∑ i ∈ range nm_B, m i • vf 0 (nm_B + i)) + ∑ c ∈ range 3, ∑ j ∈ range (n0_B c), ip (xx (bs_B c + j)) (g - ∑ i ∈ range nm_B, m i • vf 0 (nm_B + i)) ^ 2
  have C : 0 ≤ QF (range nm_B) (fun k l => MM_B k l) m := (F.2.2.2.2.2.2.2.2.2.2.2.2.2.2.2.2.2.1) m
  have z : (0:ℝ) = al_B 5 := by simp [(F.2.2.2.1).2]
  have ol (o) : opr (al_B o) (VO o) (∑ k ∈ range nm_B, m k • vf 0 (nm_B+k)) (∑ k ∈ range nm_B, m k • vf 1 (nm_B+k)) = ∑ k ∈ range nm_B, m k • vo o (nm_B+k) := opr_lc ..
  have oq (o k) := voq o (nm_B+k)
  --> oq : ∀ (o k : ℕ), Sq (vo o (nm_B + k))
  rw [z, ol, ol, ip_qf vq (oq _), ip_qf vq (oq _), ip_qf (oq _) (oq _), ip_comm _ (∑ k ∈ range nm_B, m k • χ k), ip_qf cq (oq _), ip_qf cq cq] at A
  have e1 : ip (∑ k ∈ range nm_B, m k • χ k) g = QF (range nm_B) La_B m := by
    rw [ip_lc cq G.2.1]; /-> ⊢ ∑ i ∈ range nm_B, m i * ip (χ i) g = QF (range nm_B) La_B m -/ simp only [χ, ip_lc xq G.2.1, hm, QF, mul_sum, mul_assoc]
  have e2 (k l) : ∑ i ∈ range nm_B, La_B k i * XR_B i l = 2 * ip (χ k) (vo 3 (nm_B+l)) - ip (χ k) (χ l) := by
    rw [ip_lc xq (oq ..), ip_lc xq (cq l), mul_sum, ← sum_sub_distrib]; refine sum_congr rfl fun i _ => ?_
    --> i : ℕ;  x✝ : i ∈ range nm_B
    --> ⊢ La_B k i * XR_B i l = 2 * (La_B k i * ip (xx i) (vo 3 (nm_B + l))) - La_B k i * ip (xx i) (χ l)
    rw [ip_lc' xq (xq i), ip_comm _ (vo _ _)]; simp only [XR_B, XA_B, XX_B, vve F, xx]; /-> ⊢ La_B k i * (2 * ip (vo 3 (nm_B + l)) (vo (op_B i) i) - ∑ x ∈ range nm_B, La_B l x * ip (vo (op_B i) i) (vo (op_B x) x)) = 2 * (La_B k i * ip (vo 3 (nm_B + l)) (vo (op_B i) i)) - La_B k i * ∑ x ∈ range nm_B, La_B l x * ip (vo (op_B i) i) (vo (op_B x) x) -/ ring
  have e3 : QF (range nm_B) (fun k l => ∑ c ∈ range 3, ∑ j ∈ range (n0_B c), XB_B (bs_B c+j) k * XB_B (bs_B c+j) l) m = ∑ c ∈ range 3, ∑ j ∈ range (n0_B c), ip (xx (bs_B c+j)) (g - ∑ k ∈ range nm_B, m k • vf 0 (nm_B+k))^2 := by
    simp only [QF_sum, QF_one, ← sq]; refine sum_congr rfl fun c a => sum_congr rfl fun j b => ?_
    --> c : ℕ;  a : c ∈ range 3;  j : ℕ;  b : j ∈ range (n0_B c)
    --> ⊢ (∑ i ∈ range nm_B, m i * XB_B (bs_B c + j) i) ^ 2 = …
    have : bs_B c+j < nm_B := by have := ((F.2.2.2.2.2.2.2.2.2.2.2.2.2.2.2.2.1) c (mem_range.1 a)).1; have := mem_range.1 b; /-> this✝ : bs_B c + n0_B c ≤ nm_B;  this : j < n0_B c -/ omega
    rw [ip_sub' G.2.1 T.1.2.1 (xq _), hm, ip_comm, ip_lc vq (xq _)]; /-> ⊢ … = (m (bs_B c + j) - ∑ i ∈ range nm_B, m i * ip (vf 0 (nm_B + i)) (xx (bs_B c + j))) ^ 2 -/ simp [XB_B, mul_sub, kd, this, vve F, vo4 F, xx]
  have e4 : QF (range nm_B) (fun k l => ∑ j ∈ range bn_B, kd k (be_B+j) * kd l (be_B+j)) m = ∑ j ∈ range bn_B, ip (xx (be_B+j)) g^2 := by
    simp only [QF_sum, QF_one, ← sq]; refine sum_congr rfl fun j b => ?_
    --> j : ℕ;  b : j ∈ range bn_B
    --> ⊢ (∑ i ∈ range nm_B, m i * kd i (be_B + j)) ^ 2 = ip (xx (be_B + j)) g ^ 2
    simp [kd, hm, show be_B+j < nm_B by have := mem_range.1 b; /-> this : j < bn_B -/ omega]
  have e5 : QF (range nm_B) (fun k l => if k < M_B ∧ l < M_B then OO_B k l else 0) m = QF (range M_B) OO_B fun p => ip (fP p) g := by
    symm; refine sum_subset_zero_on_sdiff (range_mono hM) (fun k h => by simp at h; simp [h.2.not_gt]) fun k a =>
      sum_subset_zero_on_sdiff (range_mono hM) (fun k h => by simp at h; simp [h.2.not_gt]) fun l b => ?_
    --> k : ℕ;  a : k ∈ range M_B;  l : ℕ;  b : l ∈ range M_B
    --> ⊢ (fun p => ip (fP p) g) k * OO_B k l * (fun p => ip (fP p) g) l = m k * … k l * m l
    rw [mem_range] at a b; /-> a : k < M_B;  b : l < M_B -/ simp [a, b, ← xP F a, ← xP F b, hm]
  simp only [MM_B, e2, QF_add, QF_sub, QF_mul, e3, e4, e5, vve F, vo4 F] at C
  rw [e1] at A
  linarith only [A,B,C]
lemma lower {ψ} (T : Ts ψ) (P : Pauli 9 ψ) (N : ip ψ ψ = 1) : (-414.3909) ≤ EE zl_B ψ := …  -- left out, as it's much like another proof
end PB
end
end
section
open MeasureTheory Finset Numerics
noncomputable section
lemma rr1 : (0.396069 : ℝ) ≤ 1/‖Rc 0 - Rc 1‖ ∧ 1/‖Rc 0 - Rc 1‖ ≤ 0.396072 := by
  have h : ‖Rc 0 - Rc 1‖^2 = 6.374628 := by rw [Rcd]; /-> ⊢ (cy 0 - cy 1) ^ 2 + (cz 0 - cz 1) ^ 2 = 6.374628 -/ norm_num [cy, cz]
  have := norm_nonneg (Rc 0 - Rc 1)
  --> this : 0 ≤ ‖Rc 0 - Rc 1‖
  have a : 2.52480 ≤ ‖Rc 0 - Rc 1‖ := by nlinarith
  have b : ‖Rc 0 - Rc 1‖ ≤ 2.52481 := by nlinarith
  have x := one_div_le_one_div_of_le (by norm_num) a
  --> x : 1 / ‖Rc 0 - Rc 1‖ ≤ 1 / 2.52480
  have y := one_div_le_one_div_of_le (by linarith) b
  --> y : 1 / 2.52481 ≤ 1 / ‖Rc 0 - Rc 1‖
  constructor <;> linarith
lemma ground {l} {Z : ℕ → ℝ} {L U : ℝ} (e : ∀ ψ, Ts ψ → ip ψ ψ = 1 → (molecule 18 9 l).energy ψ = EE Z ψ + nuclearRepulsion l)
    (lo : ∀ ψ, Ts ψ → Pauli 9 ψ → ip ψ ψ = 1 → L ≤ EE Z ψ) (up : ∀ e : ℝ, (∀ ψ, Ts ψ → Pauli 9 ψ → ip ψ ψ = 1 → e ≤ EE Z ψ) → e ≤ U) :
    L + nuclearRepulsion l ≤ (molecule 18 9 l).groundEnergy ∧ ∀ ψ, Ts ψ → Pauli 9 ψ → ip ψ ψ = 1 → (molecule 18 9 l).groundEnergy - nuclearRepulsion l ≤ EE Z ψ := by
  have b : L + nuclearRepulsion l ∈ lowerBounds ((molecule 18 9 l).energy '' {ψ | (molecule 18 9 l).IsState ψ}) := by
    rintro _ ⟨ψ,h,rfl⟩; obtain ⟨a,b,c⟩ := (st_iff l).1 h; /-> ψ : (Fin 18 → Space) → ℝ;  h : ψ ∈ {ψ | (molecule 18 9 l).IsState ψ};  a : Ts ψ;  b : Pauli 9 ψ;  c : ip ψ ψ = 1  ⊢ L + nuclearRepulsion l ≤ (molecule 18 9 l).energy ψ -/ linarith [e ψ a c, lo ψ a b c]
  refine ⟨le_csInf ?_ b, fun ψ x y z => ?_⟩
  --> ⊢ ((molecule 18 9 l).energy '' {ψ | (molecule 18 9 l).IsState ψ}).Nonempty
  · by_contra n; /-> n : ¬((molecule 18 9 l).energy '' {ψ | (molecule 18 9 l).IsState ψ}).Nonempty  ⊢ False -/ linarith [up (U+1) fun ψ a b c => (n ⟨_,ψ,(st_iff l).2 ⟨a,b,c⟩,rfl⟩).elim]
  --> ψ : Cf → ℝ;  x : Ts ψ;  y : Pauli 9 ψ;  z : ip ψ ψ = 1
  · rw [sub_le_iff_le_add, ← e ψ x z]; /-> ⊢ (molecule 18 9 l).groundEnergy ≤ (molecule 18 9 l).energy ψ -/ exact csInf_le ⟨_,b⟩ ⟨ψ,(st_iff l).2 ⟨x,y,z⟩,rfl⟩
theorem main : Facts → Claim (-1.3630) ∧ ¬Claim (3.3107) := by
  intro F
  --> F : Facts
  have r : base = [(16, Rc 0), (1, Rc 1)] := by norm_num [base, Rc, cy, cz]
  have r2 : (!₂[0, -1.818, -1.557] : Space) = Rc 2 := by norm_num [Rc, cy, cz]
  have z : zh_B = zl_B := rfl
  obtain ⟨b1,b2⟩ := ground (l := [(1, Rc 2), (16, Rc 0), (1, Rc 1)]) (Z := zh_B) (fun ψ a b => by rw [en_eq a b]; simp [EE, sum_range_succ, zh_B]; ring) (fun _ => PB.lower F) fun _ => PB.upper F
  --> b1 : -414.3909 + nuclearRepulsion [(1, Rc 2), (16, Rc 0), (1, Rc 1)] ≤ (molecule 18 9 [(1, Rc 2), (16, Rc 0), (1, Rc 1)]).groundEnergy
  --> b2 : ∀ (ψ : Cf → ℝ), Ts ψ → Pauli 9 ψ → ip ψ ψ = 1 → (molecule 18 9 [(1, Rc 2), (16, Rc 0), (1, Rc 1)]).groundEnergy - nuclearRepulsion [(1, Rc 2), (16, Rc 0), (1, Rc 1)] ≤ EE zh_B ψ
  obtain ⟨a1,a2⟩ := ground (l := [(16, Rc 0), (1, Rc 1)]) (Z := zh_A) (L := (2 * (-388.0250) + 7 * ((molecule 18 9 [(1, Rc 2), (16, Rc 0), (1, Rc 1)]).groundEnergy - nuclearRepulsion [(1, Rc 2), (16, Rc 0), (1, Rc 1)]))/9)
    (fun ψ a b => by rw [en_eq a b]; simp [EE, sum_range_succ, zh_A]) (fun ψ a b c => by
      --> ψ : Cf → ℝ;  a : Ts ψ;  b : Pauli 9 ψ;  c : ip ψ ψ = 1
      --> ⊢ (2 * -388.0250 + 7 * ((molecule 18 9 [(1, Rc 2), (16, Rc 0), (1, Rc 1)]).groundEnergy - nuclearRepulsion [(1, Rc 2), (16, Rc 0), (1, Rc 1)])) / 9 ≤ EE zh_A ψ
      have x := b2 ψ a b c
      --> x : (molecule 18 9 [(1, Rc 2), (16, Rc 0), (1, Rc 1)]).groundEnergy - nuclearRepulsion [(1, Rc 2), (16, Rc 0), (1, Rc 1)] ≤ EE zh_B ψ
      have y := PA.lower F a b c
      --> y : -388.0250 ≤ EE zl_A ψ
      simp [EE, sum_range_succ, zh_A, zh_B, zl_A] at x y ⊢; linarith only [x,y]) fun _ => PA.upper F
  --> a1 : (2 * -388.0250 + 7 * ((molecule 18 9 [(1, Rc 2), (16, Rc 0), (1, Rc 1)]).groundEnergy - nuclearRepulsion [(1, Rc 2), (16, Rc 0), (1, Rc 1)])) / 9 + nuclearRepulsion [(16, Rc 0), (1, Rc 1)] ≤ (molecule 18 9 [(16, Rc 0), (1, Rc 1)]).groundEnergy
  --> a2 : ∀ (ψ : Cf → ℝ), Ts ψ → Pauli 9 ψ → ip ψ ψ = 1 → (molecule 18 9 [(16, Rc 0), (1, Rc 1)]).groundEnergy - nuclearRepulsion [(16, Rc 0), (1, Rc 1)] ≤ EE zh_A ψ
  have a3 := PA.upper F a2
  --> a3 : (molecule 18 9 [(16, Rc 0), (1, Rc 1)]).groundEnergy - nuclearRepulsion [(16, Rc 0), (1, Rc 1)] ≤ -404.4681
  have b3 := PB.upper F b2
  --> b3 : (molecule 18 9 [(1, Rc 2), (16, Rc 0), (1, Rc 1)]).groundEnergy - nuclearRepulsion [(1, Rc 2), (16, Rc 0), (1, Rc 1)] ≤ -411.6467
  have d1 : ‖Rc 2 - Rc 0‖ = ‖Rc 0 - Rc 1‖ := by rw [← sq_eq_sq₀ (norm_nonneg _) (norm_nonneg _), Rcd, Rcd]; /-> ⊢ (cy 2 - cy 0) ^ 2 + (cz 2 - cz 0) ^ 2 = (cy 0 - cy 1) ^ 2 + (cz 0 - cz 1) ^ 2 -/ norm_num [cy, cz]
  have d2 : ‖Rc 2 - Rc 1‖ = 3.636 := by rw [← sq_eq_sq₀ (norm_nonneg _) (by norm_num), Rcd]; /-> ⊢ (cy 2 - cy 1) ^ 2 + (cz 2 - cz 1) ^ 2 = 3.636 ^ 2 -/ norm_num [cy, cz]
  have n : nuclearRepulsion [(1, Rc 2), (16, Rc 0), (1, Rc 1)] = nuclearRepulsion [(16, Rc 0), (1, Rc 1)] + 16 * (1/‖Rc 0 - Rc 1‖) + 1/3.636 := by
    simp [nuclearRepulsion, d1, d2]; /-> ⊢ 16 / ‖Rc 0 - Rc 1‖ + 3.636⁻¹ + 16 / ‖Rc 0 - Rc 1‖ = 16 / ‖Rc 0 - Rc 1‖ + 16 * ‖Rc 0 - Rc 1‖⁻¹ + 3.636⁻¹ -/ ring
  simp only [Claim, quantity, r, r2, not_le]
  --> ⊢ -1.3630 ≤ (molecule 18 9 [(16, Rc 0), (1, Rc 1)]).groundEnergy - (molecule 18 9 [(1, Rc 2), (16, Rc 0), (1, Rc 1)]).groundEnergy ∧ (molecule 18 9 [(16, Rc 0), (1, Rc 1)]).groundEnergy - (molecule 18 9 [(1, Rc 2), (16, Rc 0), (1, Rc 1)]).groundEnergy < 3.3107
  constructor <;> linarith only [a1,a3,b1,b3,n,rr1.1,rr1.2]
end
end
```
